# Energy of the molecule C₄H₁₀O (SMILES CCCOC): bounds proved in Lean

## Problem

I want rigorous lower and upper bounds on the ground-state energy of the molecule C₄H₁₀O (SMILES CCCOC), in hartree. It has 42 electrons, whose total spin is free. The Hamiltonian is the nonrelativistic Coulomb one, with fixed point nuclei, and the energy includes their repulsion. The Lean file below gives their positions in bohr.

## Result

The exact value is between -245.135 and -232.188. The bounds differ by 5.3% of the size of the lower one.

## The claim in Lean 4

```lean
import Mathlib

open MeasureTheory

abbrev Space := EuclideanSpace ℝ (Fin 3)

/-- `N` quantum particles: their masses, their potential energy, and a condition on their wave function. -/
structure Particles (N : ℕ) where
  mass : Fin N → ℝ
  potential : (Fin N → Space) → ℝ
  Allowed : ((Fin N → Space) → ℝ) → Prop

def Particles.IsState {N : ℕ} (S : Particles N) (ψ : (Fin N → Space) → ℝ) : Prop :=
  ContDiff ℝ (⊤ : ℕ∞) ψ ∧ HasCompactSupport ψ ∧ S.Allowed ψ ∧ ∫ x, ψ x ^ 2 = 1

noncomputable def kinetic {N : ℕ} (mass : Fin N → ℝ) (ψ : (Fin N → Space) → ℝ)
    (x : Fin N → Space) : ℝ :=
  ∑ i, ∑ k, fderiv ℝ ψ x (Pi.single i (EuclideanSpace.single k 1)) ^ 2 / (2 * mass i)

noncomputable def Particles.energy {N : ℕ} (S : Particles N) (ψ : (Fin N → Space) → ℝ) : ℝ :=
  ∫ x, (kinetic S.mass ψ x + S.potential x * ψ x ^ 2)

noncomputable def Particles.groundEnergy {N : ℕ} (S : Particles N) : ℝ :=
  sInf (S.energy '' {ψ | S.IsState ψ})

/-- The Pauli principle for electrons, of which the first `up` have spin up and the rest spin down. -/
def Pauli {N : ℕ} (up : ℕ) (ψ : (Fin N → Space) → ℝ) : Prop :=
  ∀ i j : Fin N, i ≠ j → (i.val < up ↔ j.val < up) → ∀ x, ψ (x ∘ Equiv.swap i j) = -ψ x

/-- The Coulomb energy of electrons at `x`, among nuclei given as (charge, position). -/
noncomputable def coulomb {N : ℕ} (nuclei : List (ℝ × Space)) (x : Fin N → Space) : ℝ :=
  ∑ i, ((∑ j ∈ Finset.Iio i, 1 / ‖x i - x j‖) - (nuclei.map fun n => n.1 / ‖x i - n.2‖).sum)

/-- The Coulomb repulsion of the nuclei, with each pair counted once. -/
noncomputable def nuclearRepulsion : List (ℝ × Space) → ℝ
  | [] => 0
  | n :: rest => (rest.map fun m => n.1 * m.1 / ‖n.2 - m.2‖).sum + nuclearRepulsion rest

/-- `N` electrons, `up` of them with spin up, among fixed nuclei. -/
noncomputable def molecule (N up : ℕ) (nuclei : List (ℝ × Space)) : Particles N where
  mass _ := 1
  potential x := coulomb nuclei x + nuclearRepulsion nuclei
  Allowed := Pauli up

/-- The same particles, with a further condition on their wave function. -/
def Particles.restrict {N : ℕ} (S : Particles N) (P : ((Fin N → Space) → ℝ) → Prop) : Particles N :=
  { S with Allowed := fun ψ => S.Allowed ψ ∧ P ψ }

/-- The same particles, with `V` added to their potential energy. -/
def Particles.perturb {N : ℕ} (S : Particles N) (V : (Fin N → Space) → ℝ) : Particles N :=
  { S with potential := fun x => S.potential x + V x }

/-- The energy levels, by the min-max principle. They are counted from 0, with multiplicity. -/
noncomputable def Particles.level {N : ℕ} (S : Particles N) (k : ℕ) : ℝ :=
  sInf {E | ∃ ψ : Fin (k + 1) → (Fin N → Space) → ℝ, ∀ c : Fin (k + 1) → ℝ, ∑ a, c a ^ 2 = 1 →
    S.IsState (∑ a, c a • ψ a) ∧ S.energy (∑ a, c a • ψ a) ≤ E}

noncomputable def mean {N : ℕ} (f ψ : (Fin N → Space) → ℝ) : ℝ :=
  ∫ x, f x * ψ x ^ 2

/-- The value of `A` in the ground state, or its least value if there are several: the lower limit of
`A ψ` as the energy of `ψ` tends to the lowest. -/
noncomputable def Particles.groundValue {N : ℕ} (S : Particles N) (A : ((Fin N → Space) → ℝ) → ℝ) : ℝ :=
  sSup {a | ∃ ε > 0, ∀ ψ, S.IsState ψ → S.energy ψ ≤ S.groundEnergy + ε → a ≤ A ψ}

noncomputable def nuclei : List (ℝ × Space) :=
  [(6, !₂[-0.003, -0.549, -4.657]), (6, !₂[0.005, 1.029, -2.251]), (6, !₂[0.001, -0.624, 0.107]),
   (8, !₂[-0.007, 0.948, 2.259]), (6, !₂[0.002, -0.406, 4.535]), (1, !₂[-1.677, -1.74, -4.737]),
   (1, !₂[1.657, -1.76, -4.734]), (1, !₂[0.006, 0.671, -6.31]), (1, !₂[1.674, 2.238, -2.198]),
   (1, !₂[-1.655, 2.249, -2.194]), (1, !₂[1.686, -1.85, 0.129]), (1, !₂[-1.678, -1.857, 0.119]),
   (1, !₂[-0.008, 0.984, 6.05]), (1, !₂[-1.674, -1.619, 4.701]), (1, !₂[1.694, -1.595, 4.7])]

noncomputable def quantity : ℝ :=
  (molecule 42 21 nuclei).groundEnergy

def Claim (bound : ℝ) : Prop :=
  bound ≤ quantity
```

## Numerical facts

These assertions were checked in ball arithmetic. The proof assumes them, as the proposition `Facts` about exact real numbers, with their definitions in the namespace `Numerics`. A body of `...` stands for an array in the certificate.

```python
bits = 83
def nG_() -> Nat: ...
nG = nG_()
def nD_() -> Nat: ...
nD = nD_()
def nP_() -> Nat: ...
nP = nP_()
def nX_() -> Nat: ...
nX = nX_()
def nF_() -> Nat: ...
nF = nF_()
def nS_() -> Nat: ...
nS = nS_()
def nH_() -> Nat: ...
nH = nH_()
def nM_() -> Nat: ...
nM = nM_()
def nB_() -> Nat: ...
nB = nB_()
def nK_() -> Nat: ...
nK = nK_()
def nJ_() -> Nat: ...
nJ = nJ_()
def nA_() -> Nat: ...
nA = nA_()
def nW_() -> Nat: ...
nW = nW_()
def nO_() -> Nat: ...
nO = nO_()
def nQ_() -> Nat: ...
nQ = nQ_()
def nC_() -> Nat: ...
nC = nC_()
def nL_() -> Nat: ...
nL = nL_()
def nU_() -> Nat: ...
nU = nU_()
def nT_() -> Nat: ...
nT = nT_()
def nN_() -> Nat: ...
nN = nN_()
def iV_() -> Nat: ...
iV = iV_()
def iO_() -> Nat: ...
iO = iO_()
def iQ_() -> Nat: ...
iQ = iQ_()
def iU_() -> Nat: ...
iU = iU_()
def cS_() -> Real: ...
cS = cS_()
def cK_() -> Real: ...
cK = cK_()
def cD_() -> Real: ...
cD = cD_()
def cP_() -> Real: ...
cP = cP_()
def cL_() -> Real: ...
cL = cL_()
def rA(i: Nat) -> Real: ...
def rX(i: Nat) -> Real: ...
def rY(i: Nat) -> Real: ...
def rZ(i: Nat) -> Real: ...
def FC(i: Nat) -> Real: ...
def FD(i: Nat) -> Real: ...
def VC(i: Nat) -> Real: ...
def VL(i: Nat) -> Real: ...
def WL(i: Nat) -> Real: ...
def WE(i: Nat) -> Real: ...
def YS(i: Nat) -> Real: ...
def YD(i: Nat) -> Real: ...
def YH(i: Nat) -> Real: ...
def LT(i: Nat) -> Real: ...
def LU(i: Nat) -> Real: ...
def LH(i: Nat) -> Real: ...
def LX(i: Nat) -> Real: ...
def LY(i: Nat) -> Real: ...
def LZ(i: Nat) -> Real: ...
def UD(i: Nat) -> Real: ...
def NM(i: Nat) -> Real: ...
def QC(i: Nat) -> Real: ...
def AT(i: Nat) -> Nat: ...
def FO(i: Nat) -> Nat: ...
def FL(i: Nat) -> Nat: ...
def FI(i: Nat) -> Nat: ...
def RS(i: Nat) -> Nat: ...
def RL(i: Nat) -> Nat: ...
def RP(i: Nat) -> Nat: ...
def VO(i: Nat) -> Nat: ...
def NT(i: Nat) -> Nat: ...
def YN(i: Nat) -> Nat: ...
def YK(i: Nat) -> Nat: ...
def BS(i: Nat) -> Nat: ...
def BN(i: Nat) -> Nat: ...
def BR(i: Nat) -> Nat: ...
def BO(i: Nat) -> Nat: ...
def VF(i: Nat) -> Nat: ...
def KO(i: Nat) -> Nat: ...
def KN(i: Nat) -> Nat: ...
def XC(i: Nat, j: Nat) -> Real: ...
def YA(i: Nat, j: Nat) -> Real: ...
def YC(i: Nat, j: Nat) -> Real: ...
def LC(i: Nat, j: Nat) -> Real: ...
def LE(i: Nat, j: Nat) -> Real: ...
def ZC(i: Nat, j: Nat) -> Real: ...
def UC(i: Nat, j: Nat) -> Real: ...
def PM(i: Nat, j: Nat) -> Nat: ...
def ZL(i: Nat, j: Nat) -> Nat: ...
def ZP(i: Nat, j: Nat) -> Nat: ...
def Z1(i: Nat, j: Nat) -> Nat: ...
def Z2(i: Nat, j: Nat) -> Nat: ...
def Z3(i: Nat, j: Nat) -> Nat: ...
def ZR(i: Nat, j: Nat) -> Nat: ...
def TK(i: Nat, j: Nat) -> Nat: ...
def TO(i: Nat, j: Nat) -> Nat: ...
def TL(i: Nat, j: Nat) -> Nat: ...
def TI(i: Nat) -> Nat: ...
def ZN(i: Nat) -> Nat: ...
def OB(i: Nat) -> Nat: ...
def ON(i: Nat) -> Nat: ...
def HP(i: Nat, j: Nat, k: Nat) -> Nat: ...
def ZJ(i: Nat, j: Nat, k: Nat) -> Nat: ...
def NZ(i: Nat) -> Real:
    return real(6) if i == 0 else real(6) if i == 1 else real(6) if i == 2 else real(8) if i == 3 else real(6) if i == 4 else real(1) if i == 5 else real(1) if i == 6 else real(1) if i == 7 else real(1) if i == 8 else real(1) if i == 9 else real(1) if i == 10 else real(1) if i == 11 else real(1) if i == 12 else real(1) if i == 13 else real(1) if i == 14 else 0
def N1(i: Nat) -> Real:
    return -0.003 if i == 0 else 0.005 if i == 1 else 0.001 if i == 2 else -0.007 if i == 3 else 0.002 if i == 4 else -1.677 if i == 5 else 1.657 if i == 6 else 0.006 if i == 7 else 1.674 if i == 8 else -1.655 if i == 9 else 1.686 if i == 10 else -1.678 if i == 11 else -0.008 if i == 12 else -1.674 if i == 13 else 1.694 if i == 14 else 0
def N2(i: Nat) -> Real:
    return -0.549 if i == 0 else 1.029 if i == 1 else -0.624 if i == 2 else 0.948 if i == 3 else -0.406 if i == 4 else -1.74 if i == 5 else -1.76 if i == 6 else 0.671 if i == 7 else 2.238 if i == 8 else 2.249 if i == 9 else -1.85 if i == 10 else -1.857 if i == 11 else 0.984 if i == 12 else -1.619 if i == 13 else -1.595 if i == 14 else 0
def N3(i: Nat) -> Real:
    return -4.657 if i == 0 else -2.251 if i == 1 else 0.107 if i == 2 else 2.259 if i == 3 else 4.535 if i == 4 else -4.737 if i == 5 else -4.734 if i == 6 else -6.31 if i == 7 else -2.198 if i == 8 else -2.194 if i == 9 else 0.129 if i == 10 else 0.119 if i == 11 else 6.05 if i == 12 else 4.701 if i == 13 else 4.7 if i == 14 else 0

# Gaussians and their integrals
@table(nG)
def GA(i: Nat) -> Real:
    return rA(i) if 0 < rA(i) else 1
@table(nG)
def GX(i: Nat) -> Real:
    return N1(AT(i)) + rX(i) / GA(i)
@table(nG)
def GY(i: Nat) -> Real:
    return N2(AT(i)) + rY(i) / GA(i)
@table(nG)
def GZ(i: Nat) -> Real:
    return N3(AT(i)) + rZ(i) / GA(i)
Pie = pi
def P32(x: Real) -> Real:
    return x * sqrt(x)
@table(nG)
def GS(i: Nat) -> Real:
    return 1 / GA(i)
@table(nG)
def GW(i: Nat) -> Real:
    return P32(Pie / GA(i))
def SQ(x: Real, y: Real, z: Real) -> Real:
    return x * x + y * y + z * z
def DD(i: Nat, j: Nat) -> Real:
    return SQ(GX(i) - GX(j), GY(i) - GY(j), GZ(i) - GZ(j))
def CL(s: Real, d: Real) -> Real:
    x = d / s
    return 2 / sqrt(Pie * s) * boys(0, x) if x < 0.0000000123 else erf(sqrt(x)) / sqrt(d)
def KF(a: Real, b: Real, d: Real) -> Real:
    return exp(-(a * b / (a + b)) * d)
def OF(a: Real, b: Real, d: Real) -> Real:
    return KF(a, b, d) * P32(Pie / (a + b))
def MD(a: Real, x: Real, b: Real, y: Real) -> Real:
    return (a * x + b * y) / (a + b)
def KK(i: Nat, j: Nat) -> Real:
    return KF(GA(i), GA(j), DD(i, j))
def OV(i: Nat, j: Nat) -> Real:
    return OF(GA(i), GA(j), DD(i, j))
def KI(i: Nat, j: Nat) -> Real:
    m = GA(i) * GA(j) / (GA(i) + GA(j))
    return OV(i, j) * m * (3 - 2 * m * DD(i, j))
def CO(i: Nat, j: Nat) -> Real:
    return GW(i) * GW(j) * CL(GS(i) + GS(j), DD(i, j))
def AD(i: Nat, j: Nat) -> Real:
    return -(GA(i) * GA(j) * DD(i, j))
def TF(a: Real, e: Real) -> Real:
    return exp(e / a) * P32(Pie / a)
def IsP(i: Nat, j: Nat, k: Nat) -> Nat:
    return 1 if AT(i) == AT(k) and AT(j) == AT(k) and GA(k) == GA(i) + GA(j) and rX(k) == rX(i) + rX(j) and rY(k) == rY(i) + rY(j) and rZ(k) == rZ(i) + rZ(j) else 0
def ND(a: Nat, b: Nat) -> Real:
    return SQ(N1(a) - N1(b), N2(a) - N2(b), N3(a) - N3(b))
Rep = sum(NZ(a) * NZ(a + 1 + b) / sqrt(ND(a, a + 1 + b)) for a in range(15) for b in range(14 - a))

# Functionals: sums of Gaussians
def FS(j: Nat, k: Nat) -> Real:
    return sum(FC(FO(j) + s) * sum(FC(FO(k) + t) * OV(FI(FO(j) + s), FI(FO(k) + t)) for t in range(FL(k))) for s in range(FL(j)))
@table(nP, nD)
def R0(q: Nat, d: Nat) -> Real:
    return OV(d, q)
@table(nF, nP)
def R1(j: Nat, q: Nat) -> Real:
    return sum(FC(FO(j) + t) * R0(q, FI(FO(j) + t)) for t in range(FL(j)))
@table(nX, nF)
def RR(p: Nat, j: Nat) -> Real:
    return sum(XC(p, q) * R1(j, q) for q in range(nP))

# Radial inequalities
def GD(y: Nat, i: Nat) -> Real:
    return YD(y) * (exp(i * YH(y)) - 1)
def SH(y: Nat, d: Real) -> Real:
    return CL(YS(y), d) - CL(cS, d)
def YQ(y: Nat, d: Real) -> Real:
    return sum(YC(y, k) * exp(-YA(y, k) * d) for k in range(YK(y)))
assert all(0 < YS(y) and YS(y) <= cS for y in range(4))
assert all(0 < YK(y) and YA(y, 0) <= 1 / cS and all(0 <= YC(y, k) and 0 <= YA(y, k) for k in range(YK(y))) and SH(y, GD(y, YN(y))) <= YC(y, 0) * exp(-YA(y, 0) * GD(y, YN(y))) and all(SH(y, GD(y, i)) <= YQ(y, GD(y, i + 1)) for i in range(YN(y))) for y in range(2))
nV = VO(15) + nM
assert VO(0) == 0 and all(NT(a) < 2 and 0 <= NZ(a) and VO(a + 1) == VO(a) + YK(NT(a)) and all(VC(VO(a) + k) == NZ(a) * YC(NT(a), k) and GA(iV + (VO(a) + k)) == YA(NT(a), k) and AT(iV + (VO(a) + k)) == a and rX(iV + (VO(a) + k)) == 0 and rY(iV + (VO(a) + k)) == 0 and rZ(iV + (VO(a) + k)) == 0 for k in range(YK(NT(a)))) for a in range(15))
def LN(i: Nat) -> Nat: ...
def LB1(l: Nat, d: Real) -> Real:
    return sum(LC(l, n) * exp(-LE(l, n) * d) for n in range(LN(l)))
def LK(l: Nat, d: Real) -> Real:
    return exp(-(LT(l) - LU(l)) * d) / LB1(l, d)
def TM(a: Real) -> Real:
    q = exp(-(Pie * Pie / a))
    e = 1 + 2 * q ** 4 / (1 - q)
    return 2 * sqrt(Pie / a) ** 3 * (e ** 3 + 12 * e * q ** 2)
@table(nL)
def LM(l: Nat) -> Real:
    return TM(4 * LT(l) * LH(l) ** 2)
def LP(d: Real) -> Real:
    return sum(LM(l) * LK(l, d) for l in range(nL))
assert all(0 < LH(l) and 0 < LU(l) and 1 / YS(3) <= LT(l) - LU(l) and 0 < LB1(l, 0) and 0 <= LM(l) and all(0 <= LE(l, n) and (LE(l, n) == 0 or LC(l, n) <= 0) for n in range(LN(l))) for l in range(nL))
assert 0 <= YD(2) and 0 <= YH(2) and LP(GD(2, YN(2))) <= SH(3, GD(2, YN(2))) and all(LP(GD(2, i)) <= SH(2, GD(2, i + 1)) for i in range(YN(2)))

# Sites
assert all(ZL(b, t) < nL and ZP(b, t) < 2 and all(ZL(b, t) != ZL(c, s) or ZP(b, t) != ZP(c, s) or Z1(b, t) != Z1(c, s) or Z2(b, t) != Z2(c, s) or Z3(b, t) != Z3(c, s) or (b == c and t == s) for c in range(nB) for s in range(ZN(c))) for b in range(nB) for t in range(ZN(b)))
def LW(l: Nat, p: Real, q: Real, d: Real) -> Real:
    return sum(LC(l, n) * (P32(Pie / (q + (LU(l) + LE(l, n)))) * OF(p, q * (LU(l) + LE(l, n)) / (q + (LU(l) + LE(l, n))), d)) for n in range(LN(l)))
def ZG(b: Nat, t: Nat, i: Nat) -> Nat:
    return FI(FO(BS(b) + ZJ(b, t, 0)) + i % FL(BS(b) + ZJ(b, t, 0)))
def ZM(b: Nat, t: Nat) -> Nat:
    return FL(BS(b) + ZJ(b, t, 0))
def ZF(b: Nat, t: Nat, a: Nat, i: Nat) -> Real:
    return FC(FO(BS(b) + ZJ(b, t, a)) + i)
def ZA(b: Nat, t: Nat) -> Real:
    return 2 * LT(ZL(b, t))
def ZX(b: Nat, t: Nat) -> Real:
    return LX(ZL(b, t)) + LH(ZL(b, t)) * (Z1(b, t) + ZP(b, t) / 2)
def ZY(b: Nat, t: Nat) -> Real:
    return LY(ZL(b, t)) + LH(ZL(b, t)) * (Z2(b, t) + ZP(b, t) / 2)
def ZZ(b: Nat, t: Nat) -> Real:
    return LZ(ZL(b, t)) + LH(ZL(b, t)) * (Z3(b, t) + ZP(b, t) / 2)
# Gaussian i times Gaussian j over a site's Gaussian: exponent, centre and factor
def ZQ(i: Nat, j: Nat, a: Real, x: Real, y: Real, z: Real, k: Nat) -> Real:
    e = GA(i) + GA(j) - a
    return e if k == 0 else (GA(i) * GX(i) + GA(j) * GX(j) - a * x) / e if k == 1 else (GA(i) * GY(i) + GA(j) * GY(j) - a * y) / e if k == 2 else (GA(i) * GZ(i) + GA(j) * GZ(j) - a * z) / e if k == 3 else exp((AD(i, j) + a * GA(i) * SQ(GX(i) - x, GY(i) - y, GZ(i) - z) + a * GA(j) * SQ(GX(j) - x, GY(j) - y, GZ(j) - z)) / e)
@table(nB, nT, 10, 10, 5)
def ZT(b: Nat, t: Nat, i: Nat, j: Nat, k: Nat) -> Real:
    return ZQ(ZG(b, t, i), ZG(b, t, j), ZA(b, t), ZX(b, t), ZY(b, t), ZZ(b, t), k)
def ZI(b: Nat, t: Nat, i: Nat, j: Nat, p: Nat, q: Nat) -> Real:
    return ZT(b, t, i, j, 4) * ZT(b, t, p, q, 4) * LW(ZL(b, t), ZT(b, t, i, j, 0), ZT(b, t, p, q, 0), SQ(ZT(b, t, i, j, 1) - ZT(b, t, p, q, 1), ZT(b, t, i, j, 2) - ZT(b, t, p, q, 2), ZT(b, t, i, j, 3) - ZT(b, t, p, q, 3)))
# An upper bound on the largest eigenvalue of a site's pair Gram matrix, by its distance from c times the identity
def ZE(b: Nat, t: Nat) -> Real:
    n = ZM(b, t)
    r = ZR(b, t)
    @table(n, n, n, n)
    def e0(i: Nat, j: Nat, p: Nat, q: Nat) -> Real:
        return ZI(b, t, i, j, p, q)
    @table(r, r, n, n)
    def e1(a: Nat, c: Nat, i: Nat, j: Nat) -> Real:
        return sum(ZF(b, t, a, p) * sum(ZF(b, t, c, q) * e0(i, j, p, q) for q in range(n)) for p in range(n))
    return sum((sum(ZF(b, t, a, i) * sum(ZF(b, t, c, j) * e1(u, v, i, j) for j in range(n)) for i in range(n)) - (0.9999 if a == c and u == v else 0)) ** 2 for a in range(r) for u in range(r) for c in range(r) for v in range(r))
assert all(all(ZJ(b, t, a) < BN(b) for a in range(ZR(b, t))) and all(ZA(b, t) < GA(ZG(b, t, i)) for i in range(ZM(b, t))) and all(FL(BS(b) + ZJ(b, t, a)) == ZM(b, t) and all(FI(FO(BS(b) + ZJ(b, t, a)) + i) == ZG(b, t, i) for i in range(ZM(b, t))) for a in range(ZR(b, t))) and ZE(b, t) <= 0.00000001 for b in range(nB) for t in range(ZN(b)))

# Sums of squares
def PE(n: Nat, i: Nat, j: Nat, e: Real, d: Real, g: Real, z: Real) -> Real:
    return (e - g if j < n else g - 2 * z) if i < n else (g if j < n else d - e - g)
def sE0(i: Nat, j: Nat, k: Nat) -> Real: ...
def sF0(i: Nat, j: Nat, k: Nat) -> Real: ...
def sD0(i: Nat, j: Nat, k: Nat) -> Real: ...
def sZ0(i: Nat, j: Nat, k: Nat) -> Real: ...
def sU(i: Nat, j: Nat, k: Nat) -> Real: ...
def sC(i: Nat, j: Nat, k: Nat) -> Real: ...
def sH(i: Nat, j: Nat) -> Nat: ...
def sK(i: Nat) -> Nat: ...
def sNH(i: Nat) -> Nat: ...
def sNU(i: Nat) -> Nat: ...
def vE0(i: Nat, j: Nat, k: Nat) -> Real: ...
def vF0(i: Nat, j: Nat, k: Nat) -> Real: ...
def vD0(i: Nat, j: Nat, k: Nat) -> Real: ...
def vZ0(i: Nat, j: Nat, k: Nat) -> Real: ...
def vU(i: Nat, j: Nat, k: Nat) -> Real: ...
def vC(i: Nat, j: Nat, k: Nat) -> Real: ...
def vH(i: Nat, j: Nat) -> Nat: ...
def vK(i: Nat) -> Nat: ...
def vNH(i: Nat) -> Nat: ...
def vNU(b: Nat) -> Nat:
    return BN(nB)

@table(nB + 1, nN, nN)
def OT(b: Nat, i: Nat, j: Nat) -> Real:
    return OV(OB(b) + i, OB(b) + j) if j <= i and i < ON(b) else 0
def OA(b: Nat, i: Nat, j: Nat) -> Real:
    return OT(b, max(i, j) - OB(b), min(i, j) - OB(b)) if OB(b) <= min(i, j) and max(i, j) < OB(b) + ON(b) else OV(i, j)
def OS(b: Nat, j: Nat, k: Nat) -> Real:
    return sum(FC(FO(j) + s) * sum(FC(FO(k) + t) * OA(b, FI(FO(j) + s), FI(FO(k) + t)) for t in range(FL(k))) for s in range(FL(j)))
@table(nB + 1, nJ, nJ)
def OL(b: Nat, i: Nat, j: Nat) -> Real:
    return OS(b, BS(b) + i, BS(b) + j) if j <= i and i < BN(b) else 0
def sGf(b: Nat, k: Nat, l: Nat) -> Real:
    return sum(sC(b, k, t) * sC(b, l, t) for t in range(ZN(b)))
@table(nB, nK, nK)
def sGt(b: Nat, k: Nat, l: Nat) -> Real:
    return sGf(b, k, l) if l <= k and k < sK(b) else 0
def sG(b: Nat, k: Nat, l: Nat) -> Real:
    return sGt(b, max(k, l), min(k, l)) if max(k, l) < sK(b) else sGf(b, k, l)

def sE(b: Nat, k: Nat, l: Nat) -> Real:
    return sE0(b, max(k, l), min(k, l))
def sF(b: Nat, k: Nat, l: Nat) -> Real:
    return sF0(b, max(k, l), min(k, l))
def sD(b: Nat, k: Nat, l: Nat) -> Real:
    return sD0(b, max(k, l), min(k, l))
def sZ(b: Nat, k: Nat, l: Nat) -> Real:
    return sZ0(b, max(k, l), min(k, l))
assert all((sNH(b) <= BN(b) and sNU(b) <= BN(b)) and all(sH(b, k) < sNH(b) and all(sH(b, k) == sH(b, l) or (sD(b, k, l) == 0 and sZ(b, k, l) == 0) for l in range(sK(b))) for k in range(sK(b))) and psd(sK(b) + sK(b), lambda i, j: PE(sK(b), i, j, sE(b, i % sK(b), j % sK(b)), sD(b, i % sK(b), j % sK(b)), sG(b, i % sK(b), j % sK(b)), sZ(b, i % sK(b), j % sK(b)))) and psd(sK(b) + sK(b), lambda i, j: PE(sK(b), i, j, sF(b, i % sK(b), j % sK(b)), sD(b, i % sK(b), j % sK(b)), 0, sZ(b, i % sK(b), j % sK(b)))) for b in range(nB))
def sSf(b: Nat, i: Nat, j: Nat) -> Real:
    return OL(b, max(i, j), min(i, j)) if max(i, j) < BN(b) else OS(b, BS(b) + i, BS(b) + j)
@table(nB, nJ, nJ)
def sSt(b: Nat, i: Nat, j: Nat) -> Real:
    return sSf(b, i, j) if i < BN(b) and j < BN(b) else 0
def sS(b: Nat, i: Nat, j: Nat) -> Real:
    return sSt(b, i, j) if i < BN(b) and j < BN(b) else sSf(b, i, j)
def sSUf(b: Nat, k: Nat, j: Nat) -> Real:
    return sum(sU(b, k, i) * sS(b, j, i) for i in range(sNU(b)))
@table(nB, nK, nJ)
def sSUt(b: Nat, k: Nat, j: Nat) -> Real:
    return (sum(sU(b, k, i) * sSt(b, j, i) for i in range(sNU(b)))) if k < sK(b) and j < BN(b) else 0
def sSU(b: Nat, k: Nat, j: Nat) -> Real:
    return sSUt(b, k, j) if k < sK(b) and j < BN(b) else sSUf(b, k, j)
@table(nB, nJ, nK)
def sUT(b: Nat, j: Nat, k: Nat) -> Real:
    return sU(b, k, j)
def sUUf(b: Nat, k: Nat, l: Nat) -> Real:
    return sum(sU(b, k, j) * sSU(b, l, j) for j in range(sNU(b)))
@table(nB, nK, nK)
def sUUt(b: Nat, k: Nat, l: Nat) -> Real:
    return (sum(sU(b, k, j) * sSUt(b, l, j) for j in range(sNU(b)))) if l <= k and k < sK(b) else 0
def sUU(b: Nat, k: Nat, l: Nat) -> Real:
    return sUUt(b, max(k, l), min(k, l)) if max(k, l) < sK(b) else sUUf(b, k, l)
def sWO(b: Nat, k: Nat, l: Nat) -> Real:
    return -((sE(b, k, l) + sF(b, k, l)) / 2 * sUU(b, k, l))
def sWUf(b: Nat, k: Nat, l: Nat) -> Real:
    return ((sE(b, k, l) + sF(b, k, l)) / 2 - sD(b, k, l)) * sS(b, sH(b, k), sH(b, l)) - 0
@table(nB, nK, nK)
def sWUt(b: Nat, k: Nat, l: Nat) -> Real:
    return sWUf(b, k, l) if k < sK(b) and l < sK(b) else 0
def sWU(b: Nat, k: Nat, l: Nat) -> Real:
    return sWUt(b, k, l) if k < sK(b) and l < sK(b) else sWUf(b, k, l)
@table(nB, nJ, nT)
def ZW(b: Nat, j: Nat, t: Nat) -> Nat:
    return sum(1 if ZJ(b, t, a) == j else 0 for a in range(ZR(b, t)))
@table(nB, nJ)
def ZS(b: Nat, j: Nat) -> Nat:
    return sum(t * ZW(b, j, t) for t in range(ZN(b)))
def sCZ(b: Nat, j: Nat, k: Nat) -> Real:
    return ZW(b, j, ZS(b, j)) * sC(b, k, ZS(b, j))
def sMD(b: Nat, i: Nat, j: Nat) -> Real:
    return ZW(b, i, ZS(b, i)) * ((ZC(b, ZS(b, i)) if i == j else 0) - ZW(b, j, ZS(b, i)) * sS(b, i, j) / 2)
def sALf(b: Nat, j: Nat, k: Nat) -> Real:
    return (sum(sWU(b, k, l) * sUT(b, j, l) for l in range(sK(b))) if j < sNU(b) else 0) + (sum(2 * sZ(b, l, k) * sSU(b, l, sH(b, l)) if sH(b, l) == j else 0 for l in range(sK(b))) if j < sNH(b) else 0) + -(sCZ(b, j, k) * sS(b, j, sH(b, k)))
@table(nB, nJ, nK)
def sALt(b: Nat, j: Nat, k: Nat) -> Real:
    return ((sum(sWUt(b, k, l) * sUT(b, j, l) for l in range(sK(b))) if j < sNU(b) else 0) + (sum(2 * sZ(b, l, k) * sSU(b, l, sH(b, l)) if sH(b, l) == j else 0 for l in range(sK(b))) if j < sNH(b) else 0) + -(sCZ(b, j, k) * sS(b, j, sH(b, k)))) if j < BN(b) and k < sK(b) else 0
def sAL(b: Nat, j: Nat, k: Nat) -> Real:
    return sALt(b, j, k) if j < BN(b) and k < sK(b) else sALf(b, j, k)
def sBEf(b: Nat, j: Nat, k: Nat) -> Real:
    return (sum(sWO(b, k, l) if sH(b, l) == j else 0 for l in range(sK(b))) if j < sNH(b) else 0) + sCZ(b, j, k) * sSU(b, k, j)
@table(nB, nJ, nK)
def sBEt(b: Nat, j: Nat, k: Nat) -> Real:
    return sBEf(b, j, k) if j < BN(b) and k < sK(b) else 0
def sBE(b: Nat, j: Nat, k: Nat) -> Real:
    return sBEt(b, j, k) if j < BN(b) and k < sK(b) else sBEf(b, j, k)
def sMf(b: Nat, i: Nat, j: Nat) -> Real:
    return (sum(sAL(b, j, k) * sUT(b, i, k) for k in range(sK(b))) if i < sNU(b) else 0) + (sum(sBE(b, j, k) if sH(b, k) == i else 0 for k in range(sK(b))) if i < sNH(b) else 0) + sMD(b, i, j)
@table(nB, nJ, nJ)
def sMt(b: Nat, i: Nat, j: Nat) -> Real:
    return ((sum(sALt(b, j, k) * sUT(b, i, k) for k in range(sK(b))) if i < sNU(b) else 0) + (sum(sBE(b, j, k) if sH(b, k) == i else 0 for k in range(sK(b))) if i < sNH(b) else 0) + sMD(b, i, j)) if i < BN(b) and j < BN(b) else 0
def sM(b: Nat, i: Nat, j: Nat) -> Real:
    return sMt(b, i, j) if i < BN(b) and j < BN(b) else sMf(b, i, j)

# The long-range part
def HK(s: Real, d: Real) -> Real:
    return exp(-d / s) / P32(Pie * s) * (d / s - 3 / 2) / s
def NN(i: Nat, j: Nat) -> Real:
    return -(GW(i) * GW(j) * HK(GS(i) + GS(j) - cS, DD(i, j)) / Pie)
assert all(cS / 2 < GS(VF(a)) for a in range(nA)) and all(cS / 2 < GS(iV + (VO(15) + m)) for m in range(nM))
@table(nA, nA)
def vN(a: Nat, c: Nat) -> Real:
    return NN(VF(a), VF(c))
@table(vK(0), nA)
def vNC(l: Nat, a: Nat) -> Real:
    return sum(vC(0, l, c) * vN(a, c) for c in range(nA))
def vGf(b: Nat, k: Nat, l: Nat) -> Real:
    return sum(vC(0, k, a) * vNC(l, a) for a in range(nA))
@table(1, vK(0), vK(0))
def vGt(b: Nat, k: Nat, l: Nat) -> Real:
    return vGf(b, k, l) if l <= k and k < vK(b) else 0
def vG(b: Nat, k: Nat, l: Nat) -> Real:
    return vGt(b, max(k, l), min(k, l)) if max(k, l) < vK(b) else vGf(b, k, l)
@table(nA, nA)
def vO(a: Nat, c: Nat) -> Real:
    return OV(VF(a), VF(c))
@table(vK(0), nA)
def vOC(l: Nat, a: Nat) -> Real:
    return sum(vC(0, l, c) * vO(a, c) for c in range(nA))
def vCR(k: Nat, l: Nat) -> Real:
    return sum(vC(0, k, a) * vOC(l, a) for a in range(nA)) / (4 * WE(vH(0, k))) if vH(0, k) == vH(0, l) else 0
def vMD(i: Nat, j: Nat) -> Real:
    return (1.0 if vNH(0) + i == j else 0) - (WL(i) if i == j else 0) if i < vNH(0) else 0

def vE(b: Nat, k: Nat, l: Nat) -> Real:
    return vE0(b, max(k, l), min(k, l))
def vF(b: Nat, k: Nat, l: Nat) -> Real:
    return vF0(b, max(k, l), min(k, l))
def vD(b: Nat, k: Nat, l: Nat) -> Real:
    return vD0(b, max(k, l), min(k, l))
def vZ(b: Nat, k: Nat, l: Nat) -> Real:
    return vZ0(b, max(k, l), min(k, l))
assert all((vNH(b) <= BN(nB) and vNU(b) <= BN(nB)) and all(vH(b, k) < vNH(b) and all(vH(b, k) == vH(b, l) or (vD(b, k, l) == 0 and vZ(b, k, l) == 0) for l in range(vK(b))) for k in range(vK(b))) and psd(vK(b) + vK(b), lambda i, j: PE(vK(b), i, j, vE(b, i % vK(b), j % vK(b)), vD(b, i % vK(b), j % vK(b)), vG(b, i % vK(b), j % vK(b)), vZ(b, i % vK(b), j % vK(b)))) and psd(vK(b) + vK(b), lambda i, j: PE(vK(b), i, j, vF(b, i % vK(b), j % vK(b)), vD(b, i % vK(b), j % vK(b)), 0, vZ(b, i % vK(b), j % vK(b)))) for b in range(1))
@table(1, BN(nB), BN(nB))
def vS(b: Nat, i: Nat, j: Nat) -> Real:
    return sSf(nB, i, j)
@table(1, vK(0), BN(nB))
def vSU(b: Nat, k: Nat, j: Nat) -> Real:
    return sum(vU(b, k, i) * vS(b, j, i) for i in range(vNU(b)))
@table(1, BN(nB), vK(0))
def vUT(b: Nat, j: Nat, k: Nat) -> Real:
    return vU(b, k, j)
def vUUf(b: Nat, k: Nat, l: Nat) -> Real:
    return sum(vU(b, k, j) * vSU(b, l, j) for j in range(vNU(b)))
@table(1, vK(0), vK(0))
def vUUt(b: Nat, k: Nat, l: Nat) -> Real:
    return vUUf(b, k, l) if l <= k and k < vK(b) else 0
def vUU(b: Nat, k: Nat, l: Nat) -> Real:
    return vUUt(b, max(k, l), min(k, l)) if max(k, l) < vK(b) else vUUf(b, k, l)
def vWO(b: Nat, k: Nat, l: Nat) -> Real:
    return -((vE(b, k, l) + vF(b, k, l)) / 2 * vUU(b, k, l))
@table(1, vK(0), vK(0))
def vWU(b: Nat, k: Nat, l: Nat) -> Real:
    return ((vE(b, k, l) + vF(b, k, l)) / 2 - vD(b, k, l)) * vS(b, vH(b, k), vH(b, l)) - vCR(k, l)

@table(1, BN(nB), vK(0))
def vAL(b: Nat, j: Nat, k: Nat) -> Real:
    return (sum(vWU(b, k, l) * vUT(b, j, l) for l in range(vK(b))) if j < vNU(b) else 0) + (sum(2 * vZ(b, l, k) * vSU(b, l, vH(b, l)) if vH(b, l) == j else 0 for l in range(vK(b))) if j < vNH(b) else 0) + 0
@table(1, BN(nB), vK(0))
def vBE(b: Nat, j: Nat, k: Nat) -> Real:
    return (sum(vWO(b, k, l) if vH(b, l) == j else 0 for l in range(vK(b))) if j < vNH(b) else 0) + 0
@table(1, BN(nB), BN(nB))
def vM(b: Nat, i: Nat, j: Nat) -> Real:
    return (sum(vAL(b, j, k) * vUT(b, i, k) for k in range(vK(b))) if i < vNU(b) else 0) + (sum(vBE(b, j, k) if vH(b, k) == i else 0 for k in range(vK(b))) if i < vNH(b) else 0) + vMD(i, j)

@table(vNH(0), nA, BN(nB))
def WW(i: Nat, a: Nat, j: Nat) -> Real:
    return sum(vC(0, KO(i) + t, a) * vUT(0, j, KO(i) + t) for t in range(KN(i)))
def WG(j: Nat) -> Nat:
    return FI(FO(BS(nB) + j))
@table(nA, BN(nB))
def WK(a: Nat, j: Nat) -> Real:
    return FC(FO(BS(nB) + j)) * KK(VF(a), WG(j))
@table(nO, nA)
def WI(d: Nat, a: Nat) -> Nat:
    return sum(j if PM(a, j) == d else 0 for j in range(BN(nB))) % BN(nB)
assert vNH(0) + vNH(0) < BN(nB) and all(0 < WL(i) and 0 < WE(i) and KO(i) + KN(i) <= vK(0) and all((vH(0, k) == i if KO(i) <= k and k < KO(i) + KN(i) else vH(0, k) != i) for k in range(vK(0))) for i in range(vNH(0)))
assert all((PM(a, j) < nO and WI(PM(a, j), a) == j and FL(BS(nB) + j) == 1 and IsP(VF(a), WG(j), iO + PM(a, j)) == 1) or all(WW(i, a, j) == 0 for i in range(vNH(0))) for a in range(nA) for j in range(BN(nB)))
@table(vNH(0), nO)
def WM(i: Nat, d: Nat) -> Real:
    return sum(WW(i, a, WI(d, a)) * WK(a, WI(d, a)) if PM(a, WI(d, a)) == d else 0 for a in range(nA))
@table(nP, nO)
def W0(q: Nat, d: Nat) -> Real:
    return OV(iO + d, q)
@table(vNH(0), nP)
def W1(i: Nat, q: Nat) -> Real:
    return sum(WM(i, d) * W0(q, d) for d in range(nO))
def HG(i: Nat, t: Nat) -> Nat:
    return FI(FO(BS(nB) + i) + t)
def HC(i: Nat, t: Nat) -> Real:
    return FC(FO(BS(nB) + i) + t)
@table(vNH(0), nA, 16)
def A1(i: Nat, a: Nat, t: Nat) -> Real:
    return AD(VF(a), HG(i, t))
@table(nP, nA)
def A2(q: Nat, a: Nat) -> Real:
    return AD(VF(a), q)
@table(vNH(0), nP, 16)
def A3(i: Nat, q: Nat, t: Nat) -> Real:
    return AD(HG(i, t), q)
@table(vNH(0), nP, nA)
def T3(i: Nat, q: Nat, a: Nat) -> Real:
    return sum(HC(i, t) * TF(GA(VF(a)) + GA(HG(i, t)) + GA(q), A1(i, a, t) + A2(q, a) + A3(i, q, t)) for t in range(FL(BS(nB) + i)))
@table(vK(0), nP)
def T4(k: Nat, q: Nat) -> Real:
    return sum(vC(0, k, a) * T3(vH(0, k), q, a) for a in range(nA))
@table(nX, vK(0))
def T5(p: Nat, k: Nat) -> Real:
    return sum(XC(p, q) * T4(k, q) for q in range(nP))
def XB(p: Nat, j: Nat) -> Real:
    return (sum(XC(p, q) * W1(j, q) for q in range(nP)) - RR(p, BS(nB) + (vNH(0) + j)) if j < vNH(0) else 0) - sum(T5(p, k) * vUT(0, j, k) for k in range(vK(0)))
@table(nX, nS)
def XG(p: Nat, s: Nat) -> Real:
    return XB(p, s - BS(nB)) if BS(nB) <= s and s < BS(nB) + BN(nB) else 0

# The negative parts of the blocks
def MM(b: Nat, i: Nat, j: Nat) -> Real:
    return sM(b, i, j) if b < nB else vM(0, i, j) if b == nB else 1.0 if i == j else 0
assert BO(0) == 0 and nP <= nS and all(BO(b + 1) == BO(b) + BR(b) and BS(b) + BN(b) <= nS and all(RS(BO(b) + r) == BS(b) and RL(BO(b) + r) <= BN(b) for r in range(BR(b))) for b in range(nB + 2))
@table(nB + 2, nJ, nJ)
def FF(b: Nat, i: Nat, j: Nat) -> Real:
    o = BO(b)
    return sum(FD(RP(o + r) + i) * FD(RP(o + r) + j) if i < RL(o + r) and j < RL(o + r) else 0 for r in range(BR(b))) if j <= i and i < BN(b) else 0
def MF(b: Nat, i: Nat, j: Nat) -> Real:
    return MM(b, i, j) + FF(b, max(i, j), min(i, j))
assert all(psd(BN(b), lambda i, j: MF(b, i, j)) for b in range(nB)) and all(psd(BN(nB + b), lambda i, j: MF(nB + b, i, j)) for b in range(2))
@table(nB + 2, nJ, nJ)
def MS(b: Nat, j: Nat, i: Nat) -> Real:
    return MM(b, i, j) + MM(b, j, i) if j < BN(b) and i < BN(b) else 0
def B0(b: Nat, p: Nat, j: Nat) -> Real:
    o = BS(b)
    return sum(RR(p, o + i) * MS(b, j, i) for i in range(BN(b))) / 2
@table(nX, nS)
def B1(p: Nat, s: Nat) -> Real:
    return sum(B0(b, p, s - BS(b)) if BS(b) <= s and s < BS(b) + BN(b) else 0 for b in range(nB + 2))

# Pointwise bounds on sums of Gaussians
iC = BO(nB + 2)
def CG(r: Nat) -> Nat:
    return FI(FO(RS(iC + r)))
def CC(r: Nat) -> Real:
    return (FD(RP(iC + r)) * FC(FO(RS(iC + r)))) ** 2 * GW(CG(r))
assert all(RL(iC + r) == 1 and FL(RS(iC + r)) == 1 and iQ <= CG(r) and CG(r) < iQ + nQ for r in range(nC)) and iQ <= iV and iV + nV <= iQ + nQ
assert all(iQ <= HP(i, s, t) and HP(i, s, t) < iQ + nQ and IsP(HG(i, s), HG(i, t), HP(i, s, t)) == 1 for i in range(vNH(0)) for s in range(FL(BS(nB) + i)) for t in range(FL(BS(nB) + i)))
@table(2, nQ)
def TC(q: Nat, u: Nat) -> Real:
    c = sum(CC(r) if CG(r) == iQ + u else 0 for r in range(nC))
    return c - sum(VC(m) if iV + m == iQ + u else 0 for m in range(nV)) - sum(WE(i) * HC(i, s) * HC(i, t) * KK(HG(i, s), HG(i, t)) if HP(i, s, t) == iQ + u else 0 for i in range(vNH(0)) for s in range(FL(BS(nB) + i)) for t in range(FL(BS(nB) + i))) if q == 0 else -(c * GS(iQ + u))
def T0(q: Nat) -> Real:
    return cK if q == 0 else cD
Nil = real(0)
def Low(c: Real, g: Nat, x: Real, y: Real, z: Real, h: Real) -> Real:
    return c * exp(-GA(g) * SQ(max(abs(x - GX(g)) - h, Nil), max(abs(y - GY(g)) - h, Nil), max(abs(z - GZ(g)) - h, Nil))) if c < Nil else Nil
def Sig(g: Nat, x: Real, y: Real, z: Real, h: Real) -> Real:
    return 2.0 * GA(g) * h * (abs(x - GX(g)) + abs(y - GY(g)) + abs(z - GZ(g)))
def Val(c: Real, g: Nat, x: Real, y: Real, z: Real, s: Real) -> Real:
    return c * exp(-GA(g) * SQ(x - GX(g), y - GY(g), z - GZ(g))) if s < 0.987654321 else Nil
def Con(c: Real, g: Nat, x: Real, y: Real, z: Real, h: Real, s: Real, v: Real) -> Real:
    return (v * (1.0 + 0.75 * s * s) if c < Nil else v * (1.0 - 3.0 * GA(g) * h * h)) if s < 0.987654321 else Low(c, g, x, y, z, h)
def Sel(c: Real, g: Nat, x: Real, y: Real, z: Real, h: Real) -> Real:
    return Sig(g, x, y, z, h) if c < Nil else 4.0 * GA(g) * h * h
def TJ(q: Nat, n: Nat, i: Nat) -> Nat:
    return TI(TO(q, n) + i) % nQ
def Cell(q: Nat, n: Nat, x: Real, y: Real, z: Real, h: Real) -> Real:
    m = TL(q, n)
    @table(m)
    def u(i: Nat) -> Nat:
        return TJ(q, n, i)
    @table(m)
    def s(i: Nat) -> Real:
        return Sel(TC(q, u(i)), iQ + u(i), x, y, z, h)
    @table(m)
    def v(i: Nat) -> Real:
        return Val(TC(q, u(i)), iQ + u(i), x, y, z, s(i))
    @table(m)
    def w(i: Nat) -> Real:
        return v(i) * GA(iQ + u(i))
    return sum(Con(TC(q, u(i)), iQ + u(i), x, y, z, h, s(i), v(i)) for i in range(m)) - 2 * h * (abs(sum(w(i) * (x - GX(iQ + u(i))) for i in range(m))) + abs(sum(w(i) * (y - GY(iQ + u(i))) for i in range(m))) + abs(sum(w(i) * (z - GZ(iQ + u(i))) for i in range(m))))
def Kid(x: Real, h: Real, c: Nat) -> Real:
    return x - h / 2 if c % 2 == 0 else x + h / 2
def Bad(f: Nat, q: Nat, n: Nat, e: Real, x: Real, y: Real, z: Real, h: Real) -> Nat:
    return 1 if f == 0 else 0 if 0 <= e + Cell(q, n, x, y, z, h) else sum(Bad(f - 1, q, n, e, Kid(x, h, c), Kid(y, h, c // 2), Kid(z, h, c // 4), h / 2) for c in range(8))
def Far(q: Nat, n: Nat, x: Real, y: Real, z: Real, h: Real) -> Real:
    @table(TL(q, n))
    def j(i: Nat) -> Nat:
        return TJ(q, n, i)
    return T0(q) + sum(Low(TC(q, u) * (1 - real(sum(1 if j(i) == u else 0 for i in range(TL(q, n))))), iQ + u, x, y, z, h) for u in range(nQ))
def Oct(f: Nat, q: Nat, n: Nat, x: Real, y: Real, z: Real, h: Real) -> Nat:
    return 1 if f == 0 else Bad(7, q, n, Far(q, n, x, y, z, h), x, y, z, h) if TK(q, n) == 0 else sum(Oct(f - 1, q, TK(q, n) + c, Kid(x, h, c), Kid(y, h, c // 2), Kid(z, h, c // 4), h / 2) for c in range(8))
assert 0 < nQ and all(abs(GX(iQ + u)) <= 10 and abs(GY(iQ + u)) <= 10 and abs(GZ(iQ + u)) <= 10 for u in range(nQ))
assert all(sum(abs(TC(q, u)) * exp(-GA(iQ + u) * 400) for u in range(nQ)) <= T0(q) and Oct(30, q, 0, 0, 0, 0, 30) == 0 for q in range(2))

# The local potential on the basis
@table(nP, nV)
def A4(p: Nat, m: Nat) -> Real:
    return AD(iV + m, p)
@table(nP, nP)
def H0(p: Nat, q: Nat) -> Real:
    e = AD(p, q)
    return sum(VC(m) * TF(GA(iV + m) + GA(p) + GA(q), A4(p, m) + A4(q, m) + e) for m in range(nV)) if q <= p else 0
cT = 1 - sum(NZ(a) * (12 / 5 * sqrt(YS(NT(a)))) for a in range(15))
@table(nP, nP)
def H1(p: Nat, q: Nat) -> Real:
    return cT * KI(p, q) + cK * OV(p, q) - H0(max(p, q), min(p, q)) - (VL(p) if p == q else 0)
@table(nX, nP)
def H2(r: Nat, p: Nat) -> Real:
    return sum(XC(r, q) * H1(p, q) for q in range(nP))
@table(nX, nX)
def H3(p: Nat, r: Nat) -> Real:
    return sum(XC(p, q) * H2(r, q) for q in range(nP)) + sum((B1(p, s) + XG(p, s)) * RR(r, s) for s in range(nS))
@table(nP, nP)
def K1(p: Nat, q: Nat) -> Real:
    return KI(p, q) + 2 * cP * OV(p, q) + cP * cP * CO(p, q) / (2 * Pie)
@table(nX, nP)
def K2(r: Nat, p: Nat) -> Real:
    return sum(XC(r, q) * K1(p, q) for q in range(nP))
assert all(0 < VL(p) for p in range(nP)) and 0 <= cP and psd(nX, lambda p, r: (1.0 if p == r else 0) - sum(XC(p, q) * K2(r, q) for q in range(nP)))

# Dual norms
def VE(p: Nat) -> Real:
    n = nV + (FL(p) + 1)
    def g(t: Nat) -> Nat:
        return iV + t if t < nV else FI(FO(p) + (t - nV)) if t - nV < FL(p) else p
    def a(t: Nat) -> Real:
        return GA(g(t)) + GA(p) if t < nV else GA(g(t))
    @table(n)
    def s(t: Nat) -> Real:
        return 1 / a(t)
    @table(n)
    def x(t: Nat) -> Real:
        return MD(GA(g(t)), GX(g(t)), GA(p), GX(p)) if t < nV else GX(g(t))
    @table(n)
    def y(t: Nat) -> Real:
        return MD(GA(g(t)), GY(g(t)), GA(p), GY(p)) if t < nV else GY(g(t))
    @table(n)
    def z(t: Nat) -> Real:
        return MD(GA(g(t)), GZ(g(t)), GA(p), GZ(p)) if t < nV else GZ(g(t))
    @table(n)
    def c(t: Nat) -> Real:
        return (VC(t) * KK(iV + t, p) if t < nV else -FC(FO(p) + (t - nV)) if t - nV < FL(p) else -(cK - cT * cP)) * P32(Pie / a(t))
    def k(t: Nat, u: Nat) -> Real:
        return CL(s(t) + s(u), SQ(x(t) - x(u), y(t) - y(u), z(t) - z(u)))
    return sum(c(t) * (c(t) * k(t, t) + 2 * sum(c(u) * k(t, u) for u in range(t))) for t in range(n))
eV = show(sum(VE(p) / (2 * Pie) / VL(p) for p in range(nP)))
@table(nD, nD)
def D0(i: Nat, j: Nat) -> Real:
    return CO(i, j) if j <= i else 0
def D1(j: Nat, d: Nat) -> Real:
    o = FO(j)
    def e(i: Nat) -> Real:
        return D0(max(i, d), min(i, d))
    return sum(FC(o + t) * e(FI(o + t)) for t in range(FL(j)))
@table(nD, nH)
def D2(d: Nat, j: Nat) -> Real:
    return D1(j, d)
def D3(j: Nat, k: Nat) -> Real:
    return sum(FC(FO(k) + t) * (D2(FI(FO(k) + t), j) if j < nH else D1(j, FI(FO(k) + t))) for t in range(FL(k)))
def GG(j: Nat, k: Nat) -> Real:
    return D3(min(j, k), max(j, k))
# Gaussians on a lattice: their integrals depend only on an integer
def JC(i: Nat) -> Nat: ...
def JX(i: Nat, k: Nat) -> Nat: ...
def JG(a: Nat, b: Nat) -> Nat: ...
def JN(a: Nat, b: Nat) -> Nat: ...
def JA(a: Nat) -> Real: ...
@table(4, 4, JN(4, 4))
def JT(a: Nat, b: Nat, n: Nat) -> Real:
    return P32(Pie / JA(a)) * P32(Pie / JA(b)) * CL(1 / JA(a) + 1 / JA(b), (JA(4) / 12) ** 2 * (JG(a, b) * n)) if n < JN(a, b) else 0
def JD(a: Nat, b: Nat) -> Nat:
    return (a - b) * (a - b) + (b - a) * (b - a)
def JO(i: Nat, j: Nat) -> Real:
    d = JD(JX(i, 0), JX(j, 0)) + JD(JX(i, 1), JX(j, 1)) + JD(JX(i, 2), JX(j, 2))
    n = d // JG(JC(i), JC(j))
    return JT(JC(i), JC(j), n) if i < nG and j < nG and JC(i) < 4 and JC(j) < 4 and JG(JC(i), JC(j)) * n == d and n < JN(JC(i), JC(j)) else CO(i, j)
def WT(u: Nat) -> Real:
    @table(nO, nO)
    def k(d: Nat, e: Nat) -> Real:
        return JO(iO + d, iO + e) if e <= d else 0
    @table(nW, nO)
    def c(g: Nat, d: Nat) -> Real:
        return JO(g, iO + d)
    def r(i: Nat, j: Nat) -> Real:
        return sum(WM(i, d) * (WM(i, d) * k(d, d) + 2 * sum(WM(i, e) * k(d, e) for e in range(d))) for d in range(nO)) - 2 * sum(FC(FO(j) + t) * sum(WM(i, d) * c(FI(FO(j) + t), d) for d in range(nO)) for t in range(FL(j))) + GG(j, j)
    return sum(r(i, BS(nB) + (vNH(0) + i)) / (2 * Pie) / (4 * WL(i)) for i in range(vNH(0)))
eW = show(WT(0))
cH = show(cT - cD - eV - eW)

# The final matrix
nR = nX + (iC + nC)
@table(nX, nS)
def B2(p: Nat, s: Nat) -> Real:
    return B1(p, s) + XG(p, s) / 2 - (XC(p, s) if s < nP else 0)
def QS(r: Nat) -> Nat:
    return 0 if r < nX else RS(r - nX)
def QL(r: Nat) -> Nat:
    return nS if r < nX else RL(r - nX)
def QY(r: Nat, t: Nat) -> Real:
    return B2(r, t) if r < nX else FD(RP(r - nX) + t)
# The Gram matrix and the rows are rounded to integers, whose products are much faster
def Fl(f: Nat, x: Real, n: Nat, w: Nat) -> Nat:
    return n if f == 0 else Fl(f - 1, x, n if x < n + w else n + w, w // 2)
Big = real(8589934592)
Tau = 2 * Pie
cE = nF * (0.5001 / Big)
def GH(s: Nat, t: Nat) -> Real:
    return NM(s) * (NM(t) * (GG(s, t) / Tau))
def GQ(x: Real) -> Nat:
    n = Fl(34, x + 0.50001, 0, 8589934592)
    return n if abs(x - n) <= 0.5001 else 0
@table(nF, nF)
def GJ(s: Nat, t: Nat) -> Nat:
    return GQ((GH(s, t) + (cE if s == t else 0) + 1) * Big) if t <= s else 0
@table(nF, nF)
def GI(s: Nat, t: Nat) -> Nat:
    return GJ(max(s, t), min(s, t))
@table(nF, nF + 1)
def GP(s: Nat, t: Nat) -> Nat:
    return 0 if t == 0 else GP(s, t - 1) + GI(s, t - 1)
def QO(r: Nat) -> Real:
    return 262144 if r < nX else 1048576
def QX(r: Nat, t: Nat) -> Real:
    return QY(r, t) / NM(QS(r) + t) / QC(r) + QO(r)
@table(nR, nS)
def QH(r: Nat, t: Nat) -> Nat:
    return Fl(22, QX(r, t) + 0.50001, 0, 2097152) if t < QL(r) else 0
@table(nX, nS)
def QM(r: Nat, t: Nat) -> Nat:
    return Fl(20, (QX(r, t) - QH(r, t)) * 262144 + 262144.50001, 0, 524288)
@table(nR)
def QH1(r: Nat) -> Nat:
    return sum(QH(r, t) for t in range(QL(r)))
@table(nX)
def QM1(r: Nat) -> Nat:
    return sum(QM(r, t) for t in range(QL(r)))
@table(nR, nS)
def QT(r: Nat, t: Nat) -> Real:
    return QC(r) * (QH(r, t) - QO(r) + ((QM(r, t) - QO(r)) / 262144 if r < nX else 0)) if t < QL(r) else 0
def Y0(r: Nat, s: Nat) -> Real:
    a = QS(r)
    n = QL(r)
    e = QO(r) * ((real(GP(s, a + n)) - GP(s, a)) / Big - n)
    return QC(r) * (sum(QH(r, t) * GI(s, a + t) for t in range(n)) / Big - QH1(r) - e + ((sum(QM(r, t) * GI(s, a + t) for t in range(n)) / Big - QM1(r) - e) / 262144 if r < nX else 0))
@table(nR, nF)
def Y1(r: Nat, s: Nat) -> Real:
    return Y0(r, s) if QS(r) <= s else 0
def Y3(r: Nat, q: Nat) -> Real:
    a = QS(r)
    return sum(QT(r, t) * Y1(q, a + t) for t in range(QL(r))) if QS(q) <= a else sum(QT(r, t) * Y0(q, a + t) for t in range(QL(r)))
@table(nF, nP)
def R2(j: Nat, q: Nat) -> Real:
    return R1(j, q) + cP * (D1(j, q) / (2 * Pie))
def RQ(p: Nat, j: Nat) -> Real:
    return sum(XC(p, q) * R2(j, q) for q in range(nP))
@table(nX, nF)
def RN(p: Nat, j: Nat) -> Real:
    return NM(j) * RQ(p, j)
@table(nR, nX)
def YR(r: Nat, p: Nat) -> Real:
    a = QS(r)
    return sum(QT(r, t) * RN(p, a + t) for t in range(QL(r)))
def QE(r: Nat) -> Real:
    return sum(abs(QY(r, t) / NM(QS(r) + t) - QT(r, t)) for t in range(QL(r)))
cI = show(cH - sum(QE(r) ** 2 / cL for r in range(nR)))
@table(nR, nX)
def YI(r: Nat, p: Nat) -> Nat:
    return Fl(29, YR(r, p) * 67108864 + 268435456.50001, 0, 268435456)
@table(nR)
def YJ(r: Nat) -> Real:
    return sum(YI(r, p) / 16777216 - 8 for p in range(nX))
@table(nR)
def YL(r: Nat) -> Real:
    return sum(0.00000001 * (abs(YR(r, p)) + 0.00000001) for p in range(nX)) if nX <= r else 0
YT = sum(YL(r) for r in range(nR))
def PJ(i: Nat, j: Nat) -> Real:
    return sum(YI(i, p) * YI(j, p) for p in range(nX)) / 4503599627370496 - YJ(i) - YJ(j) - (nR * YL(i) + YT if i == j else 0) if nX <= i and nX <= j else sum(YR(i, p) * YR(j, p) for p in range(nX))
def FM(i: Nat, j: Nat) -> Real:
    return ((H3(i, j) + H3(j, i)) / 2 if i < nX and j < nX else 1.0 if i == j else 0) - (cL if i == j else 0) - (Y3(i, j) - PJ(i, j)) / cI
assert 0 < cI and (0 < cL and all(abs(YR(nX + r, p) - (YI(nX + r, p) / 67108864 - 4)) <= 0.00000001 for r in range(nR - nX) for p in range(nX))) and all(QS(r) + QL(r) <= nF for r in range(nR)) and all(0 < NM(s) and GH(s, s) <= 1 and all(0 < GI(s, t) for t in range(nF)) for s in range(nF)) and psd(nR, lambda i, j: 2 * FM(i, j) if j < i else FM(i, j) if i == j else 0)
Mean = sum(NZ(a) * sum(NZ(b) * CL(cS, ND(a, b)) for b in range(15)) for a in range(15)) - 2 * sum(NZ(a) * sum(VC(VO(15) + m) * exp(-GA(iV + (VO(15) + m)) * SQ(N1(a) - GX(iV + (VO(15) + m)), N2(a) - GY(iV + (VO(15) + m)), N3(a) - GZ(iV + (VO(15) + m)))) for m in range(nM)) for a in range(15)) + sum(VC(VO(15) + m) * sum(VC(VO(15) + n) * NN(iV + (VO(15) + m), iV + (VO(15) + n)) for n in range(nM)) for m in range(nM))
Lower = show(Rep - 21 * CL(cS, 0) - Mean / 2 - sum(ZC(b, t) ** 2 for b in range(nB) for t in range(ZN(b))) / 2 - sum(2 * FS(BS(nB + 1) + j, BS(nB + 1) + j) for j in range(BN(nB + 1))) - 42 * cK)

# The upper bound: a Slater determinant
@table(nU, nU)
def US(a: Nat, b: Nat) -> Real:
    return OV(iU + a, iU + b)
@table(21, 21)
def UO(i: Nat, j: Nat) -> Real:
    return sum(UC(i, a) * sum(UC(j, b) * US(a, b) for b in range(nU)) for a in range(nU))
@table(21, 21)
def UT(i: Nat, m: Nat) -> Real:
    return (1.0 if i == m else 0) - sum(sum(UT(j, k) * UO(k, i) for k in range(21)) / sum(UT(j, k) * sum(UT(j, l) * UO(k, l) for l in range(21)) for k in range(21)) * UT(j, m) for j in range(i))
@table(21)
def UN(j: Nat) -> Real:
    return sum(UT(j, k) * sum(UT(j, l) * UO(k, l) for l in range(21)) for k in range(21))
@table(21, nU)
def UF(i: Nat, a: Nat) -> Real:
    return sum(UT(i, k) * UC(k, a) for k in range(21)) / sqrt(UN(i))
@table(nU, nU)
def UP(a: Nat, b: Nat) -> Real:
    return sum(UF(i, a) * UF(i, b) for i in range(21))
@table(nU, nU)
def UA(a: Nat, b: Nat) -> Real:
    return 1 / (GA(iU + a) + GA(iU + b))
@table(nU, nU)
def UX(a: Nat, b: Nat) -> Real:
    return MD(GA(iU + a), GX(iU + a), GA(iU + b), GX(iU + b))
@table(nU, nU)
def UY(a: Nat, b: Nat) -> Real:
    return MD(GA(iU + a), GY(iU + a), GA(iU + b), GY(iU + b))
@table(nU, nU)
def UZ(a: Nat, b: Nat) -> Real:
    return MD(GA(iU + a), GZ(iU + a), GA(iU + b), GZ(iU + b))
@table(nU, nU)
def UB(a: Nat, b: Nat) -> Real:
    return 2 * UD(a) * UD(b) * US(a, b) / sqrt(sqrt(UA(a, b)))
assert all(0 < UN(j) for j in range(21)) and all(abs(UP(a, b)) <= UD(a) * UD(b) for a in range(nU) for b in range(nU))
def UE(a: Nat, b: Nat, c: Nat, d: Nat) -> Real:
    e = UB(a, b) * UB(c, d)
    return e if e < 0.0000000001 else (2.0 * UP(a, b) * UP(c, d) - 0.5 * (UP(a, c) * UP(b, d) + UP(a, d) * UP(b, c))) * (US(a, b) * US(c, d) * CL(UA(a, b) + UA(c, d), SQ(UX(a, b) - UX(c, d), UY(a, b) - UY(c, d), UZ(a, b) - UZ(c, d))))
def U3(a: Nat, b: Nat, c: Nat) -> Real:
    return UE(a, b, c, c) + 2 * sum(UE(a, b, c, d) for d in range(c))
@table(nU, nU)
def U2(a: Nat, c: Nat) -> Real:
    return U3(a, a, c) + 2 * sum(U3(a, b, c) for b in range(a)) if c <= a else 0
def U1(a: Nat, b: Nat) -> Real:
    return KI(iU + a, iU + b) - US(a, b) * sum(NZ(n) * CL(UA(a, b), SQ(N1(n) - UX(a, b), N2(n) - UY(a, b), N3(n) - UZ(a, b))) for n in range(15))
Upper = show(2 * sum(UP(a, b) * U1(a, b) for a in range(nU) for b in range(nU)) + sum(U2(a, a) + 2 * sum(U2(a, c) for c in range(a)) for a in range(nU)) + Rep)
assert all(ZS(b, j) < ZN(b) and all(t == ZS(b, j) or ZW(b, j, t) == 0 for t in range(ZN(b))) for b in range(nB) for j in range(BN(b)))
assert all(4 <= JC(i) or (AT(i) == 15 and GA(i) == JA(JC(i)) and rX(i) * 12 == GA(i) * JA(4) * (real(JX(i, 0)) - 1000) and rY(i) * 12 == GA(i) * JA(4) * (real(JX(i, 1)) - 1000) and rZ(i) * 12 == GA(i) * JA(4) * (real(JX(i, 2)) - 1000)) for i in range(nG))
assert -245.135 <= Lower and Upper < -232.188
```

## Proof

Comments that start with `-->` or `/->` are Lean's own output: what is new in the first goal and its hypotheses before the next tactic, apart from very long entries. In them, … is a subterm that hasn't changed since that goal or hypothesis was last shown.

```lean
section
open MeasureTheory Real Finset Filter Topology
noncomputable section
namespace LB

class Wt (α : Type) [MeasureSpace α] where
  w : α → ℝ
  pos : ∀ x, 0 < w x
  le : ∀ x, w x ≤ 1
  int : Integrable w

def om (x : Space) : ℝ := exp (-‖x‖)
lemma om_pos (x) : 0 < om x := exp_pos _
lemma om_le (x) : om x ≤ 1 := by simp [om]
lemma om_int : Integrable om := …  -- left out, as it's proved elsewhere
instance : Wt Space := ⟨om, om_pos, om_le, om_int⟩
instance : Wt (Space × Space) := ⟨fun p => om p.1 * om p.2, fun _ => mul_pos (om_pos _) (om_pos _),
  fun _ => mul_le_one₀ (om_le _) (om_pos _).le (om_le _), om_int.mul_prod om_int⟩
abbrev Cfg := Fin 42 → Space
instance : Wt Cfg := ⟨fun x => ∏ i, om (x i), fun _ => prod_pos fun _ _ => om_pos _,
  fun _ => prod_le_one (fun _ _ => (om_pos _).le) fun _ _ => om_le _, Integrable.fintype_prod fun _ => om_int⟩

section
variable {α : Type} [MeasurableSpace α] {f g : α → ℝ}
def Bd (f : α → ℝ) : Prop := Measurable f ∧ ∃ C, ∀ x, |f x| ≤ C
lemma Bd.const (c : ℝ) : Bd fun _ : α => c := ⟨measurable_const, _, fun _ => le_rfl⟩
lemma Bd.add (hf : Bd f) (hg : Bd g) : Bd fun x => f x + g x := …  -- left out, as it's much like another proof
lemma Bd.mul (hf : Bd f) (hg : Bd g) : Bd fun x => f x * g x := …  -- left out, as it's much like another proof
lemma Bd.sub (hf : Bd f) (hg : Bd g) : Bd fun x => f x - g x := by
  simpa [sub_eq_add_neg] using hf.add ((Bd.const (-1)).mul hg)
lemma Bd.sq (hf : Bd f) : Bd fun x => f x ^ 2 := by simpa [pow_two] using hf.mul hf
lemma Bd.comp {β : Type} [MeasurableSpace β] (hf : Bd f) {h : β → α} (m : Measurable h) : Bd fun x => f (h x) :=
  ⟨hf.1.comp m, hf.2.imp fun _ k _ => k _⟩
lemma Bd.int (hf : Bd f) {μ : Measure α} [IsFiniteMeasure μ] : Integrable f μ := by
  obtain ⟨a, C, h⟩ := hf
  exact (integrable_const C).mono' a.aestronglyMeasurable (.of_forall h)
end
section
variable {α : Type} [MeasureSpace α] [Wt α] {f g : α → ℝ}
def Dec (f : α → ℝ) : Prop := Measurable f ∧ ∃ C, ∀ x, |f x| ≤ C * Wt.w x
lemma Dec.zero : Dec fun _ : α => (0:ℝ) := ⟨measurable_const, 0, by simp⟩
lemma Dec.add (hf : Dec f) (hg : Dec g) : Dec fun x => f x + g x := …  -- left out, as it's much like another proof
lemma Bd.dec (hf : Bd f) (hg : Dec g) : Dec fun x => f x * g x := …  -- left out, as it's much like another proof
lemma Dec.bd (hf : Dec f) : Bd f := by
  obtain ⟨a, C, h⟩ := hf
  --> a : Measurable f;  C : ℝ;  h : ∀ (x : α), |f x| ≤ C * Wt.w x
  exact ⟨a, |C|, fun x => (h x).trans (by nlinarith [Wt.pos x, Wt.le x, le_abs_self C, abs_nonneg C])⟩
lemma Dec.mul (hf : Dec f) (hg : Dec g) : Dec fun x => f x * g x := hf.bd.dec hg
lemma Dec.mulb (hf : Dec f) (hg : Bd g) : Dec fun x => f x * g x := by simpa [mul_comm] using hg.dec hf
lemma Dec.sq (hf : Dec f) : Dec fun x => f x ^ 2 := by simpa [pow_two] using hf.mul hf
lemma Dec.cm (hf : Dec f) (c : ℝ) : Dec fun x => c * f x := (Bd.const c).dec hf
lemma Dec.abs (hf : Dec f) : Dec fun x => |f x| := ⟨hf.1.abs, by simpa using hf.2⟩
lemma Dec.sum {ι} (s : Finset ι) {f : ι → α → ℝ} (h : ∀ i, Dec (f i)) : Dec fun x => ∑ i ∈ s, f i x := …  -- left out, as it's much like another proof
lemma Dec.int (hf : Dec f) : Integrable f := by
  obtain ⟨a, C, h⟩ := hf
  exact (Wt.int.const_mul C).mono' a.aestronglyMeasurable (.of_forall h)
lemma Dec.cs [TopologicalSpace α] [OpensMeasurableSpace α] (hw : Continuous (Wt.w : α → ℝ)) (c : Continuous f) (s : HasCompactSupport f) : Dec f := …  -- left out, as it's much like another proof
end

def pd (k : Fin 3) (f : Space → ℝ) (x : Space) : ℝ := fderiv ℝ f x (EuclideanSpace.single k 1)
structure Nice (f : Space → ℝ) : Prop where
  cd : ContDiff ℝ (⊤ : ℕ∞) f
  d : Dec f
  dk : ∀ k, Dec (pd k f)
lemma Nice.df {f} (h : Nice f) (x) : DifferentiableAt ℝ f x := h.cd.differentiable (by simp) x
lemma pd_add {f g} (hf : Nice f) (hg : Nice g) (k) : pd k (f + g) = fun x => pd k f x + pd k g x := by
  ext x; /-> x : Space  ⊢ pd k (f + g) x = pd k f x + pd k g x -/ simp [pd, fderiv_add (hf.df x) (hg.df x)]
lemma pd_smul {f} (hf : Nice f) (c : ℝ) (k) : pd k (c • f) = fun x => c * pd k f x := by
  ext x; /-> x : Space  ⊢ pd k (c • f) x = c * pd k f x -/ simp [pd, fderiv_const_smul (hf.df x)]
def LS : NonUnitalSubalgebra ℝ (Space → ℝ) where
  carrier := {f | Nice f}
  zero_mem' := ⟨contDiff_const, Dec.zero, fun k => by unfold pd; /-> ⊢ Dec fun x => (fderiv ℝ 0 x) (EuclideanSpace.single k 1) -/ simpa using Dec.zero⟩
  add_mem' {f g} hf hg := ⟨hf.cd.add hg.cd, hf.d.add hg.d, fun k => by rw [pd_add hf hg]; /-> ⊢ Dec fun x => pd k f x + pd k g x -/ exact (hf.dk k).add (hg.dk k)⟩
  smul_mem' c f hf := ⟨hf.cd.const_smul c, hf.d.cm c, fun k => by rw [pd_smul hf]; /-> ⊢ Dec fun x => c * pd k f x -/ exact (hf.dk k).cm c⟩
  mul_mem' {f g} hf hg := ⟨hf.cd.mul hg.cd, hf.d.mul hg.d, fun k => by
    --> ⊢ Dec (pd k (f * g))
    convert (hf.d.mul (hg.dk k)).add (hg.d.mul (hf.dk k)) using 1
    --> ⊢ pd k (f * g) = fun x => f x * pd k g x + g x * pd k f x
    ext x; /-> x : Space  ⊢ pd k (f * g) x = f x * pd k g x + g x * pd k f x -/ simp [pd, fderiv_mul (Nice.df hf x) (Nice.df hg x)]⟩
def L : Type := LS
instance : NonUnitalCommRing L := inferInstanceAs (NonUnitalCommRing LS)
instance : Module ℝ L := inferInstanceAs (Module ℝ LS)
instance : IsScalarTower ℝ L L := inferInstanceAs (IsScalarTower ℝ LS LS)
instance : SMulCommClass ℝ L L := inferInstanceAs (SMulCommClass ℝ LS LS)
@[coe] def L.f (f : L) : Space → ℝ := Subtype.val f
instance : CoeFun L fun _ => Space → ℝ := ⟨L.f⟩
lemma L.n (f : L) : Nice f := Subtype.prop f
lemma L.d (f : L) : Dec f.f := f.n.d
def L.mk (f) (h : Nice f) : L := ⟨f, h⟩
@[simp] lemma L.mk_f (f h) : (L.mk f h).f = f := rfl
@[ext] lemma L.ext {f g : L} (h : ∀ x, f x = g x) : f = g := Subtype.ext (funext h)
@[simp] lemma L.add_f (f g : L) (x) : (f + g) x = f x + g x := rfl
@[simp] lemma L.sub_f (f g : L) (x) : (f - g) x = f x - g x := rfl
@[simp] lemma L.mul_f (f g : L) (x) : (f * g) x = f x * g x := rfl
@[simp] lemma L.zero_f (x) : (0 : L) x = 0 := rfl
@[simp] lemma L.smul_f (c : ℝ) (g : L) (x) : (c • g) x = c * g x := rfl
@[simp] lemma L.sum_f {ι} (s : Finset ι) (f : ι → L) (x) : (∑ i ∈ s, f i) x = ∑ i ∈ s, f i x :=
  map_sum (⟨⟨fun f : L => f x, rfl⟩, fun _ _ => rfl⟩ : L →+ ℝ) f s

def symm2 {M : Type} [AddCommGroup M] [Module ℝ M] (B : M → M → ℝ) (s : ∀ f g, B f g = B g f)
    (a : ∀ f g h, B (f + g) h = B f h + B g h) (m : ∀ (c : ℝ) f g, B (c • f) g = c * B f g) : M →ₗ[ℝ] M →ₗ[ℝ] ℝ :=
  LinearMap.mk₂ ℝ B a m (fun f g h => by rw [s, a, s g, s h]) (fun c f g => by rw [s, m, s g]; rfl)
def ip : L →ₗ[ℝ] L →ₗ[ℝ] ℝ := symm2 (fun f g => ∫ x, f x * g x) (by simp [mul_comm])
  (fun f g h => by simp only [L.add_f, add_mul]; /-> ⊢ ∫ (x : Space), ↑f x * ↑h x + ↑g x * ↑h x = (∫ (x : Space), ↑f x * ↑h x) + ∫ (x : Space), ↑g x * ↑h x -/ exact integral_add (f.d.mul h.d).int (g.d.mul h.d).int)
  (by simp [mul_assoc, integral_const_mul])
lemma ip_def (f g : L) : ip f g = ∫ x, f x * g x := rfl
lemma ip_comm (f g : L) : ip f g = ip g f := by simp [ip_def, mul_comm]
lemma ip_nn (f : L) : 0 ≤ ip f f := integral_nonneg fun _ => mul_self_nonneg _
lemma ip_mul (f g h : L) : ip (f * g) h = ip f (g * h) := by simp [ip_def, mul_assoc]
lemma tdec (f g : L) : Dec fun x => ∑ k, pd k f x * pd k g x := Dec.sum _ fun k => (f.n.dk k).mul (g.n.dk k)
def TT : L →ₗ[ℝ] L →ₗ[ℝ] ℝ := symm2 (fun f g => (∫ x, ∑ k, pd k f x * pd k g x) / 2) (by simp [mul_comm])
  (fun f g h => by
    --> ⊢ (∫ (x : Space), ∑ k, pd k (↑(f + g)) x * pd k (↑h) x) / 2 = (∫ (x : Space), ∑ k, pd k (↑f) x * pd k (↑h) x) / 2 + (∫ (x : Space), ∑ k, pd k (↑g) x * pd k (↑h) x) / 2
    have : (f + g).f = f.f + g.f := rfl
    simp only [this, pd_add f.n g.n, add_mul, sum_add_distrib]; rw [integral_add (tdec f h).int (tdec g h).int]; /-> ⊢ ((∫ (a : Space), ∑ k, pd k (↑f) a * pd k (↑h) a) + ∫ (a : Space), ∑ k, pd k (↑g) a * pd k (↑h) a) / 2 = … -/ ring)
  (fun c f g => by
    --> ⊢ (∫ (x : Space), ∑ k, pd k (↑(c • f)) x * pd k (↑g) x) / 2 = c * ((∫ (x : Space), ∑ k, pd k (↑f) x * pd k (↑g) x) / 2)
    have : (c • f).f = c • f.f := rfl
    simp only [this, pd_smul f.n, mul_assoc, ← mul_sum, integral_const_mul]; /-> ⊢ (c * ∫ (a : Space), ∑ i, pd i (↑f) a * pd i (↑g) a) / 2 = … -/ ring)
lemma TT_def (f g : L) : TT f g = (∫ x, ∑ k, pd k f x * pd k g x) / 2 := rfl
lemma TT_comm (f g : L) : TT f g = TT g f := by simp [TT_def, mul_comm]

def gs (a : ℝ) (R x : Space) : ℝ := exp (-a * ‖x - R‖ ^ 2)
lemma gs_pos (a R x) : 0 < gs a R x := exp_pos _
lemma gs_le {a} (h : 0 ≤ a) (R x) : gs a R x ≤ 1 := by simp only [gs, exp_le_one_iff]; nlinarith [sq_nonneg ‖x - R‖]
lemma pd_gs (a R k x) : pd k (gs a R) x = -2 * a * (x - R) k * gs a R x := by
  have := (((hasFDerivAt_id (𝕜 := ℝ) x).sub_const R).norm_sq.const_mul (-a)).exp
  --> this : HasFDerivAt (fun x => rexp (-a * ‖id x - R‖ ^ 2)) (rexp (-a * ‖id x - R‖ ^ 2) • -a • 2 • (innerSL ℝ) (id x - R) ∘SL ContinuousLinearMap.id ℝ Space) x
  unfold pd gs; erw [this.fderiv]; simp [EuclideanSpace.inner_single_right]; /-> ⊢ rexp (-(a * ‖x - R‖ ^ 2)) * (a * (2 * (x.ofLp k - R.ofLp k))) = 2 * a * (x.ofLp k - R.ofLp k) * rexp (-(a * ‖x - R‖ ^ 2)) -/ ring
lemma gs_nice {a} (h : 0 < a) (R) : Nice (gs a R) := by
  have key : ∀ x, exp ‖x - R‖ * gs a R x ≤ exp (1 / a + ‖R‖) * om x := fun x => by
    --> x : Space  ⊢ rexp ‖x - R‖ * gs a R x ≤ rexp (1 / a + ‖R‖) * om x
    simp only [gs, om, ← exp_add, exp_le_exp]
    --> ⊢ ‖x - R‖ + -a * ‖x - R‖ ^ 2 ≤ 1 / a + ‖R‖ + -‖x‖
    have : 0 ≤ (a * ‖x - R‖ - 1) ^ 2 / a := by positivity
    have e : (a * ‖x - R‖ - 1) ^ 2 / a = a * ‖x - R‖ ^ 2 - 2 * ‖x - R‖ + 1 / a := by field_simp; /-> ⊢ (a * ‖x - R‖ - 1) ^ 2 = a * ‖x - R‖ * (a * ‖x - R‖ - 2) + 1 -/ ring
    linarith [norm_sub_norm_le x R]
  refine ⟨(contDiff_const.mul ((contDiff_id.sub contDiff_const).norm_sq ℝ)).exp, ⟨by unfold gs; fun_prop, _, fun x => le_trans ?_ (key x)⟩, fun k => ?_⟩
  --> x : Space  ⊢ |gs a R x| ≤ rexp ‖x - R‖ * gs a R x
  · rw [abs_of_pos (gs_pos ..)]; /-> ⊢ gs a R x ≤ rexp ‖x - R‖ * gs a R x -/ exact le_mul_of_one_le_left (gs_pos ..).le (by simp)
  --> k : Fin 3  ⊢ Dec (pd k (gs a R))
  · rw [funext (pd_gs a R k)]; simp only [mul_assoc (-2 * a)]
    --> ⊢ Dec fun x => -2 * a * ((x - R).ofLp k * gs a R x)
    refine Dec.cm ⟨by unfold gs; fun_prop, _, fun x => le_trans ?_ (key x)⟩ _
    --> x : Space  ⊢ |(x - R).ofLp k * gs a R x| ≤ rexp ‖x - R‖ * gs a R x
    rw [abs_mul, abs_of_pos (gs_pos ..)]
    --> ⊢ |(x - R).ofLp k| * gs a R x ≤ rexp ‖x - R‖ * gs a R x
    refine mul_le_mul_of_nonneg_right ((PiLp.norm_apply_le (x - R) k).trans ?_) (gs_pos ..).le
    --> ⊢ ‖x - R‖ ≤ rexp ‖x - R‖
    linarith [add_one_le_exp ‖x - R‖]
def p32 (x : ℝ) : ℝ := x * √x
lemma p32_pos {x} (h : 0 < x) : 0 < p32 x := by unfold p32; positivity
lemma p32_mul {x} (h : 0 ≤ x) (y) : p32 x * p32 y = p32 (x * y) := by simp only [p32, sqrt_mul h]; ring
lemma gs_int {a} (h : 0 < a) (R) : ∫ x, gs a R x = p32 (π / a) := by
  unfold gs
  rw [integral_sub_right_eq_self (fun x : Space => exp (-a * ‖x‖ ^ 2)) R, GaussianFourier.integral_rexp_neg_mul_sq_norm h]
  rw [p32, sqrt_eq_rpow, ← rpow_one_add' (by positivity) (by norm_num)]; norm_num
lemma nsq (x y : Space) : ‖x - y‖ ^ 2 = (x 0 - y 0) ^ 2 + (x 1 - y 1) ^ 2 + (x 2 - y 2) ^ 2 := by
  simp [EuclideanSpace.norm_sq_eq, Fin.sum_univ_three]

structure Gs where
  a : ℝ
  R : Space
  h : 0 < a
def ga (g : Gs) : L := L.mk _ (gs_nice g.h g.R)
lemma ga_f (g x) : ga g x = gs g.a g.R x := rfl
def Gs.mul (g k : Gs) : Gs := ⟨g.a + k.a, !₂[(g.a * g.R 0 + k.a * k.R 0) / (g.a + k.a),
  (g.a * g.R 1 + k.a * k.R 1) / (g.a + k.a), (g.a * g.R 2 + k.a * k.R 2) / (g.a + k.a)], add_pos g.h k.h⟩
def Gs.K (g k : Gs) : ℝ := exp (-(g.a * k.a / (g.a + k.a)) * ‖g.R - k.R‖ ^ 2)
def Gs.W (g : Gs) : ℝ := p32 (π / g.a)
lemma Gs.W_pos (g : Gs) : 0 < g.W := p32_pos (div_pos pi_pos g.h)
lemma ga_mul (g k : Gs) : ga g * ga k = g.K k • ga (g.mul k) := by
  ext x; have := g.h; have := k.h
  --> x : Space;  this✝ : 0 < g.a;  this : 0 < k.a  ⊢ ↑(ga g * ga k) x = ↑(g.K k • ga (g.mul k)) x
  simp only [L.mul_f, L.smul_f, ga_f, gs, Gs.K, ← exp_add, nsq, Gs.mul]; congr 1
  simp; field_simp; ring
lemma ip_ga (g k : Gs) : ip (ga g) (ga k) = g.K k * p32 (π / (g.a + k.a)) := by
  simp only [ip_def, ← L.mul_f, ga_mul, L.smul_f, integral_const_mul]
  --> ⊢ g.K k * ∫ (a : Space), ↑(ga (g.mul k)) a = g.K k * p32 (π / (g.a + k.a))
  exact congrArg _ (gs_int (g.mul k).h _)

def hk (s d : ℝ) : ℝ := exp (-d / s) / p32 (π * s)
def hk' (s d : ℝ) : ℝ := hk s d * (d / s - 3 / 2) / s
lemma hk_pos {s} (h : 0 < s) (d) : 0 < hk s d := div_pos (exp_pos _) (p32_pos (by positivity))
lemma hk_anti {s d e} (h : 0 < s) (l : d ≤ e) : hk s e ≤ hk s d := by
  have := p32_pos (mul_pos pi_pos h); unfold hk; /-> this : 0 < p32 (π * s)  ⊢ rexp (-e / s) / p32 (π * s) ≤ rexp (-d / s) / p32 (π * s) -/ gcongr
lemma hk_deriv {s} (h : 0 < s) (d) : HasDerivAt (fun s => hk s d) (hk' s d) s := by
  have p : 0 < π * s := by positivity
  have a := (hasDerivAt_id' s).const_mul π
  --> a : HasDerivAt (fun y => π * y) (π * 1) s
  refine (((hasDerivAt_const s (-d)).fun_div (hasDerivAt_id' s) h.ne').exp.fun_div (a.fun_mul (a.sqrt p.ne')) (p32_pos p).ne').congr_deriv ?_
  --> ⊢ (rexp (-d / s) * ((0 * s - -d * 1) / s ^ 2) * (π * s * √(π * s)) - rexp (-d / s) * (π * 1 * √(π * s) + π * s * (π * 1 / (2 * √(π * s))))) / (π * s * √(π * s)) ^ 2 = hk' s d
  have q := sq_sqrt p.le; have := sqrt_pos.2 p
  --> q : √(π * s) ^ 2 = π * s;  this : 0 < √(π * s)
  simp only [hk', hk, p32]; generalize √(π * s) = r at *; generalize exp (-d / s) = e
  --> r : ℝ;  q : r ^ 2 = π * s;  this : 0 < r;  e : ℝ
  --> ⊢ (e * ((0 * s - -d * 1) / s ^ 2) * (π * s * r) - e * (π * 1 * r + π * s * (π * 1 / (2 * r)))) / (π * s * r) ^ 2 = e / (π * s * r) * (d / s - 3 / 2) / s
  field_simp; rw [q]; /-> ⊢ e * ((0 * s - -d) * (π * s) * 2 - s * (π * s * 2 + s * π)) = e * (π * s) * (d * 2 - s * 3) -/ ring
def NG (s : ℝ) (R : Space) : L := if h : 0 < s then (p32 (π * s))⁻¹ • ga ⟨1 / s, R, by positivity⟩ else 0
lemma NG_f {s} (h : 0 < s) (R x) : NG s R x = hk s (‖x - R‖ ^ 2) := by
  simp only [NG, h, dite_true, L.smul_f, ga_f, gs, hk]; /-> ⊢ (p32 (π * s))⁻¹ * rexp (-(1 / s) * ‖x - R‖ ^ 2) = rexp (-‖x - R‖ ^ 2 / s) / p32 (π * s) -/ ring_nf
lemma ga_NG (g : Gs) : ga g = g.W • NG (1 / g.a) g.R := by
  ext x; have := g.W_pos.ne'
  --> x : Space;  this : g.W ≠ 0  ⊢ ↑(ga g) x = ↑(g.W • NG (1 / g.a) g.R) x
  rw [L.smul_f, NG_f (one_div_pos.2 g.h), hk, mul_one_div, ← Gs.W, ga_f, gs]; /-> ⊢ rexp (-g.a * ‖x - g.R‖ ^ 2) = g.W * (rexp (-‖x - g.R‖ ^ 2 / (1 / g.a)) / g.W) -/ field_simp
def NA (s : ℝ) (R : Space) (f : Space → ℝ) : ℝ := ∫ x, hk s (‖x - R‖ ^ 2) * f x
lemma ip_NG {s} (h : 0 < s) (R) (f : L) : ip (NG s R) f = NA s R f := by simp [ip_def, NG_f h, NA]
lemma hk_dec {s} (h : 0 < s) (R : Space) : Dec fun x => hk s (‖x - R‖ ^ 2) := by
  simpa only [← NG_f h] using (NG s R).d
lemma hk_int {s} (h : 0 < s) (R : Space) : ∫ x, hk s (‖x - R‖ ^ 2) = 1 := by
  simp only [← NG_f h, NG, h, dite_true, L.smul_f, ga_f, integral_const_mul]
  rw [gs_int (by positivity)]; simp [(p32_pos (mul_pos pi_pos h)).ne']
lemma ip_NN {s t} (h : 0 < s) (k : 0 < t) (R Q) : ip (NG s R) (NG t Q) = hk (s + t) (‖R - Q‖ ^ 2) := by
  simp only [NG, h, k, dite_true, map_smul, LinearMap.smul_apply, ip_ga, Gs.K, smul_eq_mul, hk]
  --> ⊢ (p32 (π * t))⁻¹ * ((p32 (π * s))⁻¹ * (rexp (-(1 / s * (1 / t) / (1 / s + 1 / t)) * ‖R - Q‖ ^ 2) * p32 (π / (1 / s + 1 / t)))) = rexp (-‖R - Q‖ ^ 2 / (s + t)) / p32 (π * (s + t))
  have a := p32_pos (mul_pos pi_pos h); have b := p32_pos (mul_pos pi_pos k); have c := p32_pos (mul_pos pi_pos (add_pos h k))
  --> a : 0 < p32 (π * s);  b : 0 < p32 (π * t);  c : 0 < p32 (π * (s + t))
  have e : p32 (π / (1 / s + 1 / t)) = p32 (π * s) * p32 (π * t) / p32 (π * (s + t)) := by
    rw [eq_div_iff c.ne', p32_mul (by positivity), p32_mul (by positivity)]; congr 1; field_simp; /-> ⊢ s + t = t + s -/ ring
  rw [e, show -(1 / s * (1 / t) / (1 / s + 1 / t)) * ‖R - Q‖ ^ 2 = -‖R - Q‖ ^ 2 / (s + t) by field_simp; /-> ⊢ -(‖R - Q‖ ^ 2 * (s + t)) = -((t + s) * ‖R - Q‖ ^ 2) -/ ring]
  --> ⊢ (p32 (π * t))⁻¹ * ((p32 (π * s))⁻¹ * (rexp (-‖R - Q‖ ^ 2 / (s + t)) * (p32 (π * s) * p32 (π * t) / p32 (π * (s + t))))) = …
  field_simp
lemma NA_eq {s} (h : 0 < s) (R f) : NA s R f = ∫ y : Space, hk 1 (‖y‖ ^ 2) * f (R + √s • y) := by
  have r := sqrt_pos.2 h
  --> r : 0 < √s
  have := Measure.integral_comp_smul_of_nonneg (volume : Measure Space) (fun y => hk s (‖y‖ ^ 2) * f (R + y)) √s (hR := r.le)
  --> this : ∫ (x : Space), hk s (‖√s • x‖ ^ 2) * f (R + √s • x) = (√s ^ Module.finrank ℝ Space)⁻¹ • ∫ (x : Space), hk s (‖x‖ ^ 2) * f (R + x)
  rw [NA, ← integral_add_left_eq_self _ R]
  --> ⊢ ∫ (x : Space), hk s (‖R + x - R‖ ^ 2) * f (R + x) ∂volume = ∫ (y : Space), hk 1 (‖y‖ ^ 2) * f (R + √s • y)
  simp only [finrank_euclideanSpace, Fintype.card_fin, smul_eq_mul, add_sub_cancel_left] at this ⊢
  --> this : ∫ (x : Space), hk s (‖√s • x‖ ^ 2) * f (R + √s • x) = (√s ^ 3)⁻¹ * ∫ (x : Space), hk s (‖x‖ ^ 2) * f (R + x)
  --> ⊢ ∫ (x : Space), hk s (‖x‖ ^ 2) * f (R + x) ∂volume = ∫ (y : Space), hk 1 (‖y‖ ^ 2) * f (R + √s • y)
  rw [eq_inv_mul_iff_mul_eq₀ (by positivity)] at this
  --> this : √s ^ 3 * ∫ (x : Space), hk s (‖√s • x‖ ^ 2) * f (R + √s • x) = ∫ (x : Space), hk s (‖x‖ ^ 2) * f (R + x)
  rw [← this, ← integral_const_mul]; congr 1; ext y
  --> y : Space  ⊢ √s ^ 3 * (hk s (‖√s • y‖ ^ 2) * f (R + √s • y)) = hk 1 (‖y‖ ^ 2) * f (R + √s • y)
  simp only [hk, p32, norm_smul, mul_pow, norm_eq_abs, sq_abs, sq_sqrt h.le, sqrt_mul pi_pos.le, mul_one, pow_succ _ 2]
  --> ⊢ s * √s * (rexp (-(s * ‖y‖ ^ 2) / s) / (π * s * (√π * √s)) * f (R + √s • y)) = rexp (-‖y‖ ^ 2 / 1) / (π * √π) * f (R + √s • y)
  field_simp
lemma fderiv_pd (f : Space → ℝ) (x y : Space) : fderiv ℝ f x y = ∑ k, y k * pd k f x := by
  conv_lhs => rw [← (EuclideanSpace.basisFun (Fin 3) ℝ).sum_repr y]
  simp [pd]
lemma pd_NG {s} (h : 0 < s) (R k x) : pd k (NG s R) x = hk s (‖x - R‖ ^ 2) * (-2 / s * (x - R) k) := by
  rw [← NG_f h]; simp only [NG, h, dite_true]
  --> ⊢ pd k (↑((p32 (π * s))⁻¹ • ga { a := 1 / s, R := R, h := ⋯ })) x = ↑((p32 (π * s))⁻¹ • ga { a := 1 / s, R := R, h := ⋯ }) x * (-2 / s * (x - R).ofLp k)
  erw [pd_smul (gs_nice (one_div_pos.2 h) R)]
  --> ⊢ (fun x => (p32 (π * s))⁻¹ * pd k (gs (1 / s) R) x) x = …
  simp only [pd_gs, L.smul_f, ga_f]; /-> ⊢ (p32 (π * s))⁻¹ * (-2 * (1 / s) * (x - R).ofLp k * gs (1 / s) R x) = (p32 (π * s))⁻¹ * gs (1 / s) R x * (-2 / s * (x - R).ofLp k) -/ ring
lemma NA_deriv {s} (h : 0 < s) (R) (f : L) : HasDerivAt (fun s => NA s R f) (-TT (NG s R) f / 2) s := by
  choose C hC using fun k => (f.n.dk k).bd.2
  --> C : Fin 3 → ℝ;  hC : ∀ (k : Fin 3) (x : Space), |pd k (↑f) x| ≤ C k
  have d0 : Dec fun y : Space => hk 1 (‖y‖ ^ 2) := by simpa using hk_dec one_pos 0
  have d1 : ∀ k, Dec fun y : Space => hk 1 (‖y‖ ^ 2) * y k := fun k => by
    --> k : Fin 3  ⊢ Dec fun y => hk 1 (‖y‖ ^ 2) * y.ofLp k
    convert ((NG 1 0).n.dk k).cm (-1 / 2) using 2; simp [pd_NG one_pos]; /-> ⊢ hk 1 (‖x✝‖ ^ 2) * x✝.ofLp k = -(-1 / 2 * (hk 1 (‖x✝‖ ^ 2) * (2 * x✝.ofLp k))) -/ ring
  have := (hasDerivAt_integral_of_dominated_loc_of_deriv_le (μ := volume) (x₀ := √s) (s := Set.univ)
    (F := fun (r : ℝ) (y : Space) => hk 1 (‖y‖ ^ 2) * f (R + r • y))
    (F' := fun r y => ∑ k, hk 1 (‖y‖ ^ 2) * y k * pd k f (R + r • y))
    (bound := fun y => ∑ k, |hk 1 (‖y‖ ^ 2) * y k| * C k) univ_mem
    (.of_forall fun r => (d0.mulb (f.d.bd.comp (by fun_prop))).int.1) (d0.mulb (f.d.bd.comp (by fun_prop))).int
    (Dec.sum _ fun k => (d1 k).mulb ((f.n.dk k).bd.comp (by fun_prop))).int.1
    (.of_forall fun y r _ => (abs_sum_le_sum_abs _ _).trans (sum_le_sum fun k _ => by rw [abs_mul]; gcongr; /-> y : Space;  r : ℝ;  x✝¹ : r ∈ Set.univ;  k : Fin 3;  x✝ : k ∈ univ  ⊢ |pd k (↑f) (R + r • y)| ≤ C k -/ apply hC))
    (Dec.sum _ fun k => (d1 k).abs.mulb (.const _)).int
    (.of_forall fun y r _ => (((f.n.df _).hasFDerivAt.comp_hasDerivAt r (((hasDerivAt_id' r).smul_const y).const_add R)).const_mul _).congr_deriv (by
      --> y : Space;  r : ℝ;  x✝ : r ∈ Set.univ
      --> ⊢ hk 1 (‖y‖ ^ 2) * (fderiv ℝ (↑f) (R + r • y)) (1 • y) = ∑ k, hk 1 (‖y‖ ^ 2) * y.ofLp k * pd k (↑f) (R + r • y)
      simp only [fderiv_pd, one_smul, mul_sum, mul_assoc]))).2
  --> this : HasDerivAt (fun n => ∫ (a : Space), hk 1 (‖a‖ ^ 2) * ↑f (R + n • a)) (∫ (a : Space), ∑ k, hk 1 (‖a‖ ^ 2) * a.ofLp k * pd k (↑f) (R + √s • a)) √s
  refine ((this.comp s (hasDerivAt_sqrt h.ne')).congr_of_eventuallyEq ((lt_mem_nhds h).mono fun t ht => NA_eq ht R f)).congr_deriv ?_
  --> ⊢ (∫ (a : Space), ∑ k, hk 1 (‖a‖ ^ 2) * a.ofLp k * pd k (↑f) (R + √s • a)) * (1 / (2 * √s)) = -(TT (NG s R)) f / 2
  have e : TT (NG s R) f = NA s R (fun x => ∑ k, -2 / s * (x - R) k * pd k f x) / 2 := by
    simp only [TT_def, NA, pd_NG h, mul_sum, mul_assoc]
  rw [e, NA_eq h, ← integral_mul_const, ← integral_div, ← integral_neg, ← integral_div]; congr 1; ext y
  --> y : Space
  --> ⊢ (∑ k, hk 1 (‖y‖ ^ 2) * y.ofLp k * pd k (↑f) (R + √s • y)) * (1 / (2 * √s)) = -((hk 1 (‖y‖ ^ 2) * ∑ k, -2 / s * (R + √s • y - R).ofLp k * pd k (↑f) (R + √s • y)) / 2) / 2
  have r := sqrt_pos.2 h; have q := sq_sqrt h.le
  --> r : 0 < √s;  q : √s ^ 2 = s
  generalize √s = t at *; subst q
  --> t : ℝ;  this : HasDerivAt … (∫ (a : Space), ∑ k, hk 1 (‖a‖ ^ 2) * a.ofLp k * pd k (↑f) (R + t • a)) t
  --> r : 0 < t;  h : 0 < t ^ 2
  --> e : (TT (NG (t ^ 2) R)) f = (NA (t ^ 2) R fun x => ∑ k, -2 / t ^ 2 * (x - R).ofLp k * pd k (↑f) x) / 2
  --> ⊢ (∑ k, hk 1 (‖y‖ ^ 2) * y.ofLp k * pd k (↑f) (R + t • y)) * (1 / (2 * t)) = -((hk 1 (‖y‖ ^ 2) * ∑ k, -2 / t ^ 2 * (R + t • y - R).ofLp k * pd k (↑f) (R + t • y)) / 2) / 2
  simp [Fin.sum_univ_three]; field_simp; /-> ⊢ hk 1 (‖y‖ ^ 2) * (y.ofLp 0 * pd 0 (↑f) (R + t • y) + y.ofLp 1 * pd 1 (↑f) (R + t • y) + y.ofLp 2 * pd 2 (↑f) (R + t • y)) = -(hk 1 (‖y‖ ^ 2) * (-(y.ofLp 0 * pd 0 (↑f) (R + t • y)) + -(y.ofLp 1 * pd 1 (↑f) (R + t • y)) + -(y.ofLp 2 * pd 2 (↑f) (R + t • y)))) -/ ring
lemma TT_NN {s t} (h : 0 < s) (k : 0 < t) (R Q) : TT (NG s R) (NG t Q) = -2 * hk' (s + t) (‖R - Q‖ ^ 2) := by
  have := (NA_deriv h R (NG t Q)).unique (((hk_deriv (add_pos h k) (‖R - Q‖ ^ 2)).comp_add_const s t).congr_of_eventuallyEq
    ((lt_mem_nhds h).mono fun r hr => by simp only; /-> r : ℝ;  hr : 0 < r  ⊢ NA r R ↑(NG t Q) = hk (r + t) (‖R - Q‖ ^ 2) -/ rw [← ip_NG hr, ip_NN hr k]))
  --> this : -(TT (NG s R)) (NG t Q) / 2 = hk' (s + t) (‖R - Q‖ ^ 2)
  linarith
lemma TT_ga (g k : Gs) : TT (ga g) (ga k) = ip (ga g) (ga k) * (g.a * k.a / (g.a + k.a)) * (3 - 2 * (g.a * k.a / (g.a + k.a)) * ‖g.R - k.R‖ ^ 2) := by
  have a := g.h; have b := k.h
  --> a : 0 < g.a;  b : 0 < k.a
  simp only [ga_NG, map_smul, LinearMap.smul_apply, smul_eq_mul, TT_NN (one_div_pos.2 a) (one_div_pos.2 b), ip_NN (one_div_pos.2 a) (one_div_pos.2 b), hk']
  --> ⊢ k.W * (g.W * (-2 * (hk (1 / g.a + 1 / k.a) (‖g.R - k.R‖ ^ 2) * (‖g.R - k.R‖ ^ 2 / (1 / g.a + 1 / k.a) - 3 / 2) / (1 / g.a + 1 / k.a)))) = k.W * (g.W * hk (1 / g.a + 1 / k.a) (‖g.R - k.R‖ ^ 2)) * (g.a * k.a / (g.a + k.a)) * …
  generalize hk _ _ = e; field_simp; /-> e : ℝ  ⊢ -(k.W * g.W * e * (2 * ‖g.R - k.R‖ ^ 2 * g.a * k.a - (k.a + g.a) * 3) * (g.a + k.a) ^ 2) = k.W * g.W * e * (k.a + g.a) ^ 2 * (3 * (g.a + k.a) - 2 * ‖g.R - k.R‖ ^ 2 * g.a * k.a) -/ ring
lemma NA_le {s} (h : 0 < s) (R) {f} (hf : Dec f) : |NA s R f| ≤ hk s 0 * ∫ x, |f x| := by
  rw [← integral_const_mul]
  --> ⊢ |NA s R f| ≤ ∫ (a : Space), hk s 0 * |f a|
  refine norm_integral_le_of_norm_le (f := fun x => hk s (‖x - R‖ ^ 2) * f x) (hf.abs.cm _).int (.of_forall fun x => ?_)
  --> x : Space  ⊢ ‖hk s (‖x - R‖ ^ 2) * f x‖ ≤ hk s 0 * |f x|
  rw [norm_mul, norm_of_nonneg (hk_pos h _).le]
  --> ⊢ hk s (‖x - R‖ ^ 2) * ‖f x‖ ≤ hk s 0 * |f x|
  exact mul_le_mul_of_nonneg_right (hk_anti h (sq_nonneg _)) (abs_nonneg _)
lemma NA_lim (R) {f} (hf : Dec f) : Tendsto (fun s => NA s R f) atTop (𝓝 0) := by
  refine squeeze_zero_norm' ((eventually_gt_atTop 0).mono fun s h => NA_le h R hf) ?_
  --> ⊢ Tendsto (fun s => hk s 0 * ∫ (x : Space), |f x|) atTop (𝓝 0)
  have a := tendsto_id.const_mul_atTop pi_pos
  --> a : Tendsto (fun x => π * id x) atTop atTop
  simpa [hk, p32] using (a.atTop_mul_atTop₀ (tendsto_sqrt_atTop.comp a)).inv_tendsto_atTop.mul_const (∫ x, |f x|)

def cl (s d : ℝ) : ℝ := π * ∫ t in Set.Ioi s, hk t d
lemma hk_shift (s t d : ℝ) : ∫ r in Set.Ioi t, hk (s + r) d = cl (s + t) d / π := by
  rw [cl, mul_div_cancel_left₀ _ pi_pos.ne', ← integral_indicator measurableSet_Ioi, ← integral_indicator measurableSet_Ioi]
  --> ⊢ ∫ (x : ℝ), (Set.Ioi t).indicator (fun r => hk (s + r) d) x = ∫ (x : ℝ), (Set.Ioi (s + t)).indicator (fun t => hk t d) x
  rw [← integral_add_left_eq_self (Set.indicator (Set.Ioi (s + t)) _) s]; /-> ⊢ … = ∫ (x : ℝ), (Set.Ioi (s + t)).indicator (fun t => hk t d) (s + x) ∂volume -/ simp [Set.indicator]

abbrev HS := PiLp 2 fun _ : Fin 3 => Lp ℝ 2 (volume : Measure Space)
lemma emb_ex : ∃ e : L → HS, ∀ f g, inner ℝ (e f) (e g) = TT f g := by
  have m : ∀ (f : L) k, MemLp (pd k f) 2 volume := fun f k => (memLp_two_iff_integrable_sq (f.n.dk k).int.1).2 (f.n.dk k).sq.int
  refine ⟨fun f => √(1 / 2) • WithLp.toLp 2 fun k => (m f k).toLp, fun f g => ?_⟩
  --> f g : L
  --> ⊢ inner ℝ ((fun f => √(1 / 2) • WithLp.toLp 2 fun k => MemLp.toLp (pd k ↑f) ⋯) f) ((fun f => √(1 / 2) • WithLp.toLp 2 fun k => MemLp.toLp (pd k ↑f) ⋯) g) = (TT f) g
  rw [real_inner_smul_left, real_inner_smul_right, ← mul_assoc, mul_self_sqrt (by norm_num), TT_def, PiLp.inner_apply,
    integral_finsetSum _ fun k _ => ((f.n.dk k).mul (g.n.dk k)).int, one_div_mul_eq_div]
  --> ⊢ (∑ i, inner ℝ ((WithLp.toLp 2 fun k => MemLp.toLp (pd k ↑f) ⋯).ofLp i) ((WithLp.toLp 2 fun k => MemLp.toLp (pd k ↑g) ⋯).ofLp i)) / 2 = (∑ i, ∫ (a : Space), pd i (↑f) a * pd i (↑g) a) / 2
  congr 2; ext k; rw [L2.inner_def]
  --> k : Fin 3
  --> ⊢ ∫ (a : Space), inner ℝ (↑↑(… k) a) (↑↑(… k) a) = ∫ (a : Space), pd k (↑f) a * pd k (↑g) a
  refine integral_congr_ae ?_
  --> ⊢ (fun a => …) =ᵐ[volume] fun a => pd k (↑f) a * pd k (↑g) a
  filter_upwards [(m f k).coeFn_toLp, (m g k).coeFn_toLp] with x a b
  --> x : Space;  a : ↑↑(MemLp.toLp (pd k ↑f) ⋯) x = pd k (↑f) x
  --> b : ↑↑(MemLp.toLp (pd k ↑g) ⋯) x = pd k (↑g) x
  --> ⊢ inner ℝ (↑↑(MemLp.toLp (pd k ↑f) ⋯) x) (↑↑(MemLp.toLp (pd k ↑g) ⋯) x) = pd k (↑f) x * pd k (↑g) x
  simp [a, b, mul_comm]
lemma PV_ex {H : Type} [NormedAddCommGroup H] [InnerProductSpace ℝ H] [CompleteSpace H] (e : L → H) (he : ∀ f g, inner ℝ (e f) (e g) = TT f g) :
    ∃ P : ℝ → Space → H, (∀ s, 0 < s → ∀ R f, inner ℝ (P s R) (e f) = ip (NG s R) f) ∧
    ∀ s t, 0 < s → 0 < t → ∀ R Q, inner ℝ (P s R) (P t Q) = cl (s + t) (‖R - Q‖ ^ 2) / (2 * π) := by
  have I : ∀ s, 0 < s → ∀ R, IntegrableOn (fun t => e (NG t R)) (Set.Ioi s) := fun s h R => by
    --> s : ℝ;  h : 0 < s;  R : Space  ⊢ IntegrableOn (fun t => e (NG t R)) (Set.Ioi s) volume
    refine (integrableOn_Ioi_rpow_of_lt (a := -5 / 4) (by norm_num) h).mono' (ContinuousOn.aestronglyMeasurable (fun t ht => ?_) measurableSet_Ioi)
      (ae_restrict_of_forall_mem measurableSet_Ioi fun t ht => ?_) <;> have k : 0 < t := h.trans ht
    --> t : ℝ;  ht : t ∈ Set.Ioi s;  k : 0 < t  ⊢ ContinuousWithinAt (fun t => e (NG t R)) (Set.Ioi s) t
    · refine ContinuousAt.continuousWithinAt (tendsto_iff_norm_sub_tendsto_zero.2 ?_)
      --> ⊢ Tendsto (fun e_1 => ‖e (NG e_1 R) - (fun t => e (NG t R)) t‖) (𝓝 t) (𝓝 0)
      have c : ContinuousAt (fun r => hk' r 0) (t + t) := by
        have := (hk_deriv (add_pos k k) 0).continuousAt; have := (add_pos k k).ne'
        --> this✝ : ContinuousAt (fun s => hk s 0) (t + t);  this : t + t ≠ 0
        unfold hk'; /-> ⊢ ContinuousAt (fun r => hk r 0 * (0 / r - 3 / 2) / r) (t + t) -/ fun_prop (disch := assumption)
      have c1 : ContinuousAt (fun r => hk' (r + r) 0) t := c.comp (f := fun r => r + r) (by fun_prop)
      have c2 : ContinuousAt (fun r => hk' (r + t) 0) t := c.comp (f := fun r => r + t) (by fun_prop)
      have := ((((c2.tendsto.const_mul 2).sub c1).sub_const (hk' (t + t) 0)).const_mul 2).sqrt
      --> this : Tendsto (fun x => √(2 * (2 * hk' (x + t) 0 - hk' (x + x) 0 - hk' (t + t) 0))) (𝓝 t) (𝓝 √(2 * (2 * hk' (t + t) 0 - (fun r => hk' (r + r) 0) t - hk' (t + t) 0)))
      simp only [two_mul (hk' (t + t) 0), add_sub_cancel_left, sub_self, mul_zero, sqrt_zero] at this
      --> this : Tendsto (fun x => √(2 * (2 * hk' (x + t) 0 - hk' (x + x) 0 - hk' (t + t) 0))) (𝓝 t) (𝓝 0)
      refine this.congr' ((lt_mem_nhds k).mono fun r hr => ?_)
      --> r : ℝ;  hr : 0 < r  ⊢ √(2 * (2 * hk' (r + t) 0 - hk' (r + r) 0 - hk' (t + t) 0)) = … r
      simp only [norm_eq_sqrt_real_inner (F := H), real_inner_sub_sub_self, he, TT_NN hr hr, TT_NN hr k, TT_NN k k]
      --> ⊢ … = √(-2 * hk' (r + r) (‖R - R‖ ^ 2) - 2 * (-2 * hk' (r + t) (‖R - R‖ ^ 2)) + -2 * hk' (t + t) (‖R - R‖ ^ 2))
      congr 1; simp; /-> ⊢ 2 * … = -(2 * hk' (r + r) 0) + 2 * (2 * hk' (r + t) 0) + -(2 * hk' (t + t) 0) -/ ring
    --> t : ℝ;  ht : t ∈ Set.Ioi s;  k : 0 < t  ⊢ ‖e (NG t R)‖ ≤ t ^ (-5 / 4)
    · refine abs_le_of_sq_le_sq' ?_ (by positivity) |>.2
      --> ⊢ ‖e (NG t R)‖ ^ 2 ≤ (t ^ (-5 / 4)) ^ 2
      have : (t ^ (-5 / 4 : ℝ)) ^ 2 = 1 / (t ^ 2 * √t) := by
        rw [sqrt_eq_rpow, ← rpow_natCast, ← rpow_natCast, ← rpow_mul k.le, ← rpow_add k, one_div (t ^ _), ← rpow_neg k.le]; /-> ⊢ t ^ (-5 / 4 * ↑2) = t ^ (-(↑2 + 1 / 2)) -/ norm_num
      rw [this, ← real_inner_self_eq_norm_sq, he, TT_NN k k]
      --> ⊢ -2 * hk' (t + t) (‖R - R‖ ^ 2) ≤ 1 / (t ^ 2 * √t)
      have : -2 * hk' (t + t) (‖R - R‖ ^ 2) = 1 / ((4 / 3 * π * t ^ 2) * √(π * (t + t))) := by
        simp only [hk', hk, p32]; generalize √(π * (t + t)) = r; simp; field_simp; /-> r : ℝ  ⊢ 4 / r = (1 + 1) ^ 2 / r -/ ring
      rw [this]; /-> ⊢ 1 / (4 / 3 * π * t ^ 2 * √(π * (t + t))) ≤ 1 / (t ^ 2 * √t) -/ gcongr 1 / (?_ * √?_) <;> nlinarith [pi_gt_three, sq_nonneg t]
  have A : ∀ s, 0 < s → ∀ R f, inner ℝ ((1 / 2 : ℝ) • ∫ t in Set.Ioi s, e (NG t R)) (e f) = ip (NG s R) f := fun s h R f => by
    --> s : ℝ;  h : 0 < s;  R : Space;  f : L
    --> ⊢ inner ℝ ((1 / 2) • ∫ (t : ℝ) in Set.Ioi s, e (NG t R)) (e f) = (ip (NG s R)) f
    have i := (I s h R).inner_const (𝕜 := ℝ) (e f)
    --> i : Integrable (fun x => inner ℝ (e (NG x R)) (e f)) (volume.restrict (Set.Ioi s))
    rw [real_inner_smul_left, real_inner_comm, ← integral_inner (I s h R), ip_NG h]
    --> ⊢ 1 / 2 * ∫ (x : ℝ) in Set.Ioi s, inner ℝ (e f) (e (NG x R)) ∂volume = NA s R ↑f
    simp only [he, TT_comm f] at i ⊢
    --> i : Integrable (fun x => (TT (NG x R)) f) (volume.restrict (Set.Ioi s))
    --> ⊢ 1 / 2 * ∫ (x : ℝ) in Set.Ioi s, (TT (NG x R)) f ∂volume = NA s R ↑f
    have := integral_Ioi_of_hasDerivAt_of_tendsto' (fun t ht => NA_deriv (h.trans_le ht) R f) (i.neg.div_const 2) (NA_lim R f.d)
    --> this : ∫ (x : ℝ) in Set.Ioi s, -(TT (NG x R)) f / 2 = 0 - NA s R ↑f
    rw [integral_div, integral_neg] at this; /-> this : (-∫ (a : ℝ) in Set.Ioi s, (TT (NG a R)) f) / 2 = 0 - NA s R ↑f -/ linarith
  refine ⟨_, A, fun s t h k R Q => ?_⟩
  --> s t : ℝ;  h : 0 < s;  k : 0 < t;  R Q : Space
  --> ⊢ inner ℝ ((1 / 2) • ∫ (t : ℝ) in Set.Ioi s, e (NG t R)) ((1 / 2) • ∫ (t : ℝ) in Set.Ioi t, e (NG t Q)) = cl (s + t) (‖R - Q‖ ^ 2) / (2 * π)
  rw [real_inner_smul_right, ← integral_inner (I t k Q), setIntegral_congr_fun measurableSet_Ioi (g := fun r => hk (s + r) (‖R - Q‖ ^ 2))
    fun r hr => (A s h R _).trans (ip_NN h (k.trans hr) R Q), hk_shift]; /-> ⊢ 1 / 2 * (cl (s + t) (‖R - Q‖ ^ 2) / π) = cl (s + t) (‖R - Q‖ ^ 2) / (2 * π) -/ ring
def emb : L → HS := emb_ex.choose
lemma emb_in (f g) : inner ℝ (emb f) (emb g) = TT f g := emb_ex.choose_spec f g
def PV : ℝ → Space → HS := (PV_ex emb emb_in).choose
lemma PV_emb {s} (h : 0 < s) (R f) : inner ℝ (PV s R) (emb f) = ip (NG s R) f := (PV_ex emb emb_in).choose_spec.1 s h R f
lemma PV_PV {s t} (h : 0 < s) (k : 0 < t) (R Q) : inner ℝ (PV s R) (PV t Q) = cl (s + t) (‖R - Q‖ ^ 2) / (2 * π) := (PV_ex emb emb_in).choose_spec.2 s t h k R Q
lemma TT_nn (f : L) : 0 ≤ TT f f := emb_in f f ▸ real_inner_self_nonneg
def pv (g : Gs) : HS := g.W • PV (1 / g.a) g.R
def Du (r : L) (h : HS) : Prop := ∀ f, inner ℝ h (emb f) = ip r f
lemma Du.ga (g : Gs) : Du (ga g) (pv g) := fun f => by
  --> ⊢ inner ℝ (pv g) (emb f) = (ip (LB.ga g)) f
  rw [pv, real_inner_smul_left, PV_emb (one_div_pos.2 g.h), ga_NG]; /-> ⊢ g.W * (ip (NG (1 / g.a) g.R)) f = (ip (g.W • NG (1 / g.a) g.R)) f -/ simp
lemma Du.lin {r : ℕ → L} {h : ℕ → HS} (d : ∀ i, Du (r i) (h i)) (s : Finset ℕ) (c : ℕ → ℝ) : Du (∑ i ∈ s, c i • r i) (∑ i ∈ s, c i • h i) := fun f => by
  --> ⊢ inner ℝ (∑ i ∈ s, c i • h i) (emb f) = (ip (∑ i ∈ s, c i • r i)) f
  simp only [sum_inner, real_inner_smul_left, map_sum, map_smul, LinearMap.sum_apply, LinearMap.smul_apply, smul_eq_mul, d _ f]
lemma Du.smul {r h} (d : Du r h) (c : ℝ) : Du (c • r) (c • h) := fun f => by rw [real_inner_smul_left, d f]; /-> ⊢ c * (ip r) f = (ip (c • r)) f -/ simp
lemma Du.add {r h r' h'} (d : Du r h) (e : Du r' h') : Du (r + r') (h + h') := fun f => by rw [inner_add_left, d f, e f]; /-> ⊢ (ip r) f + (ip r') f = (ip (r + r')) f -/ simp
lemma Du.sub {r h r' h'} (d : Du r h) (e : Du r' h') : Du (r - r') (h - h') := fun f => by rw [inner_sub_left, d f, e f]; /-> ⊢ (ip r) f - (ip r') f = (ip (r - r')) f -/ simp
lemma Du.cs {r h} (d : Du r h) (f : L) : ip r f ^ 2 ≤ inner ℝ h h * TT f f := by
  rw [← d f, ← emb_in, pow_two]; /-> ⊢ inner ℝ h (emb f) * inner ℝ h (emb f) ≤ inner ℝ h h * inner ℝ (emb f) (emb f) -/ exact real_inner_mul_inner_self_le _ _
lemma Du.le {r h} (d : Du r h) (f : L) : 2 * ip r f ≤ inner ℝ h h + TT f f := by
  have := real_inner_self_nonneg (x := h - emb f)
  --> this : 0 ≤ inner ℝ (h - emb f) (h - emb f)
  rw [real_inner_sub_sub_self, d f, emb_in] at this; /-> this : 0 ≤ inner ℝ h h - 2 * (ip r) f + (TT f) f -/ linarith
lemma pv_pv (g k : Gs) : inner ℝ (pv g) (pv k) = g.W * k.W * cl (1 / g.a + 1 / k.a) (‖g.R - k.R‖ ^ 2) / (2 * π) := by
  rw [pv, pv, real_inner_smul_left, real_inner_smul_right, PV_PV (one_div_pos.2 g.h) (one_div_pos.2 k.h)]; /-> ⊢ g.W * (k.W * (… / (2 * π))) = g.W * k.W * cl (1 / g.a + 1 / k.a) (‖g.R - k.R‖ ^ 2) / (2 * π) -/ ring
end LB
end
end

section
open MeasureTheory Real Finset Filter Topology
noncomputable section
namespace LB

lemma cl_aux {s} (h : 0 < s) (d : ℝ) : IntegrableOn (fun t => hk t d) (Set.Ioi s) ∧
    cl s d = 2 / √π * ∫ t in (0:ℝ)..(√s)⁻¹, exp (-d * t ^ 2) := by
  have c : Continuous fun t : ℝ => exp (-d * t ^ 2) := by fun_prop
  have D := fun x => (c.integral_hasStrictDerivAt 0 x).hasDerivAt
  --> D : ∀ (x : ℝ), HasDerivAt (fun u => ∫ (x : ℝ) in 0..u, rexp (-d * x ^ 2)) (rexp (-d * x ^ 2)) x
  have a : ∀ r ∈ Set.Ici s, HasDerivAt (fun r => -2 / (π * √π) * ∫ t in (0:ℝ)..(√r)⁻¹, exp (-d * t ^ 2)) (hk r d) r := fun r hr => by
    --> r : ℝ;  hr : r ∈ Set.Ici s
    --> ⊢ HasDerivAt (fun r => -2 / (π * √π) * ∫ (t : ℝ) in 0..(√r)⁻¹, rexp (-d * t ^ 2)) (hk r d) r
    have k : 0 < r := h.trans_le hr
    refine (((D _).comp r ((hasDerivAt_sqrt k.ne').fun_inv (sqrt_pos.2 k).ne')).const_mul _).congr_deriv ?_
    --> ⊢ -2 / (π * √π) * (rexp (-d * (√r)⁻¹ ^ 2) * (-(1 / (2 * √r)) / √r ^ 2)) = hk r d
    simp only [hk, p32, inv_pow, sq_sqrt k.le, sqrt_mul pi_pos.le]; /-> ⊢ -2 / (π * √π) * (rexp (-d * r⁻¹) * (-(1 / (2 * √r)) / r)) = rexp (-d / r) / (π * r * (√π * √r)) -/ field_simp
  have b := (((D 0).continuousAt.tendsto).comp tendsto_sqrt_atTop.inv_tendsto_atTop).const_mul (-2 / (π * √π))
  --> b : Tendsto (fun x => -2 / (π * √π) * ((fun u => ∫ (x : ℝ) in 0..u, rexp (-d * x ^ 2)) ∘ (fun x => √x)⁻¹) x) atTop (𝓝 (-2 / (π * √π) * ∫ (x : ℝ) in 0..0, rexp (-d * x ^ 2)))
  have p : ∀ r ∈ Set.Ioi s, 0 ≤ hk r d := fun r hr => (hk_pos (h.trans hr) d).le
  refine ⟨integrableOn_Ioi_deriv_of_nonneg' a p b, ?_⟩
  --> ⊢ cl s d = 2 / √π * ∫ (t : ℝ) in 0..(√s)⁻¹, rexp (-d * t ^ 2)
  rw [cl, integral_Ioi_of_hasDerivAt_of_nonneg' a p b, intervalIntegral.integral_same]
  --> ⊢ π * (-2 / (π * √π) * 0 - -2 / (π * √π) * …) = 2 / √π * ∫ (t : ℝ) in 0..(√s)⁻¹, rexp (-d * t ^ 2)
  generalize (∫ t in (0:ℝ)..(√s)⁻¹, exp (-d * t ^ 2)) = z; field_simp; /-> z : ℝ  ⊢ -0 - -z = z -/ ring
lemma cl_boys {s} (h : 0 < s) (d : ℝ) : cl s d = 2 / √(π * s) * ∫ t in (0:ℝ)..1, t ^ (2 * 0) * exp (-(d / s) * t ^ 2) := by
  have := intervalIntegral.mul_integral_comp_mul_left (a := 0) (b := 1) (f := fun t => exp (-d * t ^ 2)) (c := (√s)⁻¹)
  --> this : (√s)⁻¹ * ∫ (x : ℝ) in 0..1, rexp (-d * ((√s)⁻¹ * x) ^ 2) = ∫ (x : ℝ) in (√s)⁻¹ * 0..(√s)⁻¹ * 1, rexp (-d * x ^ 2)
  simp only [mul_zero, mul_one, mul_pow, inv_pow, sq_sqrt h.le] at this
  --> this : (√s)⁻¹ * ∫ (x : ℝ) in 0..1, rexp (-d * (s⁻¹ * x ^ 2)) = ∫ (x : ℝ) in 0..(√s)⁻¹, rexp (-d * x ^ 2)
  rw [(cl_aux h d).2, ← this, sqrt_mul pi_pos.le, ← mul_assoc]; congr 1; ring; congr 1; ext t; /-> t : ℝ  ⊢ rexp (-d * (s⁻¹ * t ^ 2)) = t ^ (2 * 0) * rexp (-(d / s) * t ^ 2) -/ ring_nf
lemma cl_erf {s d} (h : 0 < s) (k : 0 < d) : cl s d = (2 / √π * ∫ t in (0:ℝ)..√(d / s), exp (-t ^ 2)) / √d := by
  have := intervalIntegral.mul_integral_comp_mul_left (a := 0) (b := (√s)⁻¹) (f := fun t => exp (-t ^ 2)) (c := √d)
  --> this : √d * ∫ (x : ℝ) in 0..(√s)⁻¹, rexp (-(√d * x) ^ 2) = ∫ (x : ℝ) in √d * 0..√d * (√s)⁻¹, rexp (-x ^ 2)
  simp only [mul_zero, mul_pow, sq_sqrt k.le, ← neg_mul] at this
  --> this : √d * ∫ (x : ℝ) in 0..(√s)⁻¹, rexp (-d * x ^ 2) = ∫ (x : ℝ) in 0..√d * (√s)⁻¹, rexp (-x ^ 2)
  rw [(cl_aux h d).2, sqrt_div k.le, div_eq_mul_inv √d, ← this, eq_div_iff (sqrt_pos.2 k).ne']; /-> ⊢ (2 / √π * ∫ (t : ℝ) in 0..(√s)⁻¹, rexp (-d * t ^ 2)) * √d = 2 / √π * (√d * ∫ (x : ℝ) in 0..(√s)⁻¹, rexp (-d * x ^ 2)) -/ ring
lemma cl_zero (d : ℝ) : cl 0 d = 1 / √d := by
  have := integral_comp_rpow_Ioi (fun t => exp (-d * t ^ 2)) (p := -(1 / 2)) (by norm_num)
  --> this : ∫ (x : ℝ) in Set.Ioi 0, (|(-(1 / 2))| * x ^ (-(1 / 2) - 1)) • rexp (-d * (x ^ (-(1 / 2))) ^ 2) = ∫ (y : ℝ) in Set.Ioi 0, rexp (-d * y ^ 2)
  rw [integral_gaussian_Ioi, setIntegral_congr_fun measurableSet_Ioi (g := fun t => √π / 2 * (π * hk t d)), integral_const_mul, integral_const_mul, ← cl, sqrt_div pi_pos.le] at this
  --> this : √π / 2 * cl 0 d = √π / √d / 2
  · exact mul_left_cancel₀ (by positivity : √π / 2 ≠ 0) (this.trans (by ring))
  --> this : ∫ (x : ℝ) in Set.Ioi 0, (|(-(1 / 2))| * x ^ (-(1 / 2) - 1)) • rexp (-d * (x ^ (-(1 / 2))) ^ 2) = √(π / d) / 2
  --> ⊢ Set.EqOn (fun x => (|(-(1 / 2))| * x ^ (-(1 / 2) - 1)) • rexp (-d * (x ^ (-(1 / 2))) ^ 2)) (fun t => √π / 2 * (π * hk t d)) (Set.Ioi 0)
  · intro t (k : 0 < t)
    --> t : ℝ;  k : 0 < t  ⊢ … t = (fun t => √π / 2 * (π * hk t d)) t
    simp only [rpow_sub k, rpow_neg k.le, ← sqrt_eq_rpow, hk, p32, inv_pow, sq_sqrt k.le, sqrt_mul pi_pos.le]
    --> ⊢ (|(-(1 / 2))| * ((√t)⁻¹ / t ^ 1)) • rexp (-d * t⁻¹) = √π / 2 * (π * (rexp (-d / t) / (π * t * (√π * √t))))
    norm_num; /-> ⊢ 1 / 2 * ((√t)⁻¹ / t) * rexp (-(d * t⁻¹)) = √π / 2 * (π * (rexp (-d / t) / (π * t * (√π * √t)))) -/ field_simp
lemma hk_io {s d} (h : 0 ≤ s) (k : 0 < d) : IntegrableOn (fun t => hk t d) (Set.Ioi s) := by
  refine IntegrableOn.mono_set (Integrable.of_integral_ne_zero fun e => ?_) (Set.Ioi_subset_Ioi h)
  --> e : ∫ (a : ℝ) in Set.Ioi 0, hk a d = 0  ⊢ False
  have := cl_zero d; rw [cl, e] at this
  --> this : π * 0 = 1 / √d
  have p : 0 < 1 / √d := by positivity
  linarith
lemma cl_sub {s t d} (l : s ≤ t) (i : IntegrableOn (fun t => hk t d) (Set.Ioi s)) : cl s d - cl t d = π * ∫ r in Set.Ioc s t, hk r d := by
  rw [cl, cl, ← Set.Ioc_union_Ioi_eq_Ioi l, setIntegral_union Set.Ioc_disjoint_Ioi_same measurableSet_Ioi
    (i.mono_set Set.Ioc_subset_Ioi_self) (i.mono_set (Set.Ioi_subset_Ioi l))]; /-> ⊢ π * ((∫ (x : ℝ) in Set.Ioc s t, hk x d) + ∫ (x : ℝ) in Set.Ioi t, hk x d) - π * ∫ (t : ℝ) in Set.Ioi t, hk t d = … -/ ring
lemma cl_le {s d} (h : 0 ≤ s) (k : 0 < d) : cl s d ≤ cl 0 d := by
  rw [← sub_nonneg, cl_sub h (hk_io le_rfl k)]
  --> ⊢ 0 ≤ π * ∫ (r : ℝ) in Set.Ioc 0 s, hk r d
  exact mul_nonneg pi_pos.le (setIntegral_nonneg measurableSet_Ioc fun r hr => (hk_pos hr.1 d).le)
lemma sh_cmp {s t d e a b : ℝ} (h : 0 < s) (l : s ≤ t) (k : ∀ r, 1 / t ≤ r → r ≤ 1 / s → a - d * r ≤ b - e * r) :
    exp a * (cl s d - cl t d) ≤ exp b * (cl s e - cl t e) := by
  rw [cl_sub l (cl_aux h d).1, cl_sub l (cl_aux h e).1, mul_left_comm, mul_left_comm (exp b), ← integral_const_mul (exp a), ← integral_const_mul (exp b)]
  --> ⊢ π * ∫ (a_1 : ℝ) in Set.Ioc s t, rexp a * hk a_1 d ≤ π * ∫ (a : ℝ) in Set.Ioc s t, rexp b * hk a e
  refine mul_le_mul_of_nonneg_left (setIntegral_mono_on (((cl_aux h d).1.mono_set Set.Ioc_subset_Ioi_self).const_mul _)
    (((cl_aux h e).1.mono_set Set.Ioc_subset_Ioi_self).const_mul _) measurableSet_Ioc fun r hr => ?_) pi_pos.le
  --> r : ℝ;  hr : r ∈ Set.Ioc s t  ⊢ rexp a * hk r d ≤ rexp b * hk r e
  have p := h.trans hr.1; have := p32_pos (mul_pos pi_pos p)
  --> p : 0 < r;  this : 0 < p32 (π * r)
  simp only [hk, ← mul_div_assoc, ← exp_add]; gcongr exp ?_ / _
  --> ⊢ a + -d / r ≤ b + -e / r
  linear_combination k (1 / r) (one_div_le_one_div_of_le p hr.2) (one_div_le_one_div_of_le h hr.1.le)
lemma sh_anti {s t d e : ℝ} (h : 0 < s) (l : s ≤ t) (k : d ≤ e) : cl s e - cl t e ≤ cl s d - cl t d := by
  simpa using sh_cmp (a := 0) (b := 0) (d := e) (e := d) h l fun r a _ => by nlinarith [one_div_pos.2 (h.trans_le l)]
lemma sh_nn {s t d : ℝ} (h : 0 < s) (l : s ≤ t) : cl t d ≤ cl s d := by
  rw [← sub_nonneg, cl_sub l (cl_aux h d).1]
  --> ⊢ 0 ≤ π * ∫ (r : ℝ) in Set.Ioc s t, hk r d
  exact mul_nonneg pi_pos.le (setIntegral_nonneg measurableSet_Ioc fun r hr => (hk_pos (h.trans hr.1) d).le)

lemma NA_dom {f : Space → ℝ} (hf : Dec f) : ∃ B, IntegrableOn B (Set.Ioi 0) ∧ ∀ t R, 0 < t → |NA t R f| ≤ B t := by
  obtain ⟨C, hC⟩ := hf.bd.2
  --> C : ℝ;  hC : ∀ (x : Space), |f x| ≤ C
  refine ⟨fun t => if t ≤ 1 then C else hk t 0 * ∫ x, |f x|, ?_, fun t R h => ?_⟩
  --> ⊢ IntegrableOn (fun t => if t ≤ 1 then C else hk t 0 * ∫ (x : Space), |f x|) (Set.Ioi 0) volume
  · rw [← Set.Ioc_union_Ioi_eq_Ioi zero_le_one]
    --> ⊢ IntegrableOn (fun t => if t ≤ 1 then C else hk t 0 * ∫ (x : Space), |f x|) (Set.Ioc 0 1 ∪ Set.Ioi 1) volume
    exact ((continuous_const (y := C)).integrableOn_Ioc.congr_fun (fun t h => (if_pos h.2).symm) measurableSet_Ioc).union
      (IntegrableOn.congr_fun ((cl_aux one_pos 0).1.mul_const _) (fun t h => (if_neg (not_le.2 h)).symm) measurableSet_Ioi)
  --> t : ℝ;  R : Space;  h : 0 < t
  --> ⊢ |NA t R f| ≤ (fun t => if t ≤ 1 then C else hk t 0 * ∫ (x : Space), |f x|) t
  · dsimp only; split_ifs
    --> h✝ : t ≤ 1  ⊢ |NA t R f| ≤ C
    · refine (norm_integral_le_of_norm_le (f := fun x => hk t (‖x - R‖ ^ 2) * f x) ((hk_dec h R).int.mul_const C) (.of_forall fun x => ?_)).trans ?_
      --> x : Space  ⊢ ‖hk t (‖x - R‖ ^ 2) * f x‖ ≤ hk t (‖x - R‖ ^ 2) * C
      · rw [norm_mul, norm_of_nonneg (hk_pos h _).le]; /-> ⊢ hk t (‖x - R‖ ^ 2) * ‖f x‖ ≤ hk t (‖x - R‖ ^ 2) * C -/ exact mul_le_mul_of_nonneg_left (hC x) (hk_pos h _).le
      --> ⊢ ∫ (x : Space), hk t (‖x - R‖ ^ 2) * C ≤ C
      · rw [integral_mul_const, hk_int h, one_mul]
    --> h✝ : ¬t ≤ 1  ⊢ |NA t R f| ≤ hk t 0 * ∫ (x : Space), |f x|
    · exact NA_le h R hf
lemma cl_fub {f : Space → ℝ} (hf : Dec f) {s} (h : 0 ≤ s) (R : Space) : Integrable (fun x => cl s (‖x - R‖ ^ 2) * f x) ∧
    IntegrableOn (fun t => NA t R f) (Set.Ioi s) ∧ ∫ x, cl s (‖x - R‖ ^ 2) * f x = π * ∫ t in Set.Ioi s, NA t R f := by
  have m : Measurable fun p : ℝ × Space => hk p.1 (‖p.2 - R‖ ^ 2) * f p.2 := by have := hf.1; unfold hk p32; /-> this : Measurable f  ⊢ Measurable fun p => rexp (-‖p.2 - R‖ ^ 2 / p.1) / (π * p.1 * √(π * p.1)) * f p.2 -/ fun_prop
  have i : Integrable (fun p : ℝ × Space => hk p.1 (‖p.2 - R‖ ^ 2) * f p.2) ((volume.restrict (Set.Ioi s)).prod volume) := by
    obtain ⟨B, iB, hB⟩ := NA_dom hf.abs
    --> B : ℝ → ℝ;  iB : IntegrableOn B (Set.Ioi 0) volume
    --> hB : ∀ (t : ℝ) (R : Space), 0 < t → |NA t R fun x => |f x|| ≤ B t
    refine (integrable_prod_iff m.aestronglyMeasurable).2 ⟨ae_restrict_of_forall_mem measurableSet_Ioi fun t ht => ((hk_dec (h.trans_lt ht) R).mul hf).int,
      (iB.mono_set (Set.Ioi_subset_Ioi h)).mono' m.aestronglyMeasurable.norm.integral_prod_right' (ae_restrict_of_forall_mem measurableSet_Ioi fun t ht => ?_)⟩
    --> t : ℝ;  ht : t ∈ Set.Ioi s
    --> ⊢ ‖∫ (y : Space), ‖hk (t, y).1 (‖(t, y).2 - R‖ ^ 2) * f (t, y).2‖ ∂volume‖ ≤ B t
    simpa [NA, abs_of_pos (hk_pos (h.trans_lt ht) _)] using hB t R (h.trans_lt ht)
  simp only [cl, mul_assoc, ← integral_mul_const]
  --> ⊢ Integrable (fun x => π * ∫ (a : ℝ) in Set.Ioi s, hk a (‖x - R‖ ^ 2) * f x) volume ∧ … ∧ ∫ (x : Space), π * ∫ (a : ℝ) in Set.Ioi s, hk a (‖x - R‖ ^ 2) * f x = …
  exact ⟨i.integral_prod_right.const_mul _, i.integral_prod_left, by rw [integral_const_mul, ← integral_integral_swap i]; /-> ⊢ π * ∫ (x : ℝ) in Set.Ioi s, ∫ (y : Space), hk x (‖y - R‖ ^ 2) * f y = π * ∫ (t : ℝ) in Set.Ioi s, NA t R f -/ rfl⟩
lemma cl_inv (x : Space) : cl 0 (‖x‖ ^ 2) = 1 / ‖x‖ := by simp [cl_zero]
lemma cou_bd {f : Space → ℝ} (hf : Dec f) : ∃ C, ∀ R, |∫ x, 1 / ‖x - R‖ * f x| ≤ C := by
  obtain ⟨B, iB, hB⟩ := NA_dom hf
  --> B : ℝ → ℝ;  iB : IntegrableOn B (Set.Ioi 0) volume
  --> hB : ∀ (t : ℝ) (R : Space), 0 < t → |NA t R f| ≤ B t
  refine ⟨π * ∫ t in Set.Ioi 0, B t, fun R => ?_⟩
  --> R : Space  ⊢ |∫ (x : Space), 1 / ‖x - R‖ * f x| ≤ π * ∫ (t : ℝ) in Set.Ioi 0, B t
  simp only [← cl_inv, (cl_fub hf le_rfl R).2.2, abs_mul, abs_of_pos pi_pos]; gcongr
  --> ⊢ |∫ (t : ℝ) in Set.Ioi 0, NA t R f| ≤ ∫ (t : ℝ) in Set.Ioi 0, B t
  exact norm_integral_le_of_norm_le (f := fun t => NA t R f) iB (ae_restrict_of_forall_mem measurableSet_Ioi fun t ht => hB t R ht)
lemma cl_ga (g : Gs) {s} (h : 0 ≤ s) (R : Space) : ∫ x, cl s (‖x - R‖ ^ 2) * ga g x = g.W * cl (1 / g.a + s) (‖R - g.R‖ ^ 2) := by
  rw [(cl_fub (ga g).d h R).2.2, setIntegral_congr_fun measurableSet_Ioi (g := fun t => g.W * hk (1 / g.a + t) (‖R - g.R‖ ^ 2)), integral_const_mul, hk_shift]
  --> ⊢ π * (g.W * (cl (1 / g.a + s) (‖R - g.R‖ ^ 2) / π)) = g.W * cl (1 / g.a + s) (‖R - g.R‖ ^ 2)
  · field_simp
  --> ⊢ Set.EqOn (fun t => NA t R ↑(ga g)) (fun t => g.W * hk (1 / g.a + t) (‖R - g.R‖ ^ 2)) (Set.Ioi s)
  · intro t ht; have k := h.trans_lt ht
    --> t : ℝ;  ht : t ∈ Set.Ioi s;  k : 0 < t
    --> ⊢ (fun t => NA t R ↑(ga g)) t = (fun t => g.W * hk (1 / g.a + t) (‖R - g.R‖ ^ 2)) t
    simp only; rw [← ip_NG k, ga_NG, map_smul, ip_NN k (one_div_pos.2 g.h), add_comm]; /-> ⊢ g.W • hk (1 / g.a + t) (‖R - g.R‖ ^ 2) = g.W * hk (1 / g.a + t) (‖R - g.R‖ ^ 2) -/ rfl

section
open ProbabilityTheory
variable {α β : Type} [MeasurableSpace α] [MeasurableSpace β] {μ : Measure α} {ν : Measure β} [IsProbabilityMeasure μ] [IsProbabilityMeasure ν]
def PI (μ : Measure α) (f e : α → ℝ) : Prop := ∫ x, f x ^ 2 ∂μ ≤ (∫ x, f x ∂μ) ^ 2 + ∫ x, e x ∂μ
lemma Bd.marg {f : α × β → ℝ} (hf : Bd f) : Bd fun x => ∫ y, f (x, y) ∂ν := by
  obtain ⟨m, C, h⟩ := hf
  exact ⟨m.stronglyMeasurable.integral_prod_right'.measurable, C, fun x => by
    simpa using norm_integral_le_of_norm_le_const (μ := ν) (f := fun y => f (x, y)) (.of_forall fun y => h (x, y))⟩
lemma PI.prod {f e k : α × β → ℝ} (hf : Bd f) (he : Bd e) (hk : Bd k) (a : ∀ y, PI μ (fun x => f (x, y)) fun x => e (x, y))
    (b : ∀ x, PI ν (fun y => f (x, y)) fun y => k (x, y)) : PI (μ.prod ν) f fun p => e p + k p := …  -- left out, as it's proved elsewhere
lemma PI.one {v : NNReal} (hv : v ≠ 0) {f g : ℝ → ℝ} (d : ∀ x, HasDerivAt f (g x) x) (cg : Continuous g) (hf : Bd f) (hg : Bd g) :
    PI (gaussianReal 0 v) f fun x => v * g x ^ 2 := by
  have vp : (0:ℝ) < v := by positivity
  have c2 : Continuous fun x => g x ^ 2 := by fun_prop
  set A := fun x => ∫ t in (0:ℝ)..x, g t ^ 2
  have dA : ∀ x, HasDerivAt A (g x ^ 2) x := fun x => (c2.integral_hasStrictDerivAt 0 x).hasDerivAt
  have cA : Continuous A := continuous_iff_continuousAt.2 fun x => (dA x).continuousAt
  have key : ∀ x, (f x - f 0) ^ 2 ≤ A x * x := fun x => by
    --> x : ℝ  ⊢ (f x - f 0) ^ 2 ≤ A x * x
    rcases eq_or_ne x 0 with rfl | x0; /-> ⊢ (f 0 - f 0) ^ 2 ≤ A 0 * 0 -/ simp
    --> x0 : x ≠ 0
    obtain ⟨t, ht⟩ : ∃ t, f x = f 0 + t * x := ⟨(f x - f 0) / x, by field_simp; /-> ⊢ f x = f 0 + (f x - f 0) -/ ring⟩
    have m := monotone_of_hasDerivAt_nonneg (fun y => ((dA y).fun_sub ((d y).const_mul (2 * t))).fun_add ((hasDerivAt_id' y).const_mul (t ^ 2)))
      fun y => by simp only [Pi.zero_apply]; /-> y : ℝ  ⊢ 0 ≤ g y ^ 2 - 2 * t * g y + t ^ 2 * 1 -/ nlinarith [sq_nonneg (g y - t)]
    --> m : Monotone fun i => A i - 2 * t * f i + t ^ 2 * i
    have A0 : A 0 = 0 := by simp [A]
    rcases le_total x 0 with l | l <;> have := m l <;> simp only [A0, ht] at this ⊢ <;> nlinarith
  obtain ⟨C, hC⟩ := hg.sq.2
  --> C : ℝ;  hC : ∀ (x : ℝ), |(fun x => g x ^ 2) x| ≤ C
  have bA : ∀ x, |A x| ≤ C * |x| := fun x => by
    --> x : ℝ  ⊢ |A x| ≤ C * |x|
    simpa using intervalIntegral.norm_integral_le_of_norm_le_const (a := 0) (b := x) (f := fun t => g t ^ 2) fun t _ => hC t
  set b : ℝ := 1 / (2 * v) with hb
  have bp : 0 < b := by positivity
  have i1 : Integrable fun x => A x * exp (-b * x ^ 2) := ((integrable_mul_exp_neg_mul_sq bp).norm.const_mul C).mono' (by fun_prop)
    (.of_forall fun x => by simp only [norm_mul, ← mul_assoc]; gcongr ?_ * _; /-> x : ℝ  ⊢ ‖A x‖ ≤ C * ‖x‖ -/ exact bA x)
  have i2 : Integrable fun x => exp (-b * x ^ 2) * (A x * x) := ((integrable_rpow_mul_exp_neg_mul_sq bp (s := 2) (by norm_num)).const_mul C).mono' (by fun_prop)
    (.of_forall fun x => by
      --> x : ℝ  ⊢ ‖rexp (-b * x ^ 2) * (A x * x)‖ ≤ C * (x ^ 2 * rexp (-b * x ^ 2))
      simp only [norm_mul, norm_eq_abs, abs_exp, rpow_two]
      --> ⊢ rexp (-b * x ^ 2) * (|A x| * |x|) ≤ C * (x ^ 2 * rexp (-b * x ^ 2))
      calc _ ≤ exp (-b * x ^ 2) * (C * |x| * |x|) := by gcongr; /-> ⊢ |A x| ≤ C * |x| -/ exact bA x
        _ = _ := by rw [mul_assoc C, abs_mul_abs_self]; /-> ⊢ rexp (-b * x ^ 2) * (C * (x * x)) = C * (x ^ 2 * rexp (-b * x ^ 2)) -/ ring)
  have ib := integral_mul_deriv_eq_deriv_mul_of_integrable (u := A) (v := fun x => exp (-b * x ^ 2)) (u' := fun x => g x ^ 2) (v' := fun x => -(2 * b) * x * exp (-b * x ^ 2))
    (fun x _ => dA x) (fun x _ => (((hasDerivAt_pow 2 x).const_mul (-b)).exp).congr_deriv (by simp; /-> x : ℝ;  x✝ : x ∈ tsupport A  ⊢ rexp (-(b * x ^ 2)) * (b * (2 * x)) = 2 * b * x * rexp (-(b * x ^ 2)) -/ ring))
    (by convert i2.const_mul (-(2 * b)) using 1; ext x; simp; /-> x : ℝ  ⊢ A x * (2 * b * x * rexp (-(b * x ^ 2))) = 2 * b * (rexp (-(b * x ^ 2)) * (A x * x)) -/ ring)
    ((integrable_exp_neg_mul_sq bp).bdd_mul c2.aestronglyMeasurable (.of_forall hC)) i1
  --> ib : ∫ (x : ℝ), A x * (-(2 * b) * x * rexp (-b * x ^ 2)) = -∫ (x : ℝ), g x ^ 2 * rexp (-b * x ^ 2)
  have e : ∀ F : ℝ → ℝ, ∫ x, F x ∂gaussianReal 0 v = (√(2 * π * v))⁻¹ * ∫ x, exp (-b * x ^ 2) * F x := fun F => by
    --> F : ℝ → ℝ
    --> ⊢ ∫ (x : ℝ), F x ∂gaussianReal 0 v = (√(2 * π * ↑v))⁻¹ * ∫ (x : ℝ), rexp (-b * x ^ 2) * F x
    rw [integral_gaussianReal_eq_integral_smul hv, ← integral_const_mul]; congr 1; ext x
    --> x : ℝ  ⊢ gaussianPDFReal 0 v x • F x = (√(2 * π * ↑v))⁻¹ * (rexp (-b * x ^ 2) * F x)
    simp only [gaussianPDFReal, smul_eq_mul, mul_assoc, hb]; congr 3; /-> ⊢ -(x - 0) ^ 2 / (2 * ↑v) = -(1 / (2 * ↑v)) * x ^ 2 -/ ring
  have r : ∫ x, (f x - f 0) ^ 2 ∂gaussianReal 0 v ≤ ∫ x, v * g x ^ 2 ∂gaussianReal 0 v := by
    rw [e, e]; gcongr _ * ?_
    --> ⊢ ∫ (x : ℝ), rexp (-b * x ^ 2) * (f x - f 0) ^ 2 ≤ ∫ (x : ℝ), rexp (-b * x ^ 2) * (↑v * g x ^ 2)
    refine (integral_mono_of_nonneg (.of_forall fun x => by positivity) i2 (.of_forall fun x => mul_le_mul_of_nonneg_left (key x) (exp_pos _).le)).trans (le_of_eq ?_)
    --> ⊢ ∫ (a : ℝ), rexp (-b * a ^ 2) * (A a * a) = ∫ (x : ℝ), rexp (-b * x ^ 2) * (↑v * g x ^ 2)
    have := congrArg (fun z => -(v:ℝ) * z) ib
    --> this : -↑v * ∫ (x : ℝ), A x * (-(2 * b) * x * rexp (-b * x ^ 2)) = -↑v * -∫ (x : ℝ), g x ^ 2 * rexp (-b * x ^ 2)
    simp only [neg_mul_neg] at this; simp only [← integral_const_mul] at this
    --> this : ∫ (a : ℝ), -↑v * (A a * (-(2 * b) * a * rexp (-b * a ^ 2))) = ∫ (a : ℝ), ↑v * (g a ^ 2 * rexp (-b * a ^ 2))
    refine Eq.trans ?_ (this.trans ?_) <;> congr 1 <;> ext x
    --> x : ℝ  ⊢ rexp (-b * x ^ 2) * (A x * x) = -↑v * (A x * (-(2 * b) * x * rexp (-b * x ^ 2)))
    · generalize exp _ = z; rw [hb]; /-> z : ℝ  ⊢ z * (A x * x) = -↑v * (A x * (-(2 * (1 / (2 * ↑v))) * x * z)) -/ field_simp
    --> x : ℝ  ⊢ ↑v * (g x ^ 2 * rexp (-b * x ^ 2)) = rexp (-b * x ^ 2) * (↑v * g x ^ 2)
    · ring
  simp only [sub_sq] at r
  --> r : ∫ (x : ℝ), f x ^ 2 - 2 * f x * f 0 + f 0 ^ 2 ∂gaussianReal 0 v ≤ ∫ (x : ℝ), ↑v * g x ^ 2 ∂gaussianReal 0 v
  rw [integral_add (hf.sq.sub (((Bd.const 2).mul hf).mul (.const _))).int (integrable_const _), integral_sub hf.sq.int (((Bd.const 2).mul hf).mul (.const _)).int,
    integral_mul_const, integral_const_mul, integral_const, probReal_univ, one_smul] at r
  --> r : ∫ (a : ℝ), f a ^ 2 ∂gaussianReal 0 v - (2 * ∫ (a : ℝ), f a ∂gaussianReal 0 v) * f 0 + f 0 ^ 2 ≤ …
  unfold PI; /-> ⊢ ∫ (x : ℝ), f x ^ 2 ∂gaussianReal 0 v ≤ (∫ (x : ℝ), f x ∂gaussianReal 0 v) ^ 2 + ∫ (x : ℝ), (fun x => ↑v * g x ^ 2) x ∂gaussianReal 0 v -/ nlinarith [sq_nonneg (f 0 - ∫ x, f x ∂gaussianReal 0 v)]
def e3 (p : ℝ × ℝ × ℝ) : Space := !₂[p.1, p.2.1, p.2.2]
lemma e3_int (F : Space → ℝ) : ∫ p, F (e3 p) = ∫ x, F x := …  -- left out, as it's much like another proof
lemma poincare {s} (h : 0 < s) (R : Space) (w : L) : NA s R (fun x => w x * w x) ≤ NA s R w ^ 2 + s / 2 * NA s R fun x => ∑ k, pd k w x * pd k w x := by
  obtain ⟨v, hs⟩ : ∃ v : NNReal, (v:ℝ) = s / 2 := ⟨⟨s / 2, by positivity⟩, rfl⟩
  have hv : v ≠ 0 := by rintro rfl; simp at hs; /-> hs : 0 = s / 2  ⊢ False -/ linarith
  set G := gaussianReal 0 v with hG
  have c : Continuous fun p => R + e3 p := by unfold e3; /-> ⊢ Continuous fun p => R + !₂[p.1, p.2.1, p.2.2] -/ fun_prop
  have e : ∀ F, NA s R F = ∫ p, F (R + e3 p) ∂G.prod (G.prod G) := fun F => by
    --> F : Space → ℝ  ⊢ NA s R F = ∫ (p : ℝ × ℝ × ℝ), F (R + e3 p) ∂G.prod (G.prod G)
    have m := measurable_gaussianPDF 0 v
    --> m : Measurable (gaussianPDF 0 v)
    rw [hG, gaussianReal_of_var_ne_zero _ hv, prod_withDensity m m, prod_withDensity m (by fun_prop),
      integral_withDensity_eq_integral_toReal_smul (by fun_prop) (.of_forall fun p => by unfold gaussianPDF; finiteness), NA, ← integral_add_left_eq_self _ R, ← e3_int]
    --> ⊢ ∫ (p : ℝ × ℝ × ℝ), hk s (‖R + e3 p - R‖ ^ 2) * F (R + e3 p) = ∫ (x : ℝ × ℝ × ℝ), (gaussianPDF 0 v x.1 * (gaussianPDF 0 v x.2.1 * gaussianPDF 0 v x.2.2)).toReal • F (R + e3 x) ∂ℙ.prod (ℙ.prod ℙ)
    congr 1; ext p; congr 1
    --> p : ℝ × ℝ × ℝ
    --> ⊢ hk s (‖R + e3 p - R‖ ^ 2) = (gaussianPDF 0 v p.1 * (gaussianPDF 0 v p.2.1 * gaussianPDF 0 v p.2.2)).toReal
    have p0 : 0 < π * s := by positivity
    simp only [ENNReal.toReal_mul, toReal_gaussianPDF, gaussianPDFReal, hk, nsq, hs, show 2 * π * (s / 2) = π * s by ring, p32]
    --> ⊢ rexp (-(((R + e3 p).ofLp 0 - R.ofLp 0) ^ 2 + ((R + e3 p).ofLp 1 - R.ofLp 1) ^ 2 + ((R + e3 p).ofLp 2 - R.ofLp 2) ^ 2) / s) / (π * s * √(π * s)) = (√(π * s))⁻¹ * rexp (-(p.1 - 0) ^ 2 / (2 * (s / 2))) * ((√(π * s))⁻¹ * rexp (-(p.2.1 - 0) ^ 2 / (2 * (s / 2))) * ((√(π * s))⁻¹ * rexp (-(p.2.2 - 0) ^ 2 / (2 * (s / 2)))))
    have q := mul_self_sqrt p0.le; generalize √(π * s) = r at *
    --> r : ℝ;  q : r * r = π * s  ⊢ … / (π * s * r) = r⁻¹ * … * (r⁻¹ * … * (r⁻¹ * …))
    rw [← q, show 2 * (s / 2) = s by ring]; simp [e3, add_div, exp_add]; /-> ⊢ rexp (-p.2.2 ^ 2 / s) * (rexp (-p.2.1 ^ 2 / s) * rexp (-p.1 ^ 2 / s)) / (r * r * r) = r⁻¹ * rexp (-p.1 ^ 2 / s) * (r⁻¹ * rexp (-p.2.1 ^ 2 / s) * (r⁻¹ * rexp (-p.2.2 ^ 2 / s))) -/ ring
  have bw := w.d.bd.comp c.measurable
  --> bw : Bd fun x => ↑w (R + e3 x)
  have bk := fun k => (Bd.const v).mul ((w.n.dk k).bd.comp c.measurable).sq
  --> bk : ∀ (k : Fin 3), Bd fun x => ↑v * pd k (↑w) (R + e3 x) ^ 2
  have one : ∀ k (l : ℝ → Space), (∀ t, l t = l 0 + t • EuclideanSpace.single k 1) → PI G (fun t => w (l t)) fun t => v * pd k w (l t) ^ 2 := fun k l hl => by
    --> k : Fin 3;  l : ℝ → Space;  hl : ∀ (t : ℝ), l t = l 0 + t • EuclideanSpace.single k 1
    --> ⊢ PI G (fun t => ↑w (l t)) fun t => ↑v * pd k (↑w) (l t) ^ 2
    generalize l 0 = a at hl; obtain rfl := funext hl
    --> a : Space
    --> hl : ∀ (t : ℝ), (fun x => a + x • EuclideanSpace.single k 1) t = a + t • EuclideanSpace.single k 1
    --> ⊢ PI G (fun t => ↑w ((fun x => a + x • EuclideanSpace.single k 1) t)) fun t => ↑v * pd k (↑w) ((fun x => a + x • EuclideanSpace.single k 1) t) ^ 2
    exact PI.one hv (fun t => ((w.n.df _).hasFDerivAt.comp_hasDerivAt t (((hasDerivAt_id' t).smul_const _).const_add a)).congr_deriv (by simp [pd]))
      (((w.n.cd.continuous_fderiv (by simp)).comp (by fun_prop)).clm_apply continuous_const) (w.d.bd.comp (by fun_prop)) ((w.n.dk k).bd.comp (by fun_prop))
  have := PI.prod (μ := G) (ν := G.prod G) bw (bk 0) ((bk 1).add (bk 2))
    (fun y => one 0 _ fun t => by ext i; /-> y : ℝ × ℝ;  t : ℝ;  i : Fin 3  ⊢ (R + e3 (t, y)).ofLp i = (R + e3 (0, y) + t • EuclideanSpace.single 0 1).ofLp i -/ fin_cases i <;> simp [e3])
    fun x => PI.prod (bw.comp (measurable_prodMk_left (x := x))) ((bk 1).comp (measurable_prodMk_left (x := x))) ((bk 2).comp (measurable_prodMk_left (x := x)))
      (fun y => one 1 _ fun t => by ext i; fin_cases i <;> simp [e3]) (fun y => one 2 _ fun t => by ext i; /-> x y t : ℝ;  i : Fin 3  ⊢ (R + e3 (x, y, t)).ofLp i = (R + e3 (x, y, 0) + t • EuclideanSpace.single 2 1).ofLp i -/ fin_cases i <;> simp [e3])
  --> this : PI (G.prod (G.prod G)) (fun x => ↑w (R + e3 x)) fun p => ↑v * pd 0 (↑w) (R + e3 p) ^ 2 + (↑v * pd 1 (↑w) (R + e3 p) ^ 2 + ↑v * pd 2 (↑w) (R + e3 p) ^ 2)
  simpa only [PI, e, ← integral_const_mul, Fin.sum_univ_three, mul_add, hs, pow_two, add_assoc] using this
end

lemma NA_sq {s} (h : 0 < s) (R : Space) (w : L) : π * NA s R (fun x => w x * w x) ≤ s ^ (-(1 / 2) : ℝ) * (6 / 5 * TT w w) := by
  have a := poincare h R w
  --> a : (NA s R fun x => ↑w x * ↑w x) ≤ NA s R ↑w ^ 2 + s / 2 * NA s R fun x => ∑ k, pd k (↑w) x * pd k (↑w) x
  have b := (le_abs_self _).trans (NA_le h R (tdec w w))
  --> b : (NA s R fun x => ∑ k, pd k (↑w) x * pd k (↑w) x) ≤ hk s 0 * ∫ (x : Space), |∑ k, pd k (↑w) x * pd k (↑w) x|
  have c := Du.cs (PV_emb h R) w
  --> c : (ip (NG s R)) w ^ 2 ≤ inner ℝ (PV s R) (PV s R) * (TT w) w
  rw [ip_NG h, PV_PV h h] at c
  --> c : NA s R ↑w ^ 2 ≤ cl (s + s) (‖R - R‖ ^ 2) / (2 * π) * (TT w) w
  simp only [fun x => abs_of_nonneg (sum_nonneg (s := univ) fun k _ => mul_self_nonneg (pd k w x))] at b
  --> b : (NA s R fun x => ∑ k, pd k (↑w) x * pd k (↑w) x) ≤ hk s 0 * ∫ (x : Space), ∑ i, pd i (↑w) x * pd i (↑w) x
  rw [show ∫ x, ∑ k, pd k w x * pd k w x = 2 * TT w w by rw [TT_def]; ring] at b
  --> b : (NA s R fun x => ∑ k, pd k (↑w) x * pd k (↑w) x) ≤ hk s 0 * (2 * (TT w) w)
  have t := TT_nn w
  --> t : 0 ≤ (TT w) w
  have d : cl (s + s) (‖R - R‖ ^ 2) ≤ 2 / √(π * s) := (sh_nn h (by linarith)).trans (by simp [cl_boys h])
  have p : 5 / 3 ≤ √π := le_sqrt_of_sq_le (by linarith [pi_gt_three])
  grw [a, b, c, d]
  --> ⊢ π * (2 / √(π * s) / (2 * π) * (TT w) w + s / 2 * (hk s 0 * (2 * (TT w) w))) ≤ s ^ (-(1 / 2)) * (6 / 5 * (TT w) w)
  rw [rpow_neg h.le, ← sqrt_eq_rpow]; simp only [hk, p32, sqrt_mul pi_pos.le, neg_zero, zero_div, exp_zero]
  --> ⊢ π * (2 / (√π * √s) / (2 * π) * (TT w) w + s / 2 * (1 / (π * s * (√π * √s)) * (2 * (TT w) w))) ≤ (√s)⁻¹ * (6 / 5 * (TT w) w)
  field_simp; /-> ⊢ (TT w) w * (1 + 1) * 5 ≤ √π * (TT w) w * 6 -/ nlinarith
lemma nuc_tail {s} (h : 0 < s) (R : Space) (w : L) :
    ∫ x, cl 0 (‖x - R‖ ^ 2) * (w x * w x) ≤ (∫ x, cl s (‖x - R‖ ^ 2) * (w x * w x)) + 12 / 5 * √s * TT w w := by
  obtain ⟨-, i, e⟩ := cl_fub (w.d.mul w.d) le_rfl R
  --> i : IntegrableOn (fun t => NA t R fun x => ↑w x * ↑w x) (Set.Ioi 0) volume
  --> e : ∫ (x : Space), cl 0 (‖x - R‖ ^ 2) * (↑w x * ↑w x) = π * ∫ (t : ℝ) in Set.Ioi 0, NA t R fun x => ↑w x * ↑w x
  obtain ⟨-, j, f⟩ := cl_fub (w.d.mul w.d) h.le R
  --> j : IntegrableOn (fun t => NA t R fun x => ↑w x * ↑w x) (Set.Ioi s) volume
  --> f : ∫ (x : Space), cl s (‖x - R‖ ^ 2) * (↑w x * ↑w x) = π * ∫ (t : ℝ) in Set.Ioi s, NA t R fun x => ↑w x * ↑w x
  have k := i.mono_set (Set.Ioc_subset_Ioi_self : Set.Ioc 0 s ⊆ _)
  --> k : IntegrableOn (fun t => NA t R fun x => ↑w x * ↑w x) (Set.Ioc 0 s) volume
  rw [e, f, ← Set.Ioc_union_Ioi_eq_Ioi h.le, setIntegral_union Set.Ioc_disjoint_Ioi_same measurableSet_Ioi k j]
  --> ⊢ π * ((∫ (x : ℝ) in Set.Ioc 0 s, NA x R fun x => ↑w x * ↑w x) + ∫ (x : ℝ) in Set.Ioi s, NA x R fun x => ↑w x * ↑w x) ≤ (π * ∫ (t : ℝ) in Set.Ioi s, NA t R fun x => ↑w x * ↑w x) + 12 / 5 * √s * (TT w) w
  have := setIntegral_mono_on (k.const_mul π) ((intervalIntegral.intervalIntegrable_rpow' (a := 0) (b := s) (r := -(1 / 2)) (by norm_num)).1.mul_const (6 / 5 * TT w w))
    measurableSet_Ioc fun t ht => NA_sq ht.1 R w
  --> this : (∫ (x : ℝ) in Set.Ioc 0 s, π * NA x R fun x => ↑w x * ↑w x) ≤ ∫ (x : ℝ) in Set.Ioc 0 s, x ^ (-(1 / 2)) * (6 / 5 * (TT w) w)
  rw [integral_const_mul, integral_mul_const, ← intervalIntegral.integral_of_le (f := fun t => t ^ _) h.le, integral_rpow (by norm_num)] at this
  --> this : (π * ∫ (a : ℝ) in Set.Ioc 0 s, NA a R fun x => ↑w x * ↑w x) ≤ (s ^ (-(1 / 2) + 1) - 0 ^ (-(1 / 2) + 1)) / (-(1 / 2) + 1) * (6 / 5 * (TT w) w)
  rw [sqrt_eq_rpow]; norm_num at this ⊢; /-> this : (π * ∫ (a : ℝ) in Set.Ioc 0 s, NA a R fun x => ↑w x * ↑w x) ≤ s ^ (1 / 2) / (1 / 2) * (6 / 5 * (TT w) w)  ⊢ … ≤ (π * ∫ (x : ℝ) in Set.Ioi s, NA x R fun x => ↑w x * ↑w x) + 12 / 5 * s ^ (1 / 2) * (TT w) w -/ linarith
end LB
end
end

section
open MeasureTheory Real Finset Filter Topology Function
noncomputable section
namespace LB

section
variable {α : Type} [MeasureSpace α] {F G : α → ℝ} {r s : ℝ}
def HI (F : α → ℝ) (r : ℝ) : Prop := Integrable F ∧ ∫ x, F x = r
lemma HI.add (a : HI F r) (b : HI G s) : HI (fun x => F x + G x) (r + s) := ⟨a.1.add b.1, by rw [integral_add a.1 b.1, a.2, b.2]⟩
lemma HI.sub (a : HI F r) (b : HI G s) : HI (fun x => F x - G x) (r - s) := ⟨a.1.sub b.1, by rw [integral_sub a.1 b.1, a.2, b.2]⟩
lemma HI.cm (a : HI F r) (c : ℝ) : HI (fun x => c * F x) (c * r) := ⟨a.1.const_mul c, by rw [integral_const_mul, a.2]⟩
lemma HI.zero : HI (fun _ : α => (0:ℝ)) 0 := ⟨integrable_zero _ _ _, by simp⟩
lemma HI.sum {ι} (t : Finset ι) {F : ι → α → ℝ} {r : ι → ℝ} (a : ∀ i ∈ t, HI (F i) (r i)) : HI (fun x => ∑ i ∈ t, F i x) (∑ i ∈ t, r i) :=
  ⟨integrable_finsetSum _ fun i h => (a i h).1, (integral_finsetSum _ fun i h => (a i h).1).trans (sum_congr rfl fun i h => (a i h).2)⟩
lemma HI.le (a : HI F r) (b : HI G s) (h : ∀ x, F x ≤ G x) : r ≤ s := a.2 ▸ b.2 ▸ integral_mono a.1 b.1 h
lemma HI.cg (a : HI F r) (h : ∀ x, F x = G x) (e : r = s := by rfl) : HI G s := funext h ▸ e ▸ a
lemma HI.eq (a : HI F r) (b : HI G s) (h : ∀ x, F x = G x) : r = s := (a.cg h).2.symm.trans b.2
lemma Dec.hi [Wt α] (a : Dec F) : HI F (∫ x, F x) := ⟨a.int, rfl⟩
end
def rho (x : Space) : ℝ := hk 1 (‖x - 0‖ ^ 2)
lemma rho_nn (x) : 0 ≤ rho x := (hk_pos one_pos _).le
lemma rho_hi : HI rho 1 := ⟨(hk_dec one_pos 0).int, hk_int one_pos 0⟩
lemma ins_hi (i : Fin 42) (F : Cfg → ℝ) (r) : HI F r ↔ HI (fun p : Space × (Fin 41 → Space) => F (i.insertNth p.1 p.2)) r := by
  have m := (volume_preserving_piFinSuccAbove (fun _ : Fin 42 => Space) i).symm
  --> m : MeasurePreserving (⇑(MeasurableEquiv.piFinSuccAbove (fun x => Space) i).symm) volume volume
  unfold HI; rw [← m.integral_comp' F, ← m.integrable_comp_emb (MeasurableEquiv.measurableEmbedding _)]; /-> ⊢ Integrable (F ∘ ⇑(MeasurableEquiv.piFinSuccAbove (fun x => Space) i).symm) volume ∧ ∫ (x : Space × (Fin 41 → Space)), F ((MeasurableEquiv.piFinSuccAbove (fun x => Space) i).symm x) ∂volume = r ↔ Integrable (fun p => F (i.insertNth p.1 p.2)) volume ∧ ∫ (x : Space × (Fin 41 → Space)), (fun p => F (i.insertNth p.1 p.2)) x = r -/ rfl
lemma HI.sl {F : Cfg → ℝ} {r} (a : HI F r) (i : Fin 42) : HI (fun x : Cfg => rho (x i) * ∫ y, F (update x i y)) r := by
  rw [ins_hi i] at a ⊢
  --> a : HI (fun p => F (i.insertNth p.1 p.2)) r
  --> ⊢ HI (fun p => rho (i.insertNth p.1 p.2 i) * ∫ (y : Space), F (update (i.insertNth p.1 p.2) i y)) r
  simp only [Fin.insertNth_apply_same, Fin.update_insertNth]
  --> ⊢ HI (fun p => rho p.1 * ∫ (y : Space), F (i.insertNth y p.2)) r
  refine ⟨rho_hi.1.mul_prod a.1.integral_prod_right, ?_⟩
  --> ⊢ ∫ (x : Space × (Fin 41 → Space)), (fun p => rho p.1 * ∫ (y : Space), F (i.insertNth y p.2)) x = r
  rw [← a.2]; refine (integral_prod_mul rho fun z => ∫ y, F (i.insertNth y z)).trans ?_
  --> ⊢ (∫ (x : Space), rho x ∂volume) * ∫ (y : Fin 41 → Space), ∫ (y_1 : Space), F (i.insertNth y_1 y) ∂volume = ∫ (x : Space × (Fin 41 → Space)), (fun p => F (i.insertNth p.1 p.2)) x
  rw [rho_hi.2, one_mul]; /-> ⊢ ∫ (y : Fin 41 → Space), ∫ (y_1 : Space), F (i.insertNth y_1 y) ∂volume = ∫ (x : Space × (Fin 41 → Space)), (fun p => F (i.insertNth p.1 p.2)) x -/ exact (integral_prod_symm _ a.1).symm
lemma cou_int {F : Cfg → ℝ} (hF : Dec F) (i : Fin 42) {c : Cfg → Space} (m : Measurable c) (h : ∀ x y, c (update x i y) = c x) :
    Integrable fun x => 1 / ‖x i - c x‖ * F x := by
  obtain ⟨mF, C, hC⟩ := hF
  --> mF : Measurable F;  C : ℝ;  hC : ∀ (x : Cfg), |F x| ≤ C * Wt.w x
  have d : Dec om := ⟨by unfold om; fun_prop, 1, fun x => by rw [abs_of_pos (om_pos x), one_mul]; /-> x : Space  ⊢ om x ≤ Wt.w x -/ rfl⟩
  obtain ⟨B, hB⟩ := cou_bd d
  --> B : ℝ;  hB : ∀ (R : Space), |∫ (x : Space), 1 / ‖x - R‖ * om x| ≤ B
  have mo := d.1
  --> mo : Measurable om
  have M : Measurable fun p : Space × (Fin 41 → Space) => 1 / ‖p.1 - c (i.insertNth 0 p.2)‖ * om p.1 * ∏ k, om (p.2 k) := by
    have : Continuous fun p : Space × (Fin 41 → Space) => (i.insertNth 0 p.2 : Cfg) := by fun_prop
    have := this.measurable; /-> this : Measurable fun p => i.insertNth 0 p.2 -/ fun_prop
  have I := (integrable_prod_iff' (μ := volume) (ν := volume) M.aestronglyMeasurable).2 ⟨.of_forall fun z => by
    --> z : Fin 41 → Space
    --> ⊢ Integrable (fun x => 1 / ‖(x, z).1 - c (i.insertNth 0 (x, z).2)‖ * om (x, z).1 * ∏ k, om ((x, z).2 k)) volume
    simpa only [cl_inv] using (cl_fub d le_rfl (c (i.insertNth 0 z))).1.mul_const (∏ k, om (z k)),
    ((Integrable.fintype_prod fun _ : Fin 41 => om_int).const_mul B).mono' M.norm.stronglyMeasurable.integral_prod_left'.aestronglyMeasurable (.of_forall fun z => by
      --> z : Fin 41 → Space
      --> ⊢ ‖∫ (x : Space), ‖1 / ‖(x, z).1 - c (i.insertNth 0 (x, z).2)‖ * om (x, z).1 * ∏ k, om ((x, z).2 k)‖‖ ≤ B * ∏ i, om (z i)
      have p : 0 ≤ ∏ k, om (z k) := prod_nonneg fun _ _ => (om_pos _).le
      simp only [norm_mul, norm_of_nonneg p, norm_of_nonneg (om_pos _).le, norm_div, norm_one, norm_norm, integral_mul_const]
      --> ⊢ ‖∫ (a : Space), 1 / ‖a - c (i.insertNth 0 z)‖ * om a‖ * ∏ x, om (z x) ≤ B * ∏ x, om (z x)
      exact mul_le_mul_of_nonneg_right (hB _) p)⟩
  --> I : Integrable (fun p => 1 / ‖p.1 - c (i.insertNth 0 p.2)‖ * om p.1 * ∏ k, om (p.2 k)) (volume.prod volume)
  have J := (ins_hi i (fun x => 1 / ‖x i - c x‖ * ∏ k, om (x k)) _).2 (HI.cg ⟨I, rfl⟩ fun p => by
    --> p : Space × (Fin 41 → Space)
    --> ⊢ 1 / ‖p.1 - c (i.insertNth 0 p.2)‖ * om p.1 * ∏ k, om (p.2 k) = 1 / ‖i.insertNth p.1 p.2 i - c (i.insertNth p.1 p.2)‖ * ∏ k, om (i.insertNth p.1 p.2 k)
    rw [Fin.prod_univ_succAbove _ i, ← h (i.insertNth p.1 p.2) 0]; /-> ⊢ … = 1 / ‖i.insertNth p.1 p.2 i - c (update (i.insertNth p.1 p.2) i 0)‖ * (om (i.insertNth p.1 p.2 i) * ∏ i_1, om (i.insertNth p.1 p.2 (i.succAbove i_1))) -/ simp [mul_assoc])
  --> J : HI (fun x => 1 / ‖x i - c x‖ * ∏ k, om (x k)) (∫ (x : Space × (Fin 41 → Space)), 1 / ‖x.1 - c (i.insertNth 0 x.2)‖ * om x.1 * ∏ k, om (x.2 k))
  refine (J.1.const_mul C).mono' (Measurable.aestronglyMeasurable (by fun_prop)) (.of_forall fun x => ?_)
  --> x : Cfg  ⊢ ‖1 / ‖x i - c x‖ * F x‖ ≤ C * (1 / ‖x i - c x‖ * ∏ k, om (x k))
  rw [norm_mul, norm_of_nonneg (by positivity), mul_left_comm]; gcongr; /-> ⊢ ‖F x‖ ≤ C * ∏ k, om (x k) -/ exact hC x
lemma w_upd (x : Cfg) (i y) : Wt.w (update x i y) = Wt.w x / om (x i) * om y := by
  change ∏ k, om _ = (∏ k, om _) / _ * _
  --> ⊢ ∏ k, om (update x i y k) = (∏ k, om (x k)) / om (x i) * om y
  rw [Fin.prod_univ_succAbove _ i, Fin.prod_univ_succAbove _ i]; have := om_pos (x i); simp; /-> this : 0 < om (x i)  ⊢ om y * ∏ x_1, om (x (i.succAbove x_1)) = (om (x i) * ∏ x_1, om (x (i.succAbove x_1))) / om (x i) * om y -/ field_simp
def up2 (i j : Fin 42) (x : Cfg) (p : Space × Space) : Cfg := update (update x i p.1) j p.2
lemma Dec.two {F : Cfg → ℝ} (h : Dec F) {i j} (n : i ≠ j) (x) : Dec fun p => F (up2 i j x p) := by
  obtain ⟨m, C, h⟩ := h
  --> m : Measurable F;  C : ℝ;  h : ∀ (x : Cfg), |F x| ≤ C * Wt.w x
  refine ⟨m.comp (by unfold up2; fun_prop), C * Wt.w x / om (x i) / om (x j), fun p => (h _).trans (le_of_eq ?_)⟩
  --> p : Space × Space  ⊢ C * Wt.w (up2 i j x p) = C * Wt.w x / om (x i) / om (x j) * Wt.w p
  rw [up2, w_upd, w_upd, update_of_ne n.symm]; change _ = _ * (om _ * om _); /-> ⊢ C * (Wt.w x / om (x i) * om p.1 / om (x j) * om p.2) = C * Wt.w x / om (x i) / om (x j) * (om p.1 * om p.2) -/ ring
lemma Dec.sl2 {F : Cfg → ℝ} (h : Dec F) {i j} (n : i ≠ j) : HI (fun x : Cfg => rho (x i) * rho (x j) * ∫ p, F (up2 i j x p)) (∫ x, F x) :=
  ((h.hi.sl j).sl i).cg fun x => by
    --> ⊢ rho (x i) * ∫ (y : Space), rho (update x i y j) * ∫ (y_1 : Space), F (update (update x i y) j y_1) = rho (x i) * rho (x j) * ∫ (p : Space × Space), F (up2 i j x p)
    simp only [update_of_ne n.symm, integral_const_mul, mul_assoc]; congr 2; /-> ⊢ ∫ (a : Space) (y : Space), F (update (update x i a) j y) = ∫ (p : Space × Space), F (up2 i j x p) -/ exact (integral_prod _ (h.two n x).int).symm

def DS : Submodule ℝ (Cfg → ℝ) where
  carrier := {F | Dec F}
  zero_mem' := Dec.zero
  add_mem' := Dec.add
  smul_mem' c _ h := Dec.cm h c
lemma DSd (F : DS) : Dec F.1 := F.2
def dp : DS →ₗ[ℝ] DS →ₗ[ℝ] ℝ := symm2 (fun f g => ∫ x, f.1 x * g.1 x) (by simp [mul_comm])
  (fun f g h => by simp only [Submodule.coe_add, Pi.add_apply, add_mul]; /-> ⊢ ∫ (x : Cfg), ↑f x * ↑h x + ↑g x * ↑h x = (∫ (x : Cfg), ↑f x * ↑h x) + ∫ (x : Cfg), ↑g x * ↑h x -/ exact integral_add ((DSd f).mul h.2).int ((DSd g).mul h.2).int)
  (by simp [mul_assoc, integral_const_mul])
lemma dp_hi (f g : DS) : HI (fun x => f.1 x * g.1 x) (dp f g) := ((DSd f).mul g.2).hi
lemma dp_comm (f g : DS) : dp f g = dp g f := (dp_hi f g).eq (dp_hi g f) fun _ => mul_comm _ _

class St where
  ψ : Cfg → ℝ
  cd : ContDiff ℝ (⊤ : ℕ∞) ψ
  cs : HasCompactSupport ψ
  pl : Pauli 21 ψ
  nm : ∫ x, ψ x ^ 2 = 1
variable [St]
open St
lemma cfg_cs {F : Cfg → ℝ} (c : Continuous F) (s : HasCompactSupport F) : Dec F :=
  Dec.cs (by change Continuous fun x : Cfg => ∏ i, exp (-‖x i‖); fun_prop) c s
lemma psi_d : Dec ψ := cfg_cs cd.continuous cs
def Ps : DS := ⟨ψ, psi_d⟩
lemma psi_hi : HI (fun x => ψ x ^ 2) 1 := ⟨psi_d.sq.int, nm⟩
lemma sl_nice (i : Fin 42) (x : Cfg) : Nice fun y => ψ (update x i y) := by
  have c : ContDiff ℝ (⊤ : ℕ∞) fun y => ψ (update x i y) := cd.comp (contDiff_update _ x i)
  have s : HasCompactSupport fun y => ψ (update x i y) := cs.comp_isClosedEmbedding (isClosedEmbedding_update x i)
  have w : Continuous (Wt.w : Space → ℝ) := by change Continuous fun x : Space => exp (-‖x‖); fun_prop
  exact ⟨c, Dec.cs w c.continuous s, fun k => Dec.cs w ((c.continuous_fderiv (by simp)).clm_apply continuous_const) (s.fderiv_apply ℝ _)⟩
def sl (i : Fin 42) (x : Cfg) : L := L.mk _ (sl_nice i x)
lemma sl_f (i x y) : sl i x y = ψ (update x i y) := rfl
@[simp] lemma sl_upd (i x y) : sl i (update x i y) = sl i x := by ext z; /-> z : Space  ⊢ ↑(sl i (update x i y)) z = ↑(sl i x) z -/ simp [sl_f]
lemma Eo_d (i : Fin 42) (f g : L) : Dec fun x : Cfg => f (x i) * ip g (sl i x) := by
  obtain ⟨m, C, h⟩ := psi_d; obtain ⟨mf, A, a⟩ := f.d; obtain ⟨mg, B, b⟩ := g.d.bd
  --> m : Measurable ψ;  C : ℝ;  h : ∀ (x : Cfg), |ψ x| ≤ C * Wt.w x;  mf : Measurable ↑f;  A : ℝ
  --> a : ∀ (x : Space), |↑f x| ≤ A * Wt.w x;  mg : Measurable ↑g;  B : ℝ;  b : ∀ (x : Space), |↑g x| ≤ B
  have M : Measurable fun p : Cfg × Space => g p.2 * ψ (update p.1 i p.2) := by fun_prop
  refine ⟨(mf.comp (measurable_pi_apply i)).mul M.stronglyMeasurable.integral_prod_right'.measurable, A * B * C * ∫ y, om y, fun x => ?_⟩
  --> x : Cfg  ⊢ |(fun x => ↑f (x i) * (ip g) (sl i x)) x| ≤ (A * B * C * ∫ (y : Space), om y) * Wt.w x
  have : |ip g (sl i x)| ≤ ∫ y, B * C * (Wt.w x / om (x i)) * om y :=
    norm_integral_le_of_norm_le (f := fun y => g y * ψ (update x i y)) (om_int.const_mul _) (.of_forall fun y => by
      --> y : Space  ⊢ ‖↑g y * ψ (update x i y)‖ ≤ B * C * (Wt.w x / om (x i)) * om y
      rw [norm_mul]; refine (mul_le_mul (b y) (h _) (abs_nonneg _) ((abs_nonneg _).trans (b y))).trans (le_of_eq ?_); rw [w_upd]; /-> ⊢ B * (C * (Wt.w x / om (x i) * om y)) = B * C * (Wt.w x / om (x i)) * om y -/ ring)
  rw [abs_mul]; refine (mul_le_mul (a _) this (abs_nonneg _) ((abs_nonneg _).trans (a _))).trans (le_of_eq ?_)
  --> ⊢ A * Wt.w (x i) * ∫ (y : Space), B * C * (Wt.w x / om (x i)) * om y = …
  rw [integral_const_mul]; change A * om (x i) * _ = _; have := om_pos (x i); /-> this : 0 < om (x i)  ⊢ A * om (x i) * (B * C * (Wt.w x / om (x i)) * ∫ (a : Space), om a) = … -/ field_simp
def Eo (i : Fin 42) (f g : L) : DS := ⟨_, Eo_d i f g⟩
lemma Eo_f (i f g x) : (Eo i f g).1 x = f (x i) * ip g (sl i x) := rfl
def g1 (i : Fin 42) (f g : L) : ℝ := dp Ps (Eo i f g)
lemma g1_hi (i f g) : HI (fun x : Cfg => rho (x i) * (ip f (sl i x) * ip g (sl i x))) (g1 i f g) :=
  ((dp_hi Ps (Eo i f g)).sl i).cg fun x => by
    --> ⊢ rho (x i) * ∫ (y : Space), ↑Ps (update x i y) * ↑(Eo i f g) (update x i y) = rho (x i) * ((ip f) (sl i x) * (ip g) (sl i x))
    simp only [Eo_f, sl_upd, update_self]; rw [ip_def f, ← integral_mul_const]; congr 2; ext y; simp only [sl_f, Ps]; /-> y : Space  ⊢ ψ (update x i y) * (↑f y * (ip g) (sl i x)) = ↑f y * ψ (update x i y) * (ip g) (sl i x) -/ ring
lemma g1_comm (i f g) : g1 i f g = g1 i g f := (g1_hi i f g).eq (g1_hi i g f) fun _ => by ring
lemma Eo_same (i f g f' g') : dp (Eo i f g) (Eo i f' g') = ip f f' * g1 i g g' :=
  ((dp_hi _ _).sl i).eq ((g1_hi i g g').cm _) fun x => by
    --> ⊢ rho (x i) * ∫ (y : Space), ↑(Eo i f g) (update x i y) * ↑(Eo i f' g') (update x i y) = (ip f) f' * (rho (x i) * ((ip g) (sl i x) * (ip g') (sl i x)))
    simp only [Eo_f, sl_upd, update_self]; rw [mul_left_comm, ip_def f, ← integral_mul_const]; congr 2; ext y; /-> y : Space  ⊢ ↑f y * (ip g) (sl i x) * (↑f' y * (ip g') (sl i x)) = ↑f y * ↑f' y * ((ip g) (sl i x) * (ip g') (sl i x)) -/ ring
def amp (i j : Fin 42) (f g : L) (x : Cfg) : ℝ := ∫ p : Space × Space, f p.1 * g p.2 * ψ (up2 i j x p)
lemma Eo_diff {i j} (n : i ≠ j) (f g f' g') : HI (fun x : Cfg => rho (x i) * rho (x j) * (amp i j f g' x * amp i j g f' x)) (dp (Eo i f g) (Eo j f' g')) :=
  (((Eo_d i f g).mul (Eo_d j f' g')).sl2 n).cg fun x => by
    --> ⊢ rho (x i) * rho (x j) * ∫ (p : Space × Space), ↑f (up2 i j x p i) * (ip g) (sl i (up2 i j x p)) * (↑f' (up2 i j x p j) * (ip g') (sl j (up2 i j x p))) = rho (x i) * rho (x j) * (amp i j f g' x * amp i j g f' x)
    have I := fun f g : L => (((f.d.bd.comp measurable_fst).mul (g.d.bd.comp measurable_snd)).dec (psi_d.two n x)).int
    --> I : ∀ (f g : L), Integrable (fun x_1 => ↑f x_1.1 * ↑g x_1.2 * ψ (up2 i j x x_1)) volume
    congr 1; unfold amp
    --> ⊢ … = (∫ (p : Space × Space), ↑f p.1 * ↑g' p.2 * ψ (up2 i j x p)) * ∫ (p : Space × Space), ↑g p.1 * ↑f' p.2 * ψ (up2 i j x p)
    erw [integral_prod _ (I f g'), integral_prod_symm _ (I g f'), ← integral_prod_mul]; congr 1; ext p
    --> p : Space × Space
    --> ⊢ … = (∫ (y : Space), ↑f (p.1, y).1 * ↑g' (p.1, y).2 * ψ (up2 i j x (p.1, y))) * ∫ (x_1 : Space), ↑g (x_1, p.2).1 * ↑f' (x_1, p.2).2 * ψ (up2 i j x (x_1, p.2))
    have e : ∀ y, update (up2 i j x p) i y = up2 i j x (y, p.2) := fun y => by simp only [up2]; /-> y : Space  ⊢ update (update (update x i p.1) j p.2) i y = update (update x i y) j p.2 -/ rw [update_comm n.symm, update_idem]
    simp only [ip_def, sl_f, e]
    --> ⊢ (↑f (up2 i j x p i) * ∫ (x_1 : Space), ↑g x_1 * ψ (up2 i j x (x_1, p.2))) * (↑f' (up2 i j x p j) * ∫ (x_1 : Space), ↑g' x_1 * ψ (update (up2 i j x p) j x_1)) = (∫ (y : Space), ↑f p.1 * ↑g' y * ψ (up2 i j x (p.1, y))) * ∫ (x_1 : Space), ↑g x_1 * ↑f' p.2 * ψ (up2 i j x (x_1, p.2))
    simp only [up2, update_idem, update_self, update_of_ne n, mul_comm _ (f' p.2), mul_assoc, integral_const_mul]; /-> ⊢ ↑f p.1 * ((∫ (x_1 : Space), ↑g x_1 * ψ (update (update x i x_1) j p.2)) * (↑f' p.2 * ∫ (x_1 : Space), ↑g' x_1 * ψ (update (update x i p.1) j x_1))) = ↑f p.1 * ((∫ (a : Space), ↑g' a * ψ (update (update x i p.1) j a)) * (↑f' p.2 * ∫ (a : Space), ↑g a * ψ (update (update x i a) j p.2))) -/ ring
lemma Eo_swap {i j} (n : i ≠ j) (f g f' g') : dp (Eo i f g) (Eo j f' g') = dp (Eo i g f) (Eo j g' f') :=
  (Eo_diff n ..).eq (Eo_diff n ..) fun _ => by ring
def sg (i : Fin 42) : ℝ := if i.val < 21 then 1 else -1
omit [St] in
lemma sg_sq (i) : sg i * sg i = 1 := by unfold sg; /-> ⊢ ((if ↑i < 21 then 1 else -1) * if ↑i < 21 then 1 else -1) = 1 -/ split_ifs <;> simp
lemma amp_anti {i j} (n : i ≠ j) : sg i * sg j = -1 ∨ sg i * sg j = 1 ∧ ∀ f g x, amp i j f g x = -amp i j g f x := by
  by_cases h : i.val < 21 ↔ j.val < 21
  --> h : ↑i < 21 ↔ ↑j < 21
  · refine .inr ⟨by simp only [sg, h]; exact sg_sq j, fun f g x => ?_⟩
    --> f g : L;  x : Cfg
    unfold amp; rw [← integral_neg]; refine (integral_prod_swap _).symm.trans ?_; congr 1; ext p
    --> p : Space × Space
    --> ⊢ ↑f p.swap.1 * ↑g p.swap.2 * ψ (up2 i j x p.swap) = -(↑g p.1 * ↑f p.2 * ψ (up2 i j x p))
    have : up2 i j x p.swap = up2 i j x p ∘ Equiv.swap i j := by
      funext k; simp only [up2, comp, update_apply, Equiv.swap_apply_def]; /-> k : Fin 42  ⊢ (if k = j then p.swap.2 else if k = i then p.swap.1 else x k) = if (if k = i then j else if k = j then i else k) = j then p.2 else if (if k = i then j else if k = j then i else k) = i then p.1 else x (if k = i then j else if k = j then i else k) -/ split_ifs <;> simp_all
    rw [this, pl i j n h]; simp; left; /-> ⊢ ↑f p.2 * ↑g p.1 = ↑g p.1 * ↑f p.2 -/ ring
  --> h : ¬(↑i < 21 ↔ ↑j < 21)
  · left; unfold sg; /-> ⊢ ((if ↑i < 21 then 1 else -1) * if ↑j < 21 then 1 else -1) = -1 -/ split_ifs <;> simp_all
def ee (e : Fin 42 → ℝ) (f g : L) : DS := ∑ i, e i • Eo i f g
def gam (f g : L) : ℝ := ∑ i, g1 i f g
lemma dp_ee (e f g f' g') : dp (ee e f g) (ee e f' g') = ∑ i, ∑ j, e i * e j * dp (Eo i f g) (Eo j f' g') := by
  rw [sum_comm]; simp only [ee, map_sum, map_smul, LinearMap.sum_apply, LinearMap.smul_apply, smul_eq_mul, mul_sum]; congr! 2; /-> x✝¹ : Fin 42;  a✝¹ : x✝¹ ∈ univ;  x✝ : Fin 42;  a✝ : x✝ ∈ univ  ⊢ e x✝¹ * (e x✝ * (dp (Eo x✝ f g)) (Eo x✝¹ f' g')) = e x✝ * e x✝¹ * (dp (Eo x✝ f g)) (Eo x✝¹ f' g') -/ ring
lemma ps_ee (f g) : dp Ps (ee 1 f g) = gam f g := by simp [ee, gam, g1]
lemma ee_comm {e : Fin 42 → ℝ} (h : ∀ i, e i * e i = 1) (f g f' g') :
    dp (ee e f g) (ee e f' g') - dp (ee e g f) (ee e g' f') = ip f f' * gam g g' - ip g g' * gam f f' := by
  simp only [dp_ee, gam, mul_sum, ← sum_sub_distrib]; congr! 1 with i
  --> i : Fin 42;  a✝ : i ∈ univ
  --> ⊢ ∑ x, (e i * e x * (dp (Eo i f g)) (Eo x f' g') - e i * e x * (dp (Eo i g f)) (Eo x g' f')) = (ip f) f' * g1 i g g' - (ip g) g' * g1 i f f'
  rw [Fintype.sum_eq_single i fun j n => by rw [Eo_swap n.symm, sub_self]]; /-> ⊢ e i * e i * (dp (Eo i f g)) (Eo i f' g') - e i * e i * (dp (Eo i g f)) (Eo i g' f') = … -/ simp [h, Eo_same]
lemma ee_Z (u o v) : dp (ee 1 u o) (ee 1 o v) + dp (ee sg u o) (ee sg o v) = 2 * ip u o * gam o v := by
  simp only [dp_ee, gam, mul_sum, ← sum_add_distrib]; congr! 1 with i
  --> i : Fin 42;  a✝ : i ∈ univ
  --> ⊢ ∑ x, (1 i * 1 x * (dp (Eo i u o)) (Eo x o v) + sg i * sg x * (dp (Eo i u o)) (Eo x o v)) = 2 * (ip u) o * g1 i o v
  rw [Fintype.sum_eq_single i fun j n => ?_]; simp [sg_sq, Eo_same]; /-> ⊢ (ip u) o * g1 i o v + (ip u) o * g1 i o v = 2 * (ip u) o * g1 i o v -/ ring
  --> j : Fin 42;  n : j ≠ i
  --> ⊢ 1 i * 1 j * (dp (Eo i u o)) (Eo j o v) + sg i * sg j * (dp (Eo i u o)) (Eo j o v) = 0
  rcases amp_anti n.symm with h | ⟨-, h⟩; /-> h : sg i * sg j = -1 -/ simp [h]
  --> h : ∀ (f g : L) (x : Cfg), amp i j f g x = -amp i j g f x
  rw [(Eo_diff n.symm u o o v).eq .zero fun x => by rw [show amp i j o o x = 0 by linarith [h o o x]]; simp]; /-> ⊢ 1 i * 1 j * 0 + sg i * sg j * 0 = 0 -/ simp
def QF (n : ℕ) (m : ℕ → ℕ → ℝ) (x : ℕ → ℝ) : ℝ := ∑ i ∈ range n, ∑ j ∈ range n, x i * m i j * x j
lemma ee_D {K} {D : ℕ → ℕ → ℝ} (u o : ℕ → L) (p : ∀ x, 0 ≤ QF K D x) (b : ∀ k ∈ range K, ∀ l ∈ range K, D k l = 0 ∨ o k = o l) :
    ∑ k ∈ range K, ∑ l ∈ range K, D k l * (dp (ee 1 (o k) (u k)) (ee 1 (o l) (u l)) + dp (ee sg (o k) (u k)) (ee sg (o l) (u l))) ≤
    ∑ k ∈ range K, ∑ l ∈ range K, 2 * D k l * ip (o k) (o l) * gam (u k) (u l) := by
  simp only [dp_ee, gam, ← sum_add_distrib, mul_sum, sum_comm (s := range K) (t := (univ : Finset (Fin 42)))]
  --> ⊢ ∑ x, ∑ y, ∑ x_1 ∈ range K, ∑ x_2 ∈ range K, D x_1 x_2 * (1 x * 1 y * (dp (Eo x (o x_1) (u x_1))) (Eo y (o x_2) (u x_2)) + sg x * sg y * (dp (Eo x (o x_1) (u x_1))) (Eo y (o x_2) (u x_2))) ≤ ∑ y, ∑ x ∈ range K, ∑ x_1 ∈ range K, 2 * D x x_1 * (ip (o x)) (o x_1) * g1 y (u x) (u x_1)
  refine sum_le_sum fun i _ => ?_
  --> i : Fin 42;  x✝ : i ∈ univ
  --> ⊢ ∑ y, ∑ x ∈ range K, ∑ x_1 ∈ range K, D x x_1 * (1 i * 1 y * (dp (Eo i (o x) (u x))) (Eo y (o x_1) (u x_1)) + sg i * sg y * (dp (Eo i (o x) (u x))) (Eo y (o x_1) (u x_1))) ≤ ∑ x ∈ range K, ∑ x_1 ∈ range K, 2 * D x x_1 * (ip (o x)) (o x_1) * g1 i (u x) (u x_1)
  rw [← add_sum_erase _ _ (mem_univ i)]
  --> ⊢ ∑ x ∈ range K, ∑ x_1 ∈ range K, D x x_1 * (1 i * 1 i * (dp (Eo i (o x) (u x))) (Eo i (o x_1) (u x_1)) + sg i * sg i * (dp (Eo i (o x) (u x))) (Eo i (o x_1) (u x_1))) + ∑ x ∈ univ.erase i, ∑ x_1 ∈ range K, ∑ x_2 ∈ range K, D x_1 x_2 * (1 i * 1 x * (dp (Eo i (o x_1) (u x_1))) (Eo x (o x_2) (u x_2)) + sg i * sg x * (dp (Eo i (o x_1) (u x_1))) (Eo x (o x_2) (u x_2))) ≤ …
  refine add_le_of_le_of_nonpos (le_of_eq (by simp only [sg_sq, Eo_same, Pi.one_apply]; congr! 2; ring)) (sum_nonpos fun j hj => ?_)
  --> j : Fin 42;  hj : j ∈ univ.erase i
  --> ⊢ ∑ x ∈ range K, ∑ x_1 ∈ range K, D x x_1 * (1 i * 1 j * (dp (Eo i (o x) (u x))) (Eo j (o x_1) (u x_1)) + sg i * sg j * (dp (Eo i (o x) (u x))) (Eo j (o x_1) (u x_1))) ≤ 0
  have n := (ne_of_mem_erase hj).symm
  --> n : i ≠ j
  rcases amp_anti n with h | ⟨e, h⟩; simp [h]
  --> e : sg i * sg j = 1;  h : ∀ (f g : L) (x : Cfg), amp i j f g x = -amp i j g f x
  simp only [e, Pi.one_apply, one_mul, ← two_mul]
  --> ⊢ ∑ x ∈ range K, ∑ x_1 ∈ range K, D x x_1 * (2 * (dp (Eo i (o x) (u x))) (Eo j (o x_1) (u x_1))) ≤ 0
  refine (HI.sum _ fun k _ => HI.sum _ fun l _ => ((Eo_diff n (o k) (u k) (o l) (u l)).cm 2).cm (D k l)).le .zero fun x => ?_
  --> x : Cfg
  --> ⊢ ∑ i_1 ∈ range K, ∑ i_2 ∈ range K, D i_1 i_2 * (2 * (rho (x i) * rho (x j) * (amp i j (o i_1) (u i_2) x * amp i j (u i_1) (o i_2) x))) ≤ 0
  refine le_trans (le_of_eq ?_) (mul_nonpos_of_nonpos_of_nonneg (by linarith [mul_nonneg (rho_nn (x i)) (rho_nn (x j))] : -2 * (rho (x i) * rho (x j)) ≤ 0) (p fun k => amp i j (u k) (o k) x))
  --> ⊢ … = -2 * (rho (x i) * rho (x j)) * QF K D fun k => amp i j (u k) (o k) x
  simp only [QF, mul_sum]; congr! 2 with k hk l hl
  --> k : ℕ;  hk : k ∈ range K;  l : ℕ;  hl : l ∈ range K
  --> ⊢ D k l * (2 * (rho (x i) * rho (x j) * (amp i j (o k) (u l) x * amp i j (u k) (o l) x))) = -2 * (rho (x i) * rho (x j)) * (amp i j (u k) (o k) x * D k l * amp i j (u l) (o l) x)
  rcases b k hk l hl with e | e; simp [e]; rw [h (o k), e]; /-> e : o k = o l  ⊢ D k l * (2 * (rho (x i) * rho (x j) * (-amp i j (u l) (o l) x * amp i j (u k) (o l) x))) = -2 * (rho (x i) * rho (x j)) * (amp i j (u k) (o l) x * D k l * amp i j (u l) (o l) x) -/ ring

def EQ (q : L → ℝ) (r : ℝ) : Prop := HI (fun x : Cfg => ∑ i, rho (x i) * q (sl i x)) r
section
variable {q p : L → ℝ} {r s : ℝ} {U V : Cfg → ℝ}
lemma EQ.add (a : EQ q r) (b : EQ p s) : EQ (fun x => q x + p x) (r + s) := (HI.add a b).cg fun x => by simp only [mul_add, sum_add_distrib]
lemma EQ.sub (a : EQ q r) (b : EQ p s) : EQ (fun x => q x - p x) (r - s) := (HI.sub a b).cg fun x => by simp only [mul_sub, sum_sub_distrib]
lemma EQ.cm (a : EQ q r) (c : ℝ) : EQ (fun x => c * q x) (c * r) := (HI.cm a c).cg fun x => by simp only [mul_sum, mul_left_comm]
lemma EQ.sum (t : Finset ℕ) {q : ℕ → L → ℝ} {r : ℕ → ℝ} (a : ∀ i, EQ (q i) (r i)) : EQ (fun x => ∑ i ∈ t, q i x) (∑ i ∈ t, r i) :=
  (HI.sum t fun i _ => a i).cg fun x => by simp only [mul_sum]; /-> ⊢ ∑ i ∈ t, ∑ i_1, rho (x i_1) * q i (sl i_1 x) = ∑ x_1, ∑ i ∈ t, rho (x x_1) * q i (sl x_1 x) -/ exact sum_comm
lemma EQ.g (f g : L) : EQ (fun w => ip f w * ip g w) (gam f g) := HI.sum _ fun i _ => g1_hi i f g
def PW (U : Cfg → ℝ) (q : L → ℝ) : Prop := ∃ (Z : Cfg → ℝ) (p : L → ℝ) (r s : ℝ), HI Z r ∧ EQ p s ∧ s ≤ r ∧ (∀ x, Z x ≤ U x * ψ x ^ 2) ∧ ∀ w, q w ≤ p w
lemma PW.add (a : PW U q) (b : PW V p) : PW (fun x => U x + V x) fun w => q w + p w := by
  obtain ⟨_, _, _, _, a1, a2, a3, a4, a5⟩ := a; obtain ⟨_, _, _, _, b1, b2, b3, b4, b5⟩ := b
  --> w✝⁵ w✝⁴ : ℝ;  a1 : HI w✝⁷ w✝⁵;  a2 : EQ w✝⁶ w✝⁴;  a3 : w✝⁴ ≤ w✝⁵
  --> a4 : ∀ (x : Cfg), w✝⁷ x ≤ U x * ψ x ^ 2;  a5 : ∀ (w : L), q w ≤ w✝⁶ w;  w✝¹ w✝ : ℝ;  b1 : HI w✝³ w✝¹
  --> b2 : EQ w✝² w✝;  b3 : w✝ ≤ w✝¹;  b4 : ∀ (x : Cfg), w✝³ x ≤ V x * ψ x ^ 2;  b5 : ∀ (w : L), p w ≤ w✝² w
  exact ⟨_, _, _, _, a1.add b1, a2.add b2, add_le_add a3 b3, fun x => by linarith [a4 x, b4 x], fun w => add_le_add (a5 w) (b5 w)⟩
lemma PW.mono (a : PW U q) (h : ∀ x, U x ≤ V x) (k : ∀ w, p w ≤ q w) : PW V p := by
  obtain ⟨_, _, _, _, a1, a2, a3, a4, a5⟩ := a
  --> w✝¹ w✝ : ℝ;  a1 : HI w✝³ w✝¹;  a2 : EQ w✝² w✝;  a3 : w✝ ≤ w✝¹
  --> a4 : ∀ (x : Cfg), w✝³ x ≤ U x * ψ x ^ 2;  a5 : ∀ (w : L), q w ≤ w✝² w
  exact ⟨_, _, _, _, a1, a2, a3, fun x => (a4 x).trans (by gcongr; exact h x), fun w => (k w).trans (a5 w)⟩
lemma PW.sum (n : ℕ) {U : ℕ → Cfg → ℝ} {q : ℕ → L → ℝ} (a : ∀ i < n, PW (U i) (q i)) : PW (fun x => ∑ i ∈ range n, U i x) fun w => ∑ i ∈ range n, q i w := by
  induction n with
  --> a : ∀ i < 0, PW (U i) (q i)  ⊢ PW (fun x => ∑ i ∈ range 0, U i x) fun w => ∑ i ∈ range 0, q i w
  | zero => exact ⟨_, _, _, _, .zero, (EQ.g 0 0).cm 0, by simp, by simp, by simp⟩
  --> ih : (∀ i < n, PW (U i) (q i)) → PW (fun x => ∑ i ∈ range n, U i x) fun w => ∑ i ∈ range n, q i w
  --> a : ∀ i < n + 1, PW (U i) (q i)
  --> ⊢ PW (fun x => ∑ i ∈ range (n + 1), U i x) fun w => ∑ i ∈ range (n + 1), q i w
  | succ n ih => simpa only [sum_range_succ] using (ih fun i h => a i (by omega)).add (a n (by omega))
lemma PW.one (v : Space → ℝ) (h : ∀ i, Integrable fun x : Cfg => v (x i) * ψ x ^ 2) : PW (fun x => ∑ i, v (x i)) fun w => ∫ y, v y * (w y * w y) :=
  ⟨_, fun w => ∫ y, v y * (w y * w y), _, _, HI.sum univ fun i _ => ⟨h i, rfl⟩, HI.sum univ fun i _ => (HI.sl ⟨h i, rfl⟩ i).cg fun x => by simp [sl_f, pow_two],
    le_rfl, fun x => (sum_mul ..).ge, fun _ => le_rfl⟩
lemma PW.bd {v : Space → ℝ} (h : Bd v) : PW (fun x => ∑ i, v (x i)) fun w => ∫ y, v y * (w y * w y) :=
  PW.one v fun i => ((h.comp (measurable_pi_apply i)).dec psi_d.sq).int
end
lemma dp_nn (F : DS) : 0 ≤ dp F F := HI.zero.le (dp_hi F F) fun _ => mul_self_nonneg _
lemma dp_ps : dp Ps Ps = 1 := (dp_hi _ _).eq psi_hi fun _ => (pow_two _).symm
lemma PW.pauli (d : L) : PW (fun _ => 2 * ip d d) fun w => ip d w * ip d w := by
  refine ⟨_, _, _, _, psi_hi.cm (2 * ip d d), .g d d, ?_, fun _ => le_rfl, fun _ => le_rfl⟩
  --> ⊢ gam d d ≤ 2 * (ip d) d * 1
  have a := ee_Z d d d; have b := dp_nn (ee sg d d); have c := dp_nn (ee 1 d d - gam d d • Ps)
  --> a : (dp (ee 1 d d)) (ee 1 d d) + (dp (ee sg d d)) (ee sg d d) = 2 * (ip d) d * gam d d
  --> b : 0 ≤ (dp (ee sg d d)) (ee sg d d)
  --> c : 0 ≤ (dp (ee 1 d d - gam d d • Ps)) (ee 1 d d - gam d d • Ps)
  simp only [map_sub, map_smul, LinearMap.sub_apply, LinearMap.smul_apply, smul_eq_mul, dp_ps, dp_comm (ee _ _ _) Ps, ps_ee] at c
  --> c : 0 ≤ (dp (ee 1 d d)) (ee 1 d d) - gam d d * gam d d - gam d d * (gam d d - gam d d * 1)
  nlinarith [ip_nn d]

def Yv (u o : L) : DS := ee 1 u o - ee 1 o u
lemma ps_Y (u o) : dp Ps (Yv u o) = 0 := by simp [Yv, ps_ee, gam, g1_comm _ u o]
def PP (K : ℕ) (E D G Z : ℕ → ℕ → ℝ) : Prop := ∀ x y : ℕ → ℝ, 0 ≤ ∑ k ∈ range K, ∑ l ∈ range K,
  (E k l * (x k * x l - y k * y l) + D k l * (y k * y l) - G k l * ((x k - y k) * (x l - y l)) - 2 * Z k l * (x k * y l))
def YB (K : ℕ) (u o : ℕ → L) (G : ℕ → ℕ → ℝ) (q : L → ℝ) : Prop :=
  ∃ r, EQ q r ∧ 2 * r + ∑ k ∈ range K, ∑ l ∈ range K, G k l * dp (Yv (u k) (o k)) (Yv (u l) (o l)) ≤ 0
def qY (K : ℕ) (u o : ℕ → L) (E F D Z : ℕ → ℕ → ℝ) (w : L) : ℝ := ∑ k ∈ range K, ∑ l ∈ range K,
  (((E k l + F k l) / 2 - D k l) * ip (o k) (o l) * (ip (u k) w * ip (u l) w) - (E k l + F k l) / 2 * ip (u k) (u l) * (ip (o k) w * ip (o l) w)
    + 2 * Z k l * ip (u k) (o k) * (ip (o k) w * ip (u l) w))
lemma YB.mk {K} (u o : ℕ → L) {E F D G Z} (p : PP K E D G Z) (p' : PP K F D (fun _ _ => 0) Z) (b : ∀ k ∈ range K, ∀ l ∈ range K, D k l = 0 ∧ Z k l = 0 ∨ o k = o l) :
    YB K u o G (qY K u o E F D Z) := by
  refine ⟨_, .sum _ fun k => .sum _ fun l => (((EQ.g _ _).cm _).sub ((EQ.g _ _).cm _)).add ((EQ.g _ _).cm _), ?_⟩
  --> ⊢ 2 * ∑ i ∈ range K, ∑ i_1 ∈ range K, (((E i i_1 + F i i_1) / 2 - D i i_1) * (ip (o i)) (o i_1) * gam (u i) (u i_1) - (E i i_1 + F i i_1) / 2 * (ip (u i)) (u i_1) * gam (o i) (o i_1) + 2 * Z i i_1 * (ip (u i)) (o i) * gam (o i) (u i_1)) + ∑ k ∈ range K, ∑ l ∈ range K, G k l * (dp (Yv (u k) (o k))) (Yv (u l) (o l)) ≤ 0
  have lift := fun (e : Fin 42 → ℝ) (E G : ℕ → ℕ → ℝ) (p : PP K E D G Z) =>
    let x := fun k => ee e (u k) (o k); let y := fun k => ee e (o k) (u k)
    HI.zero.le (HI.sum (range K) fun k _ => HI.sum (range K) fun l _ =>
      (((((dp_hi (x k) (x l)).sub (dp_hi (y k) (y l))).cm (E k l)).add ((dp_hi (y k) (y l)).cm (D k l))).sub ((dp_hi (x k - y k) (x l - y l)).cm (G k l))).sub
        ((dp_hi (x k) (y l)).cm (2 * Z k l))) fun z => p (fun k => (x k).1 z) fun k => (y k).1 z
  --> lift : ∀ (e : Fin 42 → ℝ) (E G : ℕ → ℕ → ℝ), PP K E D G Z → let x := fun k => ee e (u k) (o k); let y := fun k => ee e (o k) (u k); 0 ≤ ∑ i ∈ range K, ∑ i_1 ∈ range K, (E i i_1 * ((dp (x i)) (x i_1) - (dp (y i)) (y i_1)) + D i i_1 * (dp (y i)) (y i_1) - G i i_1 * (dp (x i - y i)) (x i_1 - y i_1) - 2 * Z i i_1 * (dp (x i)) (y i_1))
  have a1 := lift 1 _ _ p; have a2 := lift sg _ _ p'
  --> a1 : let x := fun k => ee 1 (u k) (o k); let y := fun k => ee 1 (o k) (u k); 0 ≤ ∑ i ∈ range K, ∑ i_1 ∈ range K, (E i i_1 * ((dp (x i)) (x i_1) - (dp (y i)) (y i_1)) + D i i_1 * (dp (y i)) (y i_1) - G i i_1 * (dp (x i - y i)) (x i_1 - y i_1) - 2 * Z i i_1 * (dp (x i)) (y i_1))
  --> a2 : let x := fun k => ee sg (u k) (o k); let y := fun k => ee sg (o k) (u k); 0 ≤ ∑ i ∈ range K, ∑ i_1 ∈ range K, (F i i_1 * ((dp (x i)) (x i_1) - (dp (y i)) (y i_1)) + D i i_1 * (dp (y i)) (y i_1) - 0 * (dp (x i - y i)) (x i_1 - y i_1) - 2 * Z i i_1 * (dp (x i)) (y i_1))
  have a3 := ee_D (K := K) (D := D) u o (fun x => by
    --> x : ℕ → ℝ  ⊢ 0 ≤ QF K D x
    have := add_nonneg (p' x x) (p' (-x) x)
    --> this : 0 ≤ ∑ k ∈ range K, ∑ l ∈ range K, (F k l * (x k * x l - x k * x l) + D k l * (x k * x l) - (fun x x_1 => 0) k l * ((x k - x k) * (x l - x l)) - 2 * Z k l * (x k * x l)) + ∑ k ∈ range K, ∑ l ∈ range K, (F k l * ((-x) k * (-x) l - x k * x l) + D k l * (x k * x l) - (fun x x_1 => 0) k l * (((-x) k - x k) * ((-x) l - x l)) - 2 * Z k l * ((-x) k * x l))
    refine nonneg_of_mul_nonneg_right (this.trans_eq ?_) two_pos
    --> ⊢ ∑ k ∈ range K, ∑ l ∈ range K, (F k l * (x k * x l - x k * x l) + D k l * (x k * x l) - (fun x x_1 => 0) k l * ((x k - x k) * (x l - x l)) - 2 * Z k l * (x k * x l)) + ∑ k ∈ range K, ∑ l ∈ range K, (F k l * ((-x) k * (-x) l - x k * x l) + D k l * (x k * x l) - (fun x x_1 => 0) k l * (((-x) k - x k) * ((-x) l - x l)) - 2 * Z k l * ((-x) k * x l)) = 2 * QF K D x
    simp only [QF, ← sum_add_distrib, mul_sum, Pi.neg_apply]; congr! 2; ring) fun k hk l hl => (b k hk l hl).imp And.left id
  --> a3 : ∑ k ∈ range K, ∑ l ∈ range K, D k l * ((dp (ee 1 (o k) (u k))) (ee 1 (o l) (u l)) + (dp (ee sg (o k) (u k))) (ee sg (o l) (u l))) ≤ ∑ k ∈ range K, ∑ l ∈ range K, 2 * D k l * (ip (o k)) (o l) * gam (u k) (u l)
  refine le_trans (le_of_eq ?_) (sub_nonpos.2 ((sub_nonpos.2 a3).trans (add_nonneg a1 a2)))
  simp only [ee_comm sg_sq, ee_comm (e := 1) (by simp), mul_sum, ← sum_add_distrib, ← sum_sub_distrib, Yv]
  refine sum_congr rfl fun k hk => sum_congr rfl fun l hl => ?_
  --> k : ℕ;  hk : k ∈ range K;  l : ℕ;  hl : l ∈ range K  ⊢ (long)
  rcases b k hk l hl with ⟨-, e⟩ | e
  --> e : Z k l = 0  ⊢ (long)
  · rw [e]; ring
  --> e : o k = o l  ⊢ (long)
  · rw [← e]; linear_combination -2 * Z k l * ee_Z (u k) (o k) (u l)

lemma mul_Y (f u o : L) : HI (fun x : Cfg => (∑ j, f (x j)) * ψ x * (Yv u o).1 x) (gam (f * u) o - gam (f * o) u) := by
  have A : ∀ i j, HI (fun x : Cfg => f (x j) * (ψ x * (Eo i u o - Eo i o u).1 x)) (if j = i then g1 i (f * u) o - g1 i (f * o) u else 0) := fun i j => by
    --> i j : Fin 42
    --> ⊢ HI (fun x => ↑f (x j) * (ψ x * ↑(Eo i u o - Eo i o u) x)) (if j = i then g1 i (f * u) o - g1 i (f * o) u else 0)
    split_ifs with h
    --> h : j = i
    --> ⊢ HI (fun x => ↑f (x j) * (ψ x * ↑(Eo i u o - Eo i o u) x)) (g1 i (f * u) o - g1 i (f * o) u)
    · subst h; /-> ⊢ HI (fun x => ↑f (x j) * (ψ x * ↑(Eo j u o - Eo j o u) x)) (g1 j (f * u) o - g1 j (f * o) u) -/ exact ((dp_hi Ps (Eo j (f * u) o)).sub (dp_hi Ps (Eo j (f * o) u))).cg fun x => by simp [Eo_f, Ps]; /-> x : Cfg  ⊢ ψ x * (↑f (x j) * ↑u (x j) * (ip o) (sl j x)) - ψ x * (↑f (x j) * ↑o (x j) * (ip u) (sl j x)) = ↑f (x j) * (ψ x * (↑u (x j) * (ip o) (sl j x) - ↑o (x j) * (ip u) (sl j x))) -/ ring
    --> h : ¬j = i  ⊢ HI (fun x => ↑f (x j) * (ψ x * ↑(Eo i u o - Eo i o u) x)) 0
    · have a := ((f.d.bd.comp (measurable_pi_apply j)).dec (psi_d.mul (DSd (Eo i u o - Eo i o u)))).hi
      --> a : HI (fun x => ↑f (x j) * (ψ x * ↑(Eo i u o - Eo i o u) x)) (∫ (x : Cfg), ↑f (x j) * (ψ x * ↑(Eo i u o - Eo i o u) x))
      refine ⟨a.1, (a.sl i).eq .zero fun x => mul_eq_zero_of_right _ ?_⟩
      --> x : Cfg
      --> ⊢ ∫ (y : Space), ↑f (update x i y j) * (ψ (update x i y) * ↑(Eo i u o - Eo i o u) (update x i y)) = 0
      rw [← show f (x j) * ip (ip o (sl i x) • u - ip u (sl i x) • o) (sl i x) = 0 by simp [mul_comm], ip_def (_ - _), ← integral_const_mul]
      --> ⊢ … = ∫ (a : Space), ↑f (x j) * (↑((ip o) (sl i x) • u - (ip u) (sl i x) • o) a * ↑(sl i x) a)
      congr 1; ext y; simp only [update_of_ne h, Submodule.coe_sub, Pi.sub_apply, Eo_f, sl_upd, update_self, L.sub_f, L.smul_f, sl_f]; /-> y : Space  ⊢ ↑f (x j) * (ψ (update x i y) * (↑u y * (ip o) (sl i x) - ↑o y * (ip u) (sl i x))) = ↑f (x j) * (((ip o) (sl i x) * ↑u y - (ip u) (sl i x) * ↑o y) * ψ (update x i y)) -/ ring
  refine (HI.sum univ fun i _ => HI.sum univ fun j _ => A i j).cg (fun x => ?_) (by simp [gam])
  --> x : Cfg
  --> ⊢ ∑ i, ∑ i_1, ↑f (x i_1) * (ψ x * ↑(Eo i u o - Eo i o u) x) = (∑ j, ↑f (x j)) * ψ x * ↑(Yv u o) x
  simp only [← sum_mul, ← mul_sum]; /-> ⊢ (∑ i, ↑f (x i)) * (ψ x * ∑ i, ↑(Eo i u o - Eo i o u) x) = (∑ i, ↑f (x i)) * ψ x * ↑(Yv u o) x -/ simp [Yv, ee, mul_assoc]
lemma PW.val {K u o G q} (y : YB K u o G q) (Φ : Cfg → HS) (e : ℕ → HS) (f : ℕ → L) (c : ℕ → ℝ)
    (h : ∀ x, ∀ k < K, inner ℝ (Φ x) (e k) = ∑ j, f k (x j) - c k) (g : ∀ k < K, ∀ l < K, G k l = inner ℝ (e k) (e l)) :
    PW (fun x => inner ℝ (Φ x) (Φ x) / 2) fun w => ∑ k ∈ range K, (ip (f k * u k) w * ip (o k) w - ip (f k * o k) w * ip (u k) w) + q w := by
  obtain ⟨r, a, b⟩ := y
  --> r : ℝ;  a : EQ q r
  --> b : 2 * r + ∑ k ∈ range K, ∑ l ∈ range K, G k l * (dp (Yv (u k) (o k))) (Yv (u l) (o l)) ≤ 0
  refine ⟨_, _, _, _, (HI.sum (range K) fun k _ => (mul_Y (f k) (u k) (o k)).sub ((dp_hi Ps (Yv (u k) (o k))).cm (c k))).sub
    ((HI.sum (range K) fun k _ => HI.sum (range K) fun l _ => (dp_hi (Yv (u k) (o k)) (Yv (u l) (o l))).cm (G k l)).cm (1 / 2)),
    (EQ.sum _ fun k => (EQ.g _ _).sub (EQ.g _ _)).add a, ?_, fun x => ?_, fun _ => le_rfl⟩
  --> ⊢ ∑ i ∈ range K, (gam (f i * u i) (o i) - gam (f i * o i) (u i)) + r ≤ ∑ i ∈ range K, (gam (f i * u i) (o i) - gam (f i * o i) (u i) - c i * (dp Ps) (Yv (u i) (o i))) - 1 / 2 * ∑ i ∈ range K, ∑ i_1 ∈ range K, G i i_1 * (dp (Yv (u i) (o i))) (Yv (u i_1) (o i_1))
  · simp only [ps_Y, mul_zero, sub_zero]; /-> ⊢ … ≤ ∑ i ∈ range K, (gam (f i * u i) (o i) - gam (f i * o i) (u i)) - … -/ linarith
  --> x : Cfg
  --> ⊢ ∑ i ∈ range K, ((∑ j, ↑(f i) (x j)) * ψ x * ↑(Yv (u i) (o i)) x - c i * (↑Ps x * ↑(Yv (u i) (o i)) x)) - 1 / 2 * ∑ i ∈ range K, ∑ i_1 ∈ range K, G i i_1 * (↑(Yv (u i) (o i)) x * ↑(Yv (u i_1) (o i_1)) x) ≤ (fun x => inner ℝ (Φ x) (Φ x) / 2) x * ψ x ^ 2
  · set v := ∑ k ∈ range K, (Yv (u k) (o k)).1 x • e k with hv
    have := real_inner_self_nonneg (x := ψ x • Φ x - v)
    --> this : 0 ≤ inner ℝ (ψ x • Φ x - v) (ψ x • Φ x - v)
    rw [real_inner_sub_sub_self, real_inner_smul_left, real_inner_smul_left, real_inner_smul_right] at this
    --> this : 0 ≤ ψ x * (ψ x * inner ℝ (Φ x) (Φ x)) - 2 * (ψ x * inner ℝ (Φ x) v) + inner ℝ v v
    have e1 : ψ x * inner ℝ (Φ x) v = ∑ k ∈ range K, ((∑ j, f k (x j)) * ψ x * (Yv (u k) (o k)).1 x - c k * (Ps.1 x * (Yv (u k) (o k)).1 x)) := by
      rw [hv, inner_sum, mul_sum]; refine sum_congr rfl fun k hk => ?_; rw [real_inner_smul_right, h x k (mem_range.1 hk)]; simp only [Ps]; /-> k : ℕ;  hk : k ∈ range K  ⊢ ψ x * (↑(Yv (u k) (o k)) x * (∑ j, ↑(f k) (x j) - c k)) = … - c k * (ψ x * ↑(Yv (u k) (o k)) x) -/ ring
    have e2 : inner ℝ v v = ∑ k ∈ range K, ∑ l ∈ range K, G k l * ((Yv (u k) (o k)).1 x * (Yv (u l) (o l)).1 x) := by
      rw [hv, sum_inner]; refine sum_congr rfl fun k hk => ?_; rw [inner_sum]; refine sum_congr rfl fun l hl => ?_
      --> k : ℕ;  hk : k ∈ range K;  l : ℕ;  hl : l ∈ range K
      --> ⊢ inner ℝ (↑(Yv (u k) (o k)) x • e k) (↑(Yv (u l) (o l)) x • e l) = …
      rw [real_inner_smul_right, real_inner_smul_left, g k (mem_range.1 hk) l (mem_range.1 hl)]; /-> ⊢ ↑(Yv (u l) (o l)) x * (↑(Yv (u k) (o k)) x * inner ℝ (e k) (e l)) = inner ℝ (e k) (e l) * … -/ ring
    linarith

def PS (S : Space × Space → ℝ) (x : Cfg) : ℝ := ∑ i, ∑ j ∈ univ.erase i, S (x i, x j)
def SC (n : ℕ) (z : ℕ → L) (w : ℕ → ℝ) (S : Space × Space → ℝ) : Prop := Bd S ∧ ∀ φ : Space × Space → ℝ, Dec φ →
  ∑ a ∈ range n, ∑ b ∈ range n, w a * w b * (∫ p : Space × Space, z a p.1 * z b p.2 * φ p) ^ 2 ≤ ∫ p, S p * φ p ^ 2
lemma site_one {n z w S} (s : SC n z w S) (K : ℕ) (u o : ℕ → L) (c : ℝ) (C : ℕ → ℝ) :
    PW (fun x => (PS S x + c ^ 2 + ∑ k ∈ range K, ∑ l ∈ range K, C k * C l * dp (Yv (u k) (o k)) (Yv (u l) (o l))) / 2)
    fun v => ∑ a ∈ range n, w a * (c * (ip (z a) v * ip (z a) v) - 1 / 2 * ∑ b ∈ range n, w b * ip (z a) (z b) * (ip (z a) v * ip (z b) v)
      + ∑ k ∈ range K, C k * (ip (z a) (u k) * (ip (z a) v * ip (o k) v) - ip (z a) (o k) * (ip (z a) v * ip (u k) v))) := by
  set F := ∑ a ∈ range n, w a • ee 1 (z a) (z a) with hF
  set Y := ∑ k ∈ range K, C k • Yv (u k) (o k) with hY
  have e1 : ∑ k ∈ range K, ∑ l ∈ range K, C k * C l * dp (Yv (u k) (o k)) (Yv (u l) (o l)) = dp Y Y := by
    rw [sum_comm]; simp only [hY, map_sum, map_smul, LinearMap.sum_apply, LinearMap.smul_apply, smul_eq_mul, mul_sum]; congr! 2; /-> a✝¹ : x✝¹ ∈ range K;  a✝ : x✝ ∈ range K  ⊢ C x✝ * C x✝¹ * (dp (Yv (u x✝) (o x✝))) (Yv (u x✝¹) (o x✝¹)) = C x✝¹ * (C x✝ * (dp (Yv (u x✝) (o x✝))) (Yv (u x✝¹) (o x✝¹))) -/ ring
  have e2 : dp Ps Y = 0 := by simp [hY, ps_Y]
  have e3 : dp Ps F = ∑ a ∈ range n, w a * gam (z a) (z a) := by simp [hF, ps_ee]
  have fl : ∀ X, dp F X = ∑ a ∈ range n, w a * dp (ee 1 (z a) (z a)) X := fun X => by simp [hF]
  have e4 : dp F Y = ∑ a ∈ range n, w a * ∑ k ∈ range K, C k * (ip (z a) (u k) * gam (z a) (o k) - ip (z a) (o k) * gam (z a) (u k)) := by
    rw [fl]; /-> ⊢ ∑ a ∈ range n, w a * (dp (ee 1 (z a) (z a))) Y = … -/ simp only [hY, map_sum, map_smul, smul_eq_mul, Yv, map_sub, ee_comm (e := 1) (by simp)]
  have d := fun i j : Fin 42 => (s.1.comp (h := fun x : Cfg => (x i, x j)) (by fun_prop)).dec psi_d.sq
  --> d : ∀ (i j : Fin 42), Dec fun x => S (x i, x j) * ψ x ^ 2
  have e5 : dp F F ≤ ∑ a ∈ range n, w a * ∑ b ∈ range n, w b * ip (z a) (z b) * gam (z a) (z b) + ∑ i, ∑ j ∈ univ.erase i, ∫ x : Cfg, S (x i, x j) * ψ x ^ 2 := by
    rw [fl]; simp only [hF, map_sum, map_smul, smul_eq_mul, dp_ee, gam, mul_sum, sum_comm (s := range n) (t := (univ : Finset (Fin 42))), Pi.one_apply, one_mul]
    --> ⊢ ∑ x, ∑ y, ∑ x_1 ∈ range n, ∑ i ∈ range n, w x_1 * (w i * (dp (Eo x (z x_1) (z x_1))) (Eo y (z i) (z i))) ≤ ∑ y, ∑ x ∈ range n, ∑ i ∈ range n, w x * (w i * (ip (z x)) (z i) * g1 y (z x) (z i)) + …
    rw [← sum_add_distrib]; refine sum_le_sum fun i _ => ?_
    --> i : Fin 42;  x✝ : i ∈ univ
    --> ⊢ ∑ y, ∑ x ∈ range n, ∑ i_1 ∈ range n, w x * (w i_1 * (dp (Eo i (z x) (z x))) (Eo y (z i_1) (z i_1))) ≤ ∑ x ∈ range n, ∑ i_1 ∈ range n, w x * (w i_1 * (ip (z x)) (z i_1) * g1 i (z x) (z i_1)) + …
    rw [← add_sum_erase _ _ (mem_univ i)]
    --> ⊢ ∑ x ∈ range n, ∑ i_1 ∈ range n, w x * (w i_1 * (dp (Eo i (z x) (z x))) (Eo i (z i_1) (z i_1))) + ∑ x ∈ univ.erase i, ∑ x_1 ∈ range n, ∑ i_1 ∈ range n, w x_1 * (w i_1 * (dp (Eo i (z x_1) (z x_1))) (Eo x (z i_1) (z i_1))) ≤ …
    refine add_le_add (by simp only [Eo_same, mul_assoc, le_rfl]) (sum_le_sum fun j hj => ?_)
    --> j : Fin 42;  hj : j ∈ univ.erase i
    --> ⊢ ∑ x ∈ range n, ∑ i_1 ∈ range n, w x * (w i_1 * (dp (Eo i (z x) (z x))) (Eo j (z i_1) (z i_1))) ≤ ∫ (x : Cfg), S (x i, x j) * ψ x ^ 2
    have ne := (ne_of_mem_erase hj).symm
    --> ne : i ≠ j
    refine (HI.sum _ fun a _ => HI.sum _ fun b _ => ((Eo_diff ne (z a) (z a) (z b) (z b)).cm (w b)).cm (w a)).le ((d i j).sl2 ne) fun x => ?_
    --> x : Cfg
    --> ⊢ ∑ i_1 ∈ range n, ∑ i_2 ∈ range n, w i_1 * (w i_2 * (rho (x i) * rho (x j) * (amp i j (z i_1) (z i_2) x * amp i j (z i_1) (z i_2) x))) ≤ rho (x i) * rho (x j) * ∫ (p : Space × Space), S (up2 i j x p i, up2 i j x p j) * ψ (up2 i j x p) ^ 2
    refine le_trans (le_of_eq ?_) ((mul_le_mul_of_nonneg_left (s.2 _ (psi_d.two ne x)) (mul_nonneg (rho_nn (x i)) (rho_nn (x j)))).trans_eq ?_)
    --> ⊢ … = rho (x i) * rho (x j) * ∑ a ∈ range n, ∑ b ∈ range n, w a * w b * (∫ (p : Space × Space), ↑(z a) p.1 * ↑(z b) p.2 * ψ (up2 i j x p)) ^ 2
    · simp only [mul_sum, amp]; refine sum_congr rfl fun k _ => sum_congr rfl fun l _ => ?_; /-> k : ℕ;  x✝¹ : k ∈ range n;  l : ℕ;  x✝ : l ∈ range n  ⊢ w k * (w l * (rho (x i) * rho (x j) * ((∫ (p : Space × Space), ↑(z k) p.1 * ↑(z l) p.2 * ψ (up2 i j x p)) * ∫ (p : Space × Space), ↑(z k) p.1 * ↑(z l) p.2 * ψ (up2 i j x p)))) = rho (x i) * rho (x j) * (w k * w l * (∫ (p : Space × Space), ↑(z k) p.1 * ↑(z l) p.2 * ψ (up2 i j x p)) ^ 2) -/ ring
    --> ⊢ rho (x i) * rho (x j) * ∫ (p : Space × Space), S p * ψ (up2 i j x p) ^ 2 = …
    · simp only [up2, update_self, update_of_ne ne]
  rw [e1]
  --> ⊢ PW (fun x => (PS S x + c ^ 2 + (dp Y) Y) / 2) …
  refine ⟨_, _, _, _, ((HI.sum univ fun i _ => HI.sum (univ.erase i) fun j _ => (d i j).hi).add (psi_hi.cm (c ^ 2 + dp Y Y))).cm (1 / 2),
    .sum _ fun a => ((((EQ.g _ _).cm _).sub ((EQ.sum _ fun b => (EQ.g _ _).cm _).cm _)).add (.sum _ fun k => (((EQ.g _ _).cm _).sub ((EQ.g _ _).cm _)).cm _)).cm _,
    ?_, fun x => ?_, fun _ => le_rfl⟩
  --> ⊢ ∑ i ∈ range n, w i * (c * gam (z i) (z i) - 1 / 2 * ∑ i_1 ∈ range n, w i_1 * (ip (z i)) (z i_1) * gam (z i) (z i_1) + ∑ i_1 ∈ range K, C i_1 * ((ip (z i)) (u i_1) * gam (z i) (o i_1) - (ip (z i)) (o i_1) * gam (z i) (u i_1))) ≤ 1 / 2 * ((∑ i, ∑ i_1 ∈ univ.erase i, ∫ (x : Cfg), S (x i, x i_1) * ψ x ^ 2) + (c ^ 2 + (dp Y) Y) * 1)
  · have := dp_nn (F - c • Ps - Y)
    --> this : 0 ≤ (dp (F - c • Ps - Y)) (F - c • Ps - Y)
    simp only [map_sub, map_smul, LinearMap.sub_apply, LinearMap.smul_apply, smul_eq_mul, dp_ps, dp_comm Y Ps, dp_comm F Ps, dp_comm Y F, e2] at this
    --> this : 0 ≤ (dp F) F - c * (dp Ps) F - (dp F) Y - c * ((dp Ps) F - c * 1 - 0) - ((dp F) Y - c * 0 - (dp Y) Y)
    simp only [mul_add (w _), mul_sub (w _), sum_add_distrib, mul_left_comm (w _) c, mul_left_comm (w _) (1 / 2)]
    --> ⊢ ∑ x ∈ range n, (c * (w x * gam (z x) (z x)) - 1 / 2 * (w x * ∑ i ∈ range n, w i * (ip (z x)) (z i) * gam (z x) (z i))) + ∑ x ∈ range n, w x * ∑ i ∈ range K, C i * ((ip (z x)) (u i) * gam (z x) (o i) - (ip (z x)) (o i) * gam (z x) (u i)) ≤ …
    rw [sum_sub_distrib, ← mul_sum, ← mul_sum, ← e3, ← e4]; /-> ⊢ c * (dp Ps) F - 1 / 2 * ∑ i ∈ range n, w i * ∑ i_1 ∈ range n, w i_1 * (ip (z i)) (z i_1) * gam (z i) (z i_1) + (dp F) Y ≤ … -/ linarith
  --> x : Cfg
  --> ⊢ 1 / 2 * (∑ i, ∑ i_1 ∈ univ.erase i, S (x i, x i_1) * ψ x ^ 2 + (c ^ 2 + (dp Y) Y) * ψ x ^ 2) ≤ … x * ψ x ^ 2
  · simp only [PS, ← sum_mul]; /-> ⊢ 1 / 2 * ((∑ i, ∑ i_1 ∈ univ.erase i, S (x i, x i_1)) * ψ x ^ 2 + (c ^ 2 + (dp Y) Y) * ψ x ^ 2) ≤ (∑ i, ∑ j ∈ univ.erase i, S (x i, x j) + c ^ 2 + (dp Y) Y) / 2 * ψ x ^ 2 -/ linarith
lemma PW.site {K u o G q} (y : YB K u o G q) {n m z} {w C : ℕ → ℕ → ℝ} {S : ℕ → Space × Space → ℝ} (c : ℕ → ℝ) (s : ∀ t < m, SC n z (w t) (S t))
    (g : ∀ k l, G k l = ∑ t ∈ range m, C t k * C t l) :
    PW (fun x => ∑ t ∈ range m, (PS (S t) x + c t ^ 2) / 2)
    fun v => ∑ t ∈ range m, ∑ a ∈ range n, w t a * (c t * (ip (z a) v * ip (z a) v) - 1 / 2 * ∑ b ∈ range n, w t b * ip (z a) (z b) * (ip (z a) v * ip (z b) v)
      + ∑ k ∈ range K, C t k * (ip (z a) (u k) * (ip (z a) v * ip (o k) v) - ip (z a) (o k) * (ip (z a) v * ip (u k) v))) + q v := by
  obtain ⟨r, a, b⟩ := y
  --> r : ℝ;  a : EQ q r
  --> b : 2 * r + ∑ k ∈ range K, ∑ l ∈ range K, G k l * (dp (Yv (u k) (o k))) (Yv (u l) (o l)) ≤ 0
  have : PW (fun _ => r) q := ⟨_, _, _, _, psi_hi.cm r, a, by simp, fun _ => le_rfl, fun _ => le_rfl⟩
  --> this : PW (fun x => r) q
  refine ((PW.sum m fun t h => site_one (s t h) K u o (c t) (C t)).add this).mono (fun x => ?_) fun _ => le_rfl
  --> x : Cfg
  --> ⊢ ∑ i ∈ range m, (PS (S i) x + c i ^ 2 + ∑ k ∈ range K, ∑ l ∈ range K, C i k * C i l * (dp (Yv (u k) (o k))) (Yv (u l) (o l))) / 2 + r ≤ …
  simp only [g, sum_mul, sum_comm (s := range K) (t := range m)] at b
  --> b : 2 * r + ∑ y ∈ range m, ∑ x ∈ range K, ∑ x_1 ∈ range K, C y x * C y x_1 * (dp (Yv (u x) (o x))) (Yv (u x_1) (o x_1)) ≤ 0
  simp only [← sum_div, sum_add_distrib]; /-> ⊢ (∑ x_1 ∈ range m, PS (S x_1) x + ∑ x ∈ range m, c x ^ 2 + ∑ x ∈ range m, ∑ k ∈ range K, ∑ l ∈ range K, C x k * C x l * …) / 2 + r ≤ (∑ x_1 ∈ range m, PS (S x_1) x + ∑ x ∈ range m, c x ^ 2) / 2 -/ linarith

lemma ae_ne : ∀ᵐ x : Cfg, ∀ i j, i ≠ j → x i ≠ x j := by
  refine ae_all_iff.2 fun i => ae_all_iff.2 fun j => eventually_imp_distrib_left.2 fun n => ?_
  --> i j : Fin 42;  n : i ≠ j  ⊢ ∀ᵐ (x : Cfg), x i ≠ x j
  have := Measure.addHaar_submodule (volume : Measure Cfg) (LinearMap.eqLocus (LinearMap.proj (R := ℝ) (φ := fun _ : Fin 42 => Space) i) (LinearMap.proj j)) fun h => by
    --> h : (LinearMap.proj i).eqLocus (LinearMap.proj j) = ⊤  ⊢ False
    have := h.ge (Submodule.mem_top (x := Pi.single j (EuclideanSpace.single 0 1)))
    --> this : Pi.single j (EuclideanSpace.single 0 1) ∈ (LinearMap.proj i).eqLocus (LinearMap.proj j)
    simp [n, eq_comm (a := (0:Space))] at this
  --> this : volume ↑((LinearMap.proj i).eqLocus (LinearMap.proj j)) = 0
  rw [ae_iff]; simp only [not_not]; /-> ⊢ volume {a | a i = a j} = 0 -/ exact this
lemma PW.fin {U q} (a : PW U q) {V : Cfg → ℝ} (i : Integrable fun x => V x * ψ x ^ 2) (E : ℝ) (h : ∀ x : Cfg, (∀ i j, i ≠ j → x i ≠ x j) → U x + E ≤ V x)
    (k : ∀ w, 0 ≤ TT w w + q w) : E ≤ ∫ x, (kinetic (fun _ => 1) ψ x + V x * ψ x ^ 2) := by
  obtain ⟨Z, p, r, s, a1, a2, a3, a4, a5⟩ := a
  --> Z : Cfg → ℝ;  p : L → ℝ;  r s : ℝ;  a1 : HI Z r;  a2 : EQ p s;  a3 : s ≤ r
  --> a4 : ∀ (x : Cfg), Z x ≤ U x * ψ x ^ 2;  a5 : ∀ (w : L), q w ≤ p w
  have d : ∀ i : Fin 42, Dec fun x => ∑ k, fderiv ℝ ψ x (Pi.single i (EuclideanSpace.single k 1)) ^ 2 / (2 * 1) := fun i =>
    Dec.sum _ fun k => (cfg_cs ((cd.continuous_fderiv (by simp)).clm_apply continuous_const) (cs.fderiv_apply ℝ _)).sq.mulb (.const _)
  have t := HI.sum univ fun i _ => (d i).hi
  --> t : HI (fun x => ∑ i, ∑ k, (fderiv ℝ ψ x) (Pi.single i (EuclideanSpace.single k 1)) ^ 2 / (2 * 1)) (∑ i, ∫ (x : Cfg), ∑ k, (fderiv ℝ ψ x) (Pi.single i (EuclideanSpace.single k 1)) ^ 2 / (2 * 1))
  have t2 : EQ (fun w => TT w w) _ := HI.sum univ fun i _ => ((d i).hi.sl i).cg fun x => by
    --> i : Fin 42;  x✝ : i ∈ univ;  x : Cfg
    --> ⊢ rho (x i) * ∫ (y : Space), ∑ k, (fderiv ℝ ψ (update x i y)) (Pi.single i (EuclideanSpace.single k 1)) ^ 2 / (2 * 1) = rho (x i) * (fun w => (TT w) w) (sl i x)
    simp only [TT_def, ← integral_div, sum_div, mul_one, pow_two]; congr 2; ext y; congr! 2 with k
    --> y : Space;  k : Fin 3;  a✝ : k ∈ univ
    --> ⊢ … * (fderiv ℝ ψ (update x i y)) (Pi.single i (EuclideanSpace.single k 1)) = pd k (↑(sl i x)) y * pd k (↑(sl i x)) y
    have := ((cd.differentiable (by simp) _).hasFDerivAt.comp y (hasFDerivAt_update (𝕜 := ℝ) (i := i) x y)).fderiv
    --> this : fderiv ℝ (ψ ∘ update x i) y = fderiv ℝ ψ (update x i y) ∘SL ContinuousLinearMap.pi (Pi.single i (ContinuousLinearMap.id ℝ Space))
    have e : pd k (sl i x) y = fderiv ℝ ψ (update x i y) (Pi.single i (EuclideanSpace.single k 1)) := by
      unfold pd; erw [this]; rw [ContinuousLinearMap.comp_apply]; congr 1; funext j
      --> j : Fin 42
      --> ⊢ (ContinuousLinearMap.pi (Pi.single i (ContinuousLinearMap.id ℝ Space))) (EuclideanSpace.single k 1) j = Pi.single i (EuclideanSpace.single k 1) j
      rcases eq_or_ne j i with rfl | n <;> simp [*]
    rw [e]
  --> t2 : EQ (fun w => (TT w) w) (∑ i, ∫ (x : Cfg), ∑ k, (fderiv ℝ ψ x) (Pi.single i (EuclideanSpace.single k 1)) ^ 2 / (2 * 1))
  have b := HI.zero.le (t2.add a2) fun x => sum_nonneg fun i _ => mul_nonneg (rho_nn _) (by linarith [k (sl i x), a5 (sl i x)])
  --> b : 0 ≤ (∑ i, ∫ (x : Cfg), ∑ k, (fderiv ℝ ψ x) (Pi.single i (EuclideanSpace.single k 1)) ^ 2 / (2 * 1)) + s
  have c := (t.add a1).add (psi_hi.cm E)
  --> c : HI (fun x => ∑ i, ∑ k, (fderiv ℝ ψ x) (Pi.single i (EuclideanSpace.single k 1)) ^ 2 / (2 * 1) + Z x + E * ψ x ^ 2) ((∑ i, ∫ (x : Cfg), ∑ k, (fderiv ℝ ψ x) (Pi.single i (EuclideanSpace.single k 1)) ^ 2 / (2 * 1)) + r + E * 1)
  have := integral_mono_ae c.1 (t.1.add i) (ae_ne.mono fun x hx => by
    --> x : Cfg;  hx : ∀ (i j : Fin 42), i ≠ j → x i ≠ x j
    --> ⊢ (fun x => ∑ i, ∑ k, (fderiv ℝ ψ x) (Pi.single i (EuclideanSpace.single k 1)) ^ 2 / (2 * 1) + Z x + E * ψ x ^ 2) x ≤ ((fun x => ∑ i, ∑ k, (fderiv ℝ ψ x) (Pi.single i (EuclideanSpace.single k 1)) ^ 2 / (2 * 1)) + fun x => V x * ψ x ^ 2) x
    simp only [Pi.add_apply]; /-> ⊢ … ≤ … + V x * ψ x ^ 2 -/ nlinarith [a4 x, h x hx, sq_nonneg (ψ x)])
  --> this : ∫ (x : Cfg), ∑ i, ∑ k, (fderiv ℝ ψ x) (Pi.single i (EuclideanSpace.single k 1)) ^ 2 / (2 * 1) + Z x + E * ψ x ^ 2 ≤ ∫ (x : Cfg), ((fun x => ∑ i, ∑ k, (fderiv ℝ ψ x) (Pi.single i (EuclideanSpace.single k 1)) ^ 2 / (2 * 1)) + fun x => V x * ψ x ^ 2) x
  rw [c.2] at this; /-> this : (∑ i, ∫ (x : Cfg), …) + r + E * 1 ≤ … -/ exact le_trans (by linarith) this
end LB
end
end

section
open MeasureTheory Real Finset Filter Topology Function
noncomputable section
namespace LB

def Vt (x : Cfg) : ℝ := coulomb nuclei x + nuclearRepulsion nuclei
def VN (y : Space) : ℝ := (nuclei.map fun n => n.1 / ‖y - n.2‖).sum
lemma VN_int {F : Cfg → ℝ} (h : Dec F) (i) : Integrable fun x : Cfg => VN (x i) * F x := by
  unfold VN; induction nuclei with
  --> ⊢ Integrable (fun x => (List.map (fun n => n.1 / ‖x i - n.2‖) []).sum * F x) volume
  | nil => simp
  | cons a l ih =>
    --> a : ℝ × Space;  l : List (ℝ × Space)
    --> ih : Integrable (fun x => (List.map (fun n => n.1 / ‖x i - n.2‖) l).sum * F x) volume
    --> ⊢ Integrable (fun x => (List.map (fun n => n.1 / ‖x i - n.2‖) (a :: l)).sum * F x) volume
    refine (((cou_int h i (c := fun _ => a.2) measurable_const fun _ _ => rfl).const_mul a.1).add ih).congr (.of_forall fun x => ?_)
    --> x : Cfg
    --> ⊢ ((fun x => a.1 * (1 / ‖x i - a.2‖ * F x)) + fun x => (List.map (fun n => n.1 / ‖x i - n.2‖) l).sum * F x) x = … x
    simp only [Pi.add_apply, List.map_cons, List.sum_cons]; /-> ⊢ a.1 * (1 / ‖x i - a.2‖ * F x) + … = (a.1 / ‖x i - a.2‖ + (List.map (fun n => n.1 / ‖x i - n.2‖) l).sum) * F x -/ ring
lemma VE_int {F : Cfg → ℝ} (h : Dec F) {i j} (n : j ≠ i) : Integrable fun x : Cfg => 1 / ‖x i - x j‖ * F x :=
  cou_int h i (measurable_pi_apply j) fun _ _ => update_of_ne n ..
lemma Vt_hi {F : Cfg → ℝ} (h : Dec F) : HI (fun x => Vt x * F x)
    (∑ i, (∑ j ∈ Iio i, (∫ x : Cfg, 1 / ‖x i - x j‖ * F x) - ∫ x : Cfg, VN (x i) * F x) + nuclearRepulsion nuclei * ∫ x, F x) :=
  ((HI.sum univ fun i _ => (HI.sum (Iio i) fun j hj => ⟨VE_int h (mem_Iio.1 hj).ne, rfl⟩).sub ⟨VN_int h i, rfl⟩).add (h.hi.cm (nuclearRepulsion nuclei))).cg fun x => by
    --> ⊢ ∑ i, (∑ i_1 < i, 1 / ‖x i - x i_1‖ * F x - VN (x i) * F x) + nuclearRepulsion nuclei * F x = Vt x * F x
    simp only [Vt, coulomb, VN, add_mul, sum_mul, sub_mul]
def dv (i : Fin 42) (k : Fin 3) : Cfg := Pi.single i (EuclideanSpace.single k 1)
lemma cutoff {ψ : Cfg → ℝ} (cd : ContDiff ℝ (⊤ : ℕ∞) ψ) (pl : Pauli 21 ψ) (d : Dec ψ) (dk : ∀ i k, Dec fun x => fderiv ℝ ψ x (dv i k))
    (pos : 0 < ∫ x, ψ x ^ 2) {E : ℝ} (lb : ∀ φ, (molecule 42 21 nuclei).IsState φ → E ≤ (molecule 42 21 nuclei).energy φ) :
    E * ∫ x, ψ x ^ 2 ≤ ∫ x, (kinetic (fun _ => 1) ψ x + Vt x * ψ x ^ 2) := by
  obtain ⟨χ, c1, c2, c3, c4⟩ : ∃ χ : Cfg → ℝ, ContDiff ℝ (⊤ : ℕ∞) χ ∧ HasCompactSupport χ ∧ χ 0 = 1 ∧ ∀ x (e : Equiv.Perm (Fin 42)), χ (x ∘ e) = χ x := by
    let b : ContDiffBump (0 : Space) := ⟨1, 2, one_pos, one_lt_two⟩
    refine ⟨fun x => ∏ i, b (x i), contDiff_prod fun i _ => b.contDiff.comp (contDiff_apply ℝ _ i), ?_, prod_eq_one fun i _ => b.one_of_mem_closedBall (by simp [b]),
      fun x e => e.prod_comp univ (fun i => b (x i)) (by simp)⟩
    --> ⊢ HasCompactSupport fun x => ∏ i, ↑b (x i)
    refine .intro (isCompact_univ_pi fun _ => b.hasCompactSupport) fun x hx => ?_
    --> x : Cfg;  hx : x ∉ Set.univ.pi fun x => tsupport ↑b  ⊢ ∏ i, ↑b (x i) = 0
    simp only [Set.mem_univ_pi, not_forall] at hx; obtain ⟨i, hi⟩ := hx
    --> i : Fin 42;  hi : x i ∉ tsupport ↑b
    exact prod_eq_zero (mem_univ i) (image_eq_zero_of_notMem_tsupport hi)
  have cc := c1.continuous; have cf := c1.continuous_fderiv (by simp)
  --> cc : Continuous χ;  cf : Continuous (fderiv ℝ χ)
  have b0 : Bd χ := ⟨cc.measurable, cc.bounded_above_of_compact_support c2⟩
  have cv : ∀ v, Continuous fun x => fderiv ℝ χ x v := fun v => cf.clm_apply continuous_const
  have b1 : ∀ v, Bd fun x => fderiv ℝ χ x v := fun v => ⟨(cv v).measurable, (cv v).bounded_above_of_compact_support (c2.fderiv_apply ℝ v)⟩
  have key : ∀ (B F : Cfg → ℝ), Bd B → Continuous B → Integrable F → ∃ r : ℝ → ℝ, Continuous r ∧ ∀ t : ℝ, HI (fun x => B (t • x) * F x) (r t) := by
    rintro B F ⟨-, C, h⟩ c i
    --> B F : Cfg → ℝ;  C : ℝ;  h : ∀ (x : Cfg), |B x| ≤ C;  c : Continuous B;  i : Integrable F volume
    have I : ∀ t : ℝ, Integrable fun x => B (t • x) * F x := fun t => i.bdd_mul (Continuous.aestronglyMeasurable (by fun_prop)) (.of_forall fun _ => h _)
    exact ⟨_, continuous_of_dominated (bound := fun x => C * ‖F x‖) (fun t => (I t).1) (fun t => .of_forall fun x => by rw [norm_mul]; gcongr; /-> t : ℝ;  x : Cfg  ⊢ ‖B (t • x)‖ ≤ C -/ exact h _)
      (i.norm.const_mul C) (.of_forall fun x => by fun_prop), fun t => ⟨I t, rfl⟩⟩
  obtain ⟨n, cn, hn⟩ := key _ _ b0.sq (by fun_prop) d.sq.int
  --> n : ℝ → ℝ;  cn : Continuous n;  hn : ∀ (t : ℝ), HI (fun x => χ (t • x) ^ 2 * ψ x ^ 2) (n t)
  obtain ⟨v, cV, hv⟩ := key _ _ b0.sq (by fun_prop) (Vt_hi d.sq).1
  --> v : ℝ → ℝ;  cV : Continuous v;  hv : ∀ (t : ℝ), HI (fun x => χ (t • x) ^ 2 * (Vt x * ψ x ^ 2)) (v t)
  choose k1 ck1 hk1 using fun i k => key _ _ b0.sq (by fun_prop) (dk i k).sq.int
  --> k1 : Fin 42 → Fin 3 → ℝ → ℝ;  ck1 : ∀ (i : Fin 42) (k : Fin 3), Continuous (k1 i k)
  --> hk1 : ∀ (i : Fin 42) (k : Fin 3) (t : ℝ), HI (fun x => χ (t • x) ^ 2 * (fderiv ℝ ψ x) (dv i k) ^ 2) (k1 i k t)
  choose k2 ck2 hk2 using fun i k => key _ _ (b0.mul (b1 (dv i k))) (cc.mul (cv _)) (d.mul (dk i k)).int
  --> k2 : Fin 42 → Fin 3 → ℝ → ℝ;  ck2 : ∀ (i : Fin 42) (k : Fin 3), Continuous (k2 i k)
  --> hk2 : ∀ (i : Fin 42) (k : Fin 3) (t : ℝ), HI (fun x => χ (t • x) * (fderiv ℝ χ (t • x)) (dv i k) * (ψ x * (fderiv ℝ ψ x) (dv i k))) (k2 i k t)
  choose k3 ck3 hk3 using fun i k => key _ _ (b1 (dv i k)).sq ((cv _).pow 2) d.sq.int
  --> k3 : Fin 42 → Fin 3 → ℝ → ℝ;  ck3 : ∀ (i : Fin 42) (k : Fin 3), Continuous (k3 i k)
  --> hk3 : ∀ (i : Fin 42) (k : Fin 3) (t : ℝ), HI (fun x => (fderiv ℝ χ (t • x)) (dv i k) ^ 2 * ψ x ^ 2) (k3 i k t)
  obtain ⟨e, ce, he⟩ : ∃ e : ℝ → ℝ, Continuous e ∧ ∀ t c : ℝ, HI (fun x => kinetic (fun _ => 1) (fun x => c * (χ (t • x) * ψ x)) x + Vt x * (c * (χ (t • x) * ψ x)) ^ 2) (c ^ 2 * e t) := by
    refine ⟨fun t => ∑ i, ∑ k, (1 / 2 * k1 i k t + t * k2 i k t + t ^ 2 / 2 * k3 i k t) + v t, by fun_prop, fun t c => ?_⟩
    --> t c : ℝ
    --> ⊢ HI … (c ^ 2 * (fun t => ∑ i, ∑ k, (1 / 2 * k1 i k t + t * k2 i k t + t ^ 2 / 2 * k3 i k t) + v t) t)
    refine (((HI.sum univ fun i _ => HI.sum univ fun k _ => (((hk1 i k t).cm _).add ((hk2 i k t).cm _)).add ((hk3 i k t).cm _)).add (hv t)).cm _).cg fun x => ?_
    --> x : Cfg
    --> ⊢ c ^ 2 * (∑ i, ∑ i_1, (1 / 2 * (χ (t • x) ^ 2 * (fderiv ℝ ψ x) (dv i i_1) ^ 2) + t * (χ (t • x) * (fderiv ℝ χ (t • x)) (dv i i_1) * (ψ x * (fderiv ℝ ψ x) (dv i i_1))) + t ^ 2 / 2 * ((fderiv ℝ χ (t • x)) (dv i i_1) ^ 2 * ψ x ^ 2)) + χ (t • x) ^ 2 * (Vt x * ψ x ^ 2)) = …
    have := ((((c1.differentiable (by simp) _).hasFDerivAt.comp x ((hasFDerivAt_id (𝕜 := ℝ) x).const_smul t)).fun_mul (cd.differentiable (by simp) x).hasFDerivAt).const_mul c).fderiv
    --> this : fderiv ℝ (fun y => c * ((χ ∘ (t • id)) y * ψ y)) x = c • ((χ ∘ (t • id)) x • fderiv ℝ ψ x + ψ x • fderiv ℝ χ ((t • id) x) ∘SL (t • ContinuousLinearMap.id ℝ Cfg))
    rw [mul_add, kinetic]; erw [this]; congr 1
    --> ⊢ c ^ 2 * … = ∑ i, ∑ k, (c • ((χ ∘ (t • id)) x • fderiv ℝ ψ x + ψ x • fderiv ℝ χ ((t • id) x) ∘SL (t • ContinuousLinearMap.id ℝ Cfg))) (Pi.single i (EuclideanSpace.single k 1)) ^ 2 / (2 * 1)
    · simp only [mul_sum]; refine sum_congr rfl fun i _ => sum_congr rfl fun k _ => ?_; simp [dv]; /-> i : Fin 42;  x✝¹ : i ∈ univ;  k : Fin 3;  x✝ : k ∈ univ  ⊢ (long) -/ ring
    --> ⊢ c ^ 2 * (χ (t • x) ^ 2 * (Vt x * ψ x ^ 2)) = Vt x * (c * (χ (t • x) * ψ x)) ^ 2
    · ring
  --> e : ℝ → ℝ;  ce : Continuous e
  --> he : ∀ (t c : ℝ), HI (fun x => kinetic (fun x => 1) (fun x => c * (χ (t • x) * ψ x)) x + Vt x * (c * (χ (t • x) * ψ x)) ^ 2) (c ^ 2 * e t)
  have n0 : n 0 = ∫ x, ψ x ^ 2 := by simpa [c3] using (hn 0).2.symm
  have e0 := (he 0 1).2; simp only [zero_smul, c3, one_mul, one_pow] at e0
  --> e0 : ∫ (x : Fin 42 → Space), kinetic (fun x => 1) (fun x => ψ x) x + Vt x * ψ x ^ 2 = e 0
  rw [← n0] at pos ⊢; erw [e0]
  --> pos : 0 < n 0  ⊢ E * n 0 ≤ e 0
  refine le_of_tendsto_of_tendsto (b := 𝓝[≠] 0) (((cn.tendsto 0).const_mul E).mono_left nhdsWithin_le_nhds) ((ce.tendsto 0).mono_left nhdsWithin_le_nhds)
    (eventually_nhdsWithin_iff.2 (((cn.tendsto 0).eventually (lt_mem_nhds pos)).mono fun t ht t0 => ?_))
  --> t : ℝ;  ht : 0 < n t;  t0 : t ∈ {0}ᶜ  ⊢ (fun x => E * n x) t ≤ e t
  have q : (√(n t))⁻¹ ^ 2 = (n t)⁻¹ := by rw [inv_pow, sq_sqrt ht.le]
  have := (lb (fun x => (√(n t))⁻¹ * (χ (t • x) * ψ x)) ⟨by fun_prop, ((c2.comp_smul t0).mul_right).mul_left, fun i j a b x => by
    --> i j : Fin 42;  a : i ≠ j;  b : ↑i < 21 ↔ ↑j < 21;  x : Fin 42 → Space
    --> ⊢ (fun x => (√(n t))⁻¹ * (χ (t • x) * ψ x)) (x ∘ ⇑(Equiv.swap i j)) = -(fun x => (√(n t))⁻¹ * (χ (t • x) * ψ x)) x
    simp only [pl i j a b, show t • (x ∘ Equiv.swap i j) = (t • x) ∘ Equiv.swap i j from rfl, c4]; ring, by
    --> ⊢ ∫ (x : Fin 42 → Space), (fun x => (√(n t))⁻¹ * (χ (t • x) * ψ x)) x ^ 2 = 1
    simp only [mul_pow, q]; rw [((hn t).cm _).2, inv_mul_cancel₀ ht.ne']⟩).trans_eq (he t _).2
  --> this : E ≤ (√(n t))⁻¹ ^ 2 * e t
  rwa [q, le_inv_mul_iff₀' ht] at this

def PR (f : Fin 42 → Space → ℝ) (x : Cfg) : ℝ := ∏ i, f i (x i)
lemma PR_d {f : Fin 42 → Space → ℝ} (h : ∀ i, Dec (f i)) : Dec (PR f) := by
  choose C hC using fun i => (h i).2
  --> C : Fin 42 → ℝ;  hC : ∀ (i : Fin 42) (x : Space), |f i x| ≤ C i * Wt.w x
  refine ⟨Finset.measurable_prod _ fun i _ => (h i).1.comp (measurable_pi_apply i), ∏ i, C i, fun x => ?_⟩
  --> x : Cfg  ⊢ |PR f x| ≤ (∏ i, C i) * Wt.w x
  rw [PR, abs_prod]; /-> ⊢ ∏ x_1, |f x_1 (x x_1)| ≤ (∏ i, C i) * Wt.w x -/ exact (prod_le_prod (fun _ _ => abs_nonneg _) fun i _ => hC i (x i)).trans prod_mul_distrib.le
lemma PR_int (f : Fin 42 → Space → ℝ) : ∫ x, PR f x = ∏ i, ∫ y, f i y := integral_fintype_prod_volume_eq_prod f
lemma PR_mul (f g x) : PR f x * PR g x = PR (fun i y => f i y * g i y) x := prod_mul_distrib.symm
lemma PR_er (f x i) : PR f x = f i (x i) * ∏ k ∈ univ.erase i, f k (x k) := (mul_prod_erase _ (fun k => f k (x k)) (mem_univ i)).symm
lemma PR_up (f x i g) : PR (update f i g) x = g (x i) * ∏ k ∈ univ.erase i, f k (x k) := by
  rw [PR_er _ _ i, update_self]; congr 1; /-> ⊢ ∏ k ∈ univ.erase i, update f i g k (x k) = ∏ k ∈ univ.erase i, f k (x k) -/ exact prod_congr rfl fun k h => by rw [update_of_ne (ne_of_mem_erase h)]
lemma PR_one (f : Fin 42 → Space → ℝ) (i) (g : Space → ℝ) : ∫ x : Cfg, g (x i) * ∏ k ∈ univ.erase i, f k (x k) = (∫ y, g y) * ∏ k ∈ univ.erase i, ∫ y, f k y := by
  simp only [← PR_up, PR_int]; rw [← mul_prod_erase _ _ (mem_univ i), update_self]; congr 1
  --> ⊢ ∏ x ∈ univ.erase i, ∫ (y : Space), update f i g x y = ∏ k ∈ univ.erase i, ∫ (y : Space), f k y
  exact prod_congr rfl fun k h => by rw [update_of_ne (ne_of_mem_erase h)]
def JJ (f g : Space → ℝ) : ℝ := ∫ y, (∫ x, 1 / ‖x - y‖ * f x) * g y
lemma PR_two {f : Fin 42 → Space → ℝ} (h : ∀ i, Dec (f i)) {i j} (n : j ≠ i) :
    ∫ x : Cfg, 1 / ‖x i - x j‖ * PR f x = JJ (f i) (f j) * ∏ k ∈ (univ.erase j).erase i, ∫ y, f k y := by
  have mi : i ∈ univ.erase j := by simp [n.symm]
  have mj : j ∈ univ.erase i := by simp [n]
  rw [← (HI.sl ⟨VE_int (PR_d h) n, rfl⟩ i).2]
  --> ⊢ ∫ (x : Cfg), (fun x => rho (x i) * ∫ (y : Space), 1 / ‖update x i y i - update x i y j‖ * PR f (update x i y)) x = …
  refine Eq.trans ?_ ((PR_one (update f i rho) j fun y => (∫ x, 1 / ‖x - y‖ * f i x) * f j y).trans ?_)
  --> ⊢ … = ∫ (x : Cfg), (∫ (x_1 : Space), 1 / ‖x_1 - x j‖ * f i x_1) * f j (x j) * ∏ k ∈ univ.erase j, update f i rho k (x k)
  · congr 1; ext x
    --> x : Cfg
    --> ⊢ (fun x => rho (x i) * ∫ (y : Space), 1 / ‖update x i y i - update x i y j‖ * PR f (update x i y)) x = (∫ (x_1 : Space), 1 / ‖x_1 - x j‖ * f i x_1) * f j (x j) * ∏ k ∈ univ.erase j, update f i rho k (x k)
    have : ∀ y, PR f (update x i y) = f i y * ∏ k ∈ univ.erase i, f k (x k) := fun y => by
      --> y : Space  ⊢ PR f (update x i y) = f i y * ∏ k ∈ univ.erase i, f k (x k)
      rw [PR_er _ _ i, update_self]; congr 1; /-> ⊢ ∏ k ∈ univ.erase i, f k (update x i y k) = ∏ k ∈ univ.erase i, f k (x k) -/ exact prod_congr rfl fun k h => by rw [update_of_ne (ne_of_mem_erase h)]
    simp only [this, update_self, update_of_ne n, ← mul_assoc, integral_mul_const]
    --> ⊢ (rho (x i) * ∫ (a : Space), 1 / ‖a - x j‖ * f i a) * ∏ k ∈ univ.erase i, f k (x k) = …
    rw [← mul_prod_erase _ _ mi, ← mul_prod_erase _ _ mj, update_self, erase_right_comm,
      prod_congr rfl (f := fun k => update f i rho k (x k)) (g := fun k => f k (x k)) fun k h => by rw [update_of_ne (ne_of_mem_erase h)]]; /-> ⊢ … * (f j (x j) * ∏ x_1 ∈ (univ.erase j).erase i, f x_1 (x x_1)) = … * (rho (x i) * ∏ k ∈ (univ.erase j).erase i, f k (x k)) -/ ring
  --> ⊢ (∫ (y : Space), (∫ (x : Space), 1 / ‖x - y‖ * f i x) * f j y) * ∏ k ∈ univ.erase j, ∫ (y : Space), update f i rho k y = …
  · rw [← mul_prod_erase _ _ mi, update_self, rho_hi.2, one_mul]; congr 1
    --> ⊢ ∏ x ∈ (univ.erase j).erase i, ∫ (y : Space), update f i rho x y = …
    exact prod_congr rfl fun k h => by rw [update_of_ne (ne_of_mem_erase h)]
lemma PR_der (f : Fin 42 → L) (x i k) : fderiv ℝ (PR fun i => f i) x (dv i k) = PR (update (fun i => (f i).f) i (pd k (f i))) x := by
  have := (HasFDerivAt.finsetProd (u := univ) fun (j : Fin 42) _ => ((f j).n.df (x j)).hasFDerivAt.comp x (hasFDerivAt_apply (𝕜 := ℝ) j x)).fderiv
  --> this : fderiv ℝ (fun x => ∏ i, (↑(f i) ∘ fun f => f i) x) x = ∑ i, (∏ j ∈ univ.erase i, (↑(f j) ∘ fun f => f j) x) • fderiv ℝ (↑(f i)) (x i) ∘SL ContinuousLinearMap.proj i
  rw [PR_up]; erw [this]; rw [_root_.sum_apply, Fintype.sum_eq_single i fun j n => by simp [dv, n]]
  --> ⊢ ((∏ j ∈ univ.erase i, (↑(f j) ∘ fun f => f j) x) • fderiv ℝ (↑(f i)) (x i) ∘SL ContinuousLinearMap.proj i) (dv i k) = pd k (↑(f i)) (x i) * ∏ k ∈ univ.erase i, ↑(f k) (x k)
  simp [dv, pd, mul_comm]
lemma PR_cd (f : Fin 42 → L) : ContDiff ℝ (⊤ : ℕ∞) (PR fun i => f i) := contDiff_prod fun i _ => (f i).n.cd.comp (contDiff_apply ℝ _ i)
lemma PR_dd (f : Fin 42 → L) (i k) : Dec fun x => fderiv ℝ (PR fun i => f i) x (dv i k) := by
  simp only [PR_der]; refine PR_d fun j => ?_; rw [update_apply]; split_ifs; /-> j : Fin 42;  h✝ : j = i  ⊢ Dec (pd k ↑(f i)) -/ exacts [(f i).n.dk k, (f j).d]
def hh (f g : L) : ℝ := TT f g - ∫ y, VN y * (f * g) y
lemma PR_en (f g : Fin 42 → L) : HI (fun x => ∑ i, ∑ k, 1 / 2 * (fderiv ℝ (PR fun i => f i) x (dv i k) * fderiv ℝ (PR fun i => g i) x (dv i k)) + Vt x * (PR (fun i => f i) x * PR (fun i => g i) x))
    (∑ i, (hh (f i) (g i) * ∏ k ∈ univ.erase i, ip (f k) (g k) + ∑ j ∈ Iio i, JJ (f i * g i : L) (f j * g j : L) * ∏ k ∈ (univ.erase j).erase i, ip (f k) (g k)) + nuclearRepulsion nuclei * ∏ k, ip (f k) (g k)) := by
  refine ((HI.sum univ fun i _ => HI.sum univ fun k _ => ((PR_dd f i k).mul (PR_dd g i k)).hi.cm _).add (Vt_hi ((PR_d fun i => (f i).d).mul (PR_d fun i => (g i).d)))).cg (fun _ => rfl) ?_
  --> ⊢ (∑ i, ∑ i_1, 1 / 2 * ∫ (x : Cfg), (fderiv ℝ (PR fun i => ↑(f i)) x) (dv i i_1) * (fderiv ℝ (PR fun i => ↑(g i)) x) (dv i i_1)) + (∑ i, ((∑ j < i, ∫ (x : Cfg), 1 / ‖x i - x j‖ * …) - ∫ (x : Cfg), VN (x i) * (PR (fun i => ↑(f i)) x * PR (fun i => ↑(g i)) x)) + nuclearRepulsion nuclei * ∫ (x : Cfg), PR (fun i => ↑(f i)) x * PR (fun i => ↑(g i)) x) = … + …
  rw [← add_assoc, ← sum_add_distrib]; refine congrArg₂ _ (sum_congr rfl fun i _ => ?_) (by simp only [PR_mul, PR_int, ip_def])
  --> i : Fin 42;  x✝ : i ∈ univ  ⊢ (∑ i_1, …) + … = … + …
  have a : ∀ k, ∫ x, fderiv ℝ (PR fun i => f i) x (dv i k) * fderiv ℝ (PR fun i => g i) x (dv i k) = (∫ y, pd k (f i) y * pd k (g i) y) * ∏ k ∈ univ.erase i, ip (f k) (g k) := fun k =>
    Eq.trans (by congr 1; ext x; simp only [PR_der, PR_up, prod_mul_distrib]; ring) (PR_one (fun k y => f k y * g k y) i _)
  have b : ∫ x : Cfg, VN (x i) * (PR (fun i => f i) x * PR (fun i => g i) x) = (∫ y, VN y * (f i * g i) y) * ∏ k ∈ univ.erase i, ip (f k) (g k) :=
    Eq.trans (by congr 1; ext x; simp only [PR_er _ _ i, prod_mul_distrib, L.mul_f]; ring) (PR_one (fun k y => f k y * g k y) i _)
  rw [b, hh, TT_def, integral_finsetSum _ fun k _ => (((f i).n.dk k).mul ((g i).n.dk k)).int]; simp only [a, PR_mul, Fin.sum_univ_three]
  rw [sum_congr rfl fun j hj => PR_two (fun k => (f k).d.mul (g k).d) (mem_Iio.1 hj).ne]
  change _ + (∑ j ∈ Iio i, JJ (f i * g i : L) (f j * g j : L) * ∏ k ∈ (univ.erase j).erase i, ip (f k) (g k) - _) = _; ring

def SG : Subgroup (Equiv.Perm (Fin 42)) where
  carrier := {p | ∀ i, (p i).val < 21 ↔ i.val < 21}
  one_mem' _ := Iff.rfl
  mul_mem' a b i := (a _).trans (b i)
  inv_mem' {p} a i := by simpa using (a (p⁻¹ i)).symm
lemma SG_swap {i j : Fin 42} (h : i.val < 21 ↔ j.val < 21) : Equiv.swap i j ∈ SG := fun k => by
  --> ⊢ ↑((Equiv.swap i j) k) < 21 ↔ ↑k < 21
  rw [Equiv.swap_apply_def]; /-> ⊢ ↑(if k = i then j else if k = j then i else k) < 21 ↔ ↑k < 21 -/ split_ifs <;> simp_all
def sn (p : SG) : ℝ := (Equiv.Perm.sign p.1 : ℤ)
lemma sn_sq (p) : sn p * sn p = 1 := by unfold sn; rcases Int.units_eq_one_or (Equiv.Perm.sign p.1) with h | h <;> simp [h]
lemma sn_swap (p : SG) {i j} (n : i ≠ j) (h) : sn (p * ⟨Equiv.swap i j, h⟩) = -sn p := by simp [sn, n]
lemma perm_two {p q : Equiv.Perm (Fin 42)} {i j} (h : ∀ k, k ≠ i → k ≠ j → p k = q k) : q = p ∨ q = p * Equiv.swap i j := by
  have pi := p.injective; have qi := q.injective
  --> pi : Injective ⇑p;  qi : Injective ⇑q
  obtain ⟨a, ha⟩ := p.surjective (q i); obtain ⟨b, hb⟩ := p.surjective (q j)
  --> a : Fin 42;  ha : p a = q i;  b : Fin 42;  hb : p b = q j
  by_cases e : q i = p i
  --> e : q i = p i
  · left; refine Equiv.ext fun k => ?_; /-> k : Fin 42  ⊢ q k = p k -/ grind
  --> e : ¬q i = p i
  · right; refine Equiv.ext fun k => ?_; rw [Equiv.Perm.mul_apply, Equiv.swap_apply_def]; /-> k : Fin 42  ⊢ q k = p (if k = i then j else if k = j then i else k) -/ grind
lemma iio_sum {f : Fin 42 → Fin 42 → ℝ} (h : ∀ i j, f i j = f j i) : ∑ i, ∑ j ∈ univ.erase i, f i j = 2 * ∑ i, ∑ j ∈ Iio i, f i j := …  -- left out, as it's much like another proof
lemma pb {s : Finset (Fin 42)} {p : Fin 42 → Prop} [DecidablePred p] {q : Prop} [Decidable q] (h : (∀ k ∈ s, p k) ↔ q) :
    ∏ k ∈ s, (if p k then (1:ℝ) else 0) = if q then 1 else 0 := by simp only [prod_boole, h]
lemma slater (φ : ℕ → L) (onb : ∀ i < 21, ∀ j < 21, ip (φ i) (φ j) = if i = j then 1 else 0) (sy : ∀ f g : L, JJ f g = JJ g f)
    {E : ℝ} (lb : ∀ φ, (molecule 42 21 nuclei).IsState φ → E ≤ (molecule 42 21 nuclei).energy φ) :
    E ≤ 2 * ∑ i ∈ range 21, hh (φ i) (φ i) + ∑ i ∈ range 21, ∑ j ∈ range 21, (2 * JJ (φ i * φ i : L) (φ j * φ j : L) - JJ (φ i * φ j : L) (φ i * φ j : L)) + nuclearRepulsion nuclei := by
  obtain ⟨_⟩ := nonempty_fintype SG
  --> val✝ : Fintype ↥SG
  generalize hT : 2 * ∑ i ∈ range 21, hh (φ i) (φ i) + _ + nuclearRepulsion nuclei = T
  --> T : ℝ
  --> hT : 2 * ∑ i ∈ range 21, hh (φ i) (φ i) + ∑ i ∈ range 21, ∑ j ∈ range 21, (2 * JJ ↑(φ i * φ i) ↑(φ j * φ j) - JJ ↑(φ i * φ j) ↑(φ i * φ j)) + nuclearRepulsion nuclei = T
  --> ⊢ E ≤ T
  let f := fun (p : SG) (i : Fin 42) => φ ((p.1 i).val % 21)
  have o : ∀ p q k, ip (f p k) (f q k) = if p.1 k = q.1 k then 1 else 0 := fun p q k => by
    --> p q : ↥SG;  k : Fin 42  ⊢ (ip (f p k)) (f q k) = if ↑p k = ↑q k then 1 else 0
    have := p.2 k; have := q.2 k
    --> this✝ : ↑(↑p k) < 21 ↔ ↑k < 21;  this : ↑(↑q k) < 21 ↔ ↑k < 21
    rw [onb _ (by omega) _ (by omega)]; /-> ⊢ (if ↑(↑p k) % 21 = ↑(↑q k) % 21 then 1 else 0) = if ↑p k = ↑q k then 1 else 0 -/ exact if_congr (by omega) rfl rfl
  have o0 : ∀ p q, ∏ k, ip (f p k) (f q k) = if q = p then 1 else 0 := fun p q => by
    --> p q : ↥SG  ⊢ ∏ k, (ip (f p k)) (f q k) = if q = p then 1 else 0
    simp only [o]; /-> ⊢ (∏ x, if ↑p x = ↑q x then 1 else 0) = if q = p then 1 else 0 -/ exact pb ⟨fun h => Subtype.ext (Equiv.ext fun k => (h k (mem_univ k)).symm), by simp +contextual⟩
  have o1 : ∀ p q i, ∏ k ∈ univ.erase i, ip (f p k) (f q k) = if q = p then 1 else 0 := fun p q i => by
    --> p q : ↥SG;  i : Fin 42  ⊢ ∏ k ∈ univ.erase i, (ip (f p k)) (f q k) = if q = p then 1 else 0
    simp only [o]; refine pb ⟨fun h => Subtype.ext ?_, by simp +contextual⟩
    --> h : ∀ k ∈ univ.erase i, ↑p k = ↑q k  ⊢ ↑q = ↑p
    exact (perm_two (i := i) (j := i) fun k a _ => h k (by simpa)).elim id fun e => by rw [e, Equiv.swap_self]; /-> e : ↑q = ↑p * Equiv.swap i i  ⊢ ↑p * Equiv.refl (Fin 42) = ↑p -/ rfl
  let W := fun i j : Fin 42 => JJ (φ (i.val % 21) * φ (i.val % 21) : L) (φ (j.val % 21) * φ (j.val % 21) : L) -
    if (i.val < 21 ↔ j.val < 21) then JJ (φ (i.val % 21) * φ (j.val % 21) : L) (φ (i.val % 21) * φ (j.val % 21) : L) else 0
  have o2 : ∀ p i j, i ≠ j → ∑ q, sn p * sn q * (JJ (f p i * f q i : L) (f p j * f q j : L) * ∏ k ∈ (univ.erase j).erase i, ip (f p k) (f q k)) = W (p.1 i) (p.1 j) := fun p i j n => by
    --> p : ↥SG;  i j : Fin 42;  n : i ≠ j
    --> ⊢ ∑ q, sn p * sn q * (JJ ↑(f p i * f q i) ↑(f p j * f q j) * ∏ k ∈ (univ.erase j).erase i, (ip (f p k)) (f q k)) = W (↑p i) (↑p j)
    have z : ∀ q : SG, q ≠ p → q.1 ≠ p.1 * Equiv.swap i j → ∏ k ∈ (univ.erase j).erase i, ip (f p k) (f q k) = 0 := fun q a b => by
      --> q : ↥SG;  a : q ≠ p;  b : ↑q ≠ ↑p * Equiv.swap i j
      --> ⊢ ∏ k ∈ (univ.erase j).erase i, (ip (f p k)) (f q k) = 0
      simp only [o, prod_boole]; /-> ⊢ (if ∀ i_1 ∈ (univ.erase j).erase i, ↑p i_1 = ↑q i_1 then 1 else 0) = 0 -/ exact if_neg fun h => (perm_two fun k a b => h k (by simp [a, b])).elim (fun e => a (Subtype.ext e)) b
    simp only [W, p.2 i, p.2 j]; split_ifs with h
    --> h : ↑i < 21 ↔ ↑j < 21
    --> ⊢ … = JJ ↑(φ (↑(↑p i) % 21) * φ (↑(↑p i) % 21)) ↑(φ (↑(↑p j) % 21) * φ (↑(↑p j) % 21)) - JJ ↑(φ (↑(↑p i) % 21) * φ (↑(↑p j) % 21)) ↑(φ (↑(↑p i) % 21) * φ (↑(↑p j) % 21))
    · rw [Fintype.sum_eq_add p (p * ⟨_, SG_swap h⟩) (by simp [n]) fun q hq => by rw [z q hq.1 fun e => hq.2 (Subtype.ext e)]; /-> q : ↥SG;  hq : q ≠ p ∧ q ≠ p * ⟨Equiv.swap i j, ⋯⟩  ⊢ sn p * sn q * (JJ ↑(f p i * f q i) ↑(f p j * f q j) * 0) = 0 -/ simp]
      --> ⊢ sn p * sn p * (JJ ↑(f p i * f p i) ↑(f p j * f p j) * ∏ k ∈ (univ.erase j).erase i, (ip (f p k)) (f p k)) + sn p * sn (p * ⟨Equiv.swap i j, ⋯⟩) * (JJ ↑(f p i * f (p * ⟨Equiv.swap i j, ⋯⟩) i) ↑(f p j * f (p * ⟨Equiv.swap i j, ⋯⟩) j) * ∏ k ∈ (univ.erase j).erase i, (ip (f p k)) (f (p * ⟨Equiv.swap i j, ⋯⟩) k)) = …
      rw [prod_eq_one (by simp [o]), prod_eq_one (by simp +contextual [o, Equiv.swap_apply_def]), sn_swap p n, mul_neg, sn_sq]
      --> ⊢ 1 * (… * 1) + -1 * (… * 1) = …
      simp [f, mul_comm (φ ((p.1 j).val % 21)) (φ ((p.1 i).val % 21)), sub_eq_add_neg]
    --> h : ¬(↑i < 21 ↔ ↑j < 21)
    --> ⊢ … = JJ ↑(φ (↑(↑p i) % 21) * φ (↑(↑p i) % 21)) ↑(φ (↑(↑p j) % 21) * φ (↑(↑p j) % 21)) - 0
    · rw [Fintype.sum_eq_single p fun q hq => by rw [z q hq fun e => h (by have := q.2 i; rw [e] at this; simpa [p.2 j] using this.symm)]; /-> q : ↥SG;  hq : q ≠ p  ⊢ sn p * sn q * (JJ ↑(f p i * f q i) ↑(f p j * f q j) * 0) = 0 -/ simp]
      --> ⊢ sn p * sn p * (JJ ↑(f p i * f p i) ↑(f p j * f p j) * ∏ k ∈ (univ.erase j).erase i, (ip (f p k)) (f p k)) = …
      rw [prod_eq_one (by simp [o]), sn_sq]; /-> ⊢ 1 * (JJ ↑(f p i * f p i) ↑(f p j * f p j) * 1) = JJ ↑(φ (↑(↑p i) % 21) * φ (↑(↑p i) % 21)) ↑(φ (↑(↑p j) % 21) * φ (↑(↑p j) % 21)) - 0 -/ simp [f]
  have tw : ∀ F : ℕ → ℝ, ∑ i : Fin 42, F i = ∑ i ∈ range 21, (F i + F (21 + i)) := fun F => by rw [← sum_range, sum_add_distrib]; /-> F : ℕ → ℝ  ⊢ ∑ i ∈ range 42, F i = ∑ x ∈ range 21, F x + ∑ x ∈ range 21, F (21 + x) -/ exact sum_range_add F 21 21
  have en : ∀ p, HI _ T := fun p => (HI.sum univ fun q _ => (PR_en (f p) (f q)).cm (sn p * sn q)).cg (fun _ => rfl) (by
    --> p : ↥SG
    --> ⊢ ∑ i, sn p * sn i * (∑ i_1, (hh (f p i_1) (f i i_1) * ∏ k ∈ univ.erase i_1, (ip (f p k)) (f i k) + ∑ j < i_1, JJ ↑(f p i_1 * f i i_1) ↑(f p j * f i j) * ∏ k ∈ (univ.erase j).erase i_1, (ip (f p k)) (f i k)) + nuclearRepulsion nuclei * ∏ k, (ip (f p k)) (f i k)) = T
    simp only [o0, o1, mul_add, sum_add_distrib, mul_sum]
    --> ⊢ ∑ x, ∑ i, sn p * sn x * (hh (f p i) (f x i) * if x = p then 1 else 0) + ∑ x, ∑ x_1, ∑ i < x_1, sn p * sn x * (JJ ↑(f p x_1 * f x x_1) ↑(f p i * f x i) * ∏ k ∈ (univ.erase i).erase x_1, (ip (f p k)) (f x k)) + ∑ x, sn p * sn x * (nuclearRepulsion nuclei * if x = p then 1 else 0) = T
    simp only [sum_comm (s := (univ : Finset SG))]
    --> ⊢ ∑ y, ∑ x, sn p * sn x * (hh (f p y) (f x y) * if x = p then 1 else 0) + ∑ x, ∑ y < x, ∑ x_1, sn p * sn x_1 * (JJ ↑(f p x * f x_1 x) ↑(f p y * f x_1 y) * ∏ k ∈ (univ.erase y).erase x, (ip (f p k)) (f x_1 k)) + … = T
    rw [sum_congr rfl fun i _ => sum_congr rfl fun j hj => o2 p i j (mem_Iio.1 hj).ne', ← hT]
    --> ⊢ … + ∑ i, ∑ j < i, W (↑p i) (↑p j) + … = 2 * ∑ i ∈ range 21, hh (φ i) (φ i) + ∑ i ∈ range 21, ∑ j ∈ range 21, (2 * JJ ↑(φ i * φ i) ↑(φ j * φ j) - JJ ↑(φ i * φ j) ↑(φ i * φ j)) + nuclearRepulsion nuclei
    simp only [mul_ite, mul_zero, mul_one, sum_ite_eq', mem_univ, if_true, sn_sq, one_mul]
    --> ⊢ ∑ x, hh (f p x) (f p x) + ∑ i, ∑ j < i, W (↑p i) (↑p j) + nuclearRepulsion nuclei = …
    refine congrArg₂ _ (congrArg₂ _ ?_ ?_) rfl
    --> ⊢ ∑ x, hh (f p x) (f p x) = 2 * ∑ i ∈ range 21, hh (φ i) (φ i)
    · rw [Equiv.sum_comp p.1 fun i => hh (φ (i.val % 21)) (φ (i.val % 21)), tw fun i => hh (φ (i % 21)) (φ (i % 21)), mul_sum]
      --> ⊢ ∑ i ∈ range 21, (hh (φ (i % 21)) (φ (i % 21)) + hh (φ ((21 + i) % 21)) (φ ((21 + i) % 21))) = ∑ i ∈ range 21, 2 * hh (φ i) (φ i)
      exact sum_congr rfl fun i h => by simp [Nat.mod_eq_of_lt (mem_range.1 h), two_mul]
    --> ⊢ ∑ i, ∑ j < i, W (↑p i) (↑p j) = …
    · apply mul_left_cancel₀ (two_ne_zero' ℝ)
      --> ⊢ 2 * ∑ i, ∑ j < i, W (↑p i) (↑p j) = 2 * …
      rw [← iio_sum fun i j => by simp only [W]; rw [sy, mul_comm (φ ((p.1 j).val % 21)) (φ ((p.1 i).val % 21)), if_congr Iff.comm rfl rfl],
        sum_congr rfl fun i _ => (sum_erase _ (by simp [W])).trans (Equiv.sum_comp p.1 (W (p.1 i))), Equiv.sum_comp p.1 fun i => ∑ j, W i j]
      --> ⊢ ∑ i, ∑ j, W i j = …
      let W' := fun i j : ℕ => JJ (φ (i % 21) * φ (i % 21) : L) (φ (j % 21) * φ (j % 21) : L) -
        if (i < 21 ↔ j < 21) then JJ (φ (i % 21) * φ (j % 21) : L) (φ (i % 21) * φ (j % 21) : L) else 0
      refine (tw fun i => ∑ j : Fin 42, W' i j).trans ?_
      --> ⊢ ∑ i ∈ range 21, (∑ j, W' i ↑j + ∑ j, W' (21 + i) ↑j) = …
      simp only [tw (W' _), ← sum_add_distrib, mul_sum]
      --> ⊢ ∑ x ∈ range 21, ∑ x_1 ∈ range 21, (W' x x_1 + W' x (21 + x_1) + (W' (21 + x) x_1 + W' (21 + x) (21 + x_1))) = ∑ x ∈ range 21, ∑ i ∈ range 21, 2 * (2 * JJ ↑(φ x * φ x) ↑(φ i * φ i) - JJ ↑(φ x * φ i) ↑(φ x * φ i))
      refine sum_congr rfl fun i a => sum_congr rfl fun j b => ?_
      --> i : ℕ;  a : i ∈ range 21;  j : ℕ;  b : j ∈ range 21
      --> ⊢ W' i j + W' i (21 + j) + (W' (21 + i) j + W' (21 + i) (21 + j)) = 2 * (2 * JJ ↑(φ i * φ i) ↑(φ j * φ j) - JJ ↑(φ i * φ j) ↑(φ i * φ j))
      rw [mem_range] at a b; simp [W', a, b, Nat.mod_eq_of_lt]; /-> a : i < 21;  b : j < 21  ⊢ JJ ↑(φ i * φ i) ↑(φ j * φ j) - JJ ↑(φ i * φ j) ↑(φ i * φ j) + JJ ↑(φ i * φ i) ↑(φ j * φ j) + (JJ ↑(φ i * φ i) ↑(φ j * φ j) + (JJ ↑(φ i * φ i) ↑(φ j * φ j) - JJ ↑(φ i * φ j) ↑(φ i * φ j))) = … -/ ring)
  --> en : ∀ (p : ↥SG), HI (fun x => ∑ i, sn p * sn i * (∑ i_1, ∑ k, 1 / 2 * ((fderiv ℝ (PR fun i => ↑(f p i)) x) (dv i_1 k) * (fderiv ℝ (PR fun i_2 => ↑(f i i_2)) x) (dv i_1 k)) + Vt x * (PR (fun i => ↑(f p i)) x * PR (fun i_1 => ↑(f i i_1)) x))) T
  let ψ := fun x => ∑ p, sn p * PR (fun i => f p i) x
  have dψ : ∀ x v, fderiv ℝ ψ x v = ∑ p, sn p * fderiv ℝ (PR fun i => f p i) x v := fun x v => by
    --> x v : Cfg  ⊢ (fderiv ℝ ψ x) v = ∑ p, sn p * (fderiv ℝ (PR fun i => ↑(f p i)) x) v
    rw [(HasFDerivAt.fun_sum fun p _ => ((PR_cd (f p)).differentiable (by simp) x).hasFDerivAt.const_mul (sn p)).fderiv]; /-> ⊢ (∑ i, sn i • fderiv ℝ (PR fun i_1 => ↑(f i i_1)) x) v = ∑ p, sn p * (fderiv ℝ (PR fun i => ↑(f p i)) x) v -/ simp
  have nm : HI (fun x => ψ x ^ 2) (Fintype.card SG) := (HI.sum univ fun p _ => HI.sum univ fun q _ => ((PR_d fun i => (f p i).d).mul (PR_d fun i => (f q i).d)).hi.cm (sn p * sn q)).cg
    (fun x => by rw [pow_two, sum_mul_sum]; /-> x : Cfg  ⊢ ∑ i, ∑ i_1, sn i * sn i_1 * (PR (fun i_2 => ↑(f i i_2)) x * PR (fun i => ↑(f i_1 i)) x) = ∑ i, ∑ j, sn i * PR (fun i_1 => ↑(f i i_1)) x * (sn j * PR (fun i => ↑(f j i)) x) -/ exact sum_congr rfl fun p _ => sum_congr rfl fun q _ => by ring)
    (by simp only [PR_mul, PR_int, ← ip_def, o0]; /-> ⊢ (∑ x, ∑ x_1, sn x * sn x_1 * if x_1 = x then 1 else 0) = ↑(Fintype.card ↥SG) -/ simp [sn_sq])
  have pos : (0:ℝ) < Fintype.card SG := by exact_mod_cast Fintype.card_pos
  have EN : HI (fun x => kinetic (fun _ => 1) ψ x + Vt x * ψ x ^ 2) _ := (HI.sum univ fun p _ => en p).cg fun x => by
    --> x : Cfg
    --> ⊢ ∑ i, ∑ i_1, sn i * sn i_1 * (∑ i_2, ∑ k, 1 / 2 * ((fderiv ℝ (PR fun i_3 => ↑(f i i_3)) x) (dv i_2 k) * (fderiv ℝ (PR fun i => ↑(f i_1 i)) x) (dv i_2 k)) + Vt x * (PR (fun i_2 => ↑(f i i_2)) x * PR (fun i => ↑(f i_1 i)) x)) = kinetic (fun x => 1) ψ x + Vt x * ψ x ^ 2
    simp only [mul_add, sum_add_distrib, kinetic, dψ, pow_two]; simp only [ψ, sum_mul_sum]; simp only [mul_sum, sum_div]
    refine congrArg₂ _ ?_ (sum_congr rfl fun p _ => sum_congr rfl fun q _ => by ring)
    --> ⊢ ∑ x_1, ∑ x_2, ∑ x_3, ∑ i, sn x_1 * sn x_2 * (1 / 2 * ((fderiv ℝ (PR fun i => ↑(f x_1 i)) x) (dv x_3 i) * (fderiv ℝ (PR fun i => ↑(f x_2 i)) x) (dv x_3 i))) = ∑ x_1, ∑ x_2, ∑ x_3, ∑ i, sn x_3 * (fderiv ℝ (PR fun i => ↑(f x_3 i)) x) (Pi.single x_1 (EuclideanSpace.single x_2 1)) * (sn i * (fderiv ℝ (PR fun i_1 => ↑(f i i_1)) x) (Pi.single x_1 (EuclideanSpace.single x_2 1))) / (2 * 1)
    simp only [sum_comm (s := (univ : Finset SG)) (t := (univ : Finset (Fin _)))]
    --> ⊢ ∑ x_1, ∑ y, ∑ x_2, ∑ x_3, sn x_2 * sn x_3 * (1 / 2 * (… (dv x_1 y) * … (dv x_1 y))) = ∑ x_1, ∑ x_2, ∑ x_3, ∑ i, sn x_3 * (fderiv ℝ (PR fun i => ↑(f x_3 i)) x) … * … / (2 * 1)
    exact sum_congr rfl fun i _ => sum_congr rfl fun k _ => sum_congr rfl fun p _ => sum_congr rfl fun q _ => by simp only [dv]; ring
  --> EN : HI (fun x => kinetic (fun x => 1) ψ x + Vt x * ψ x ^ 2) (∑ i, T)
  have := cutoff (ψ := ψ) (ContDiff.sum fun p _ => contDiff_const.mul (PR_cd _)) (fun i j n h x => by
      --> i j : Fin 42;  n : i ≠ j;  h : ↑i < 21 ↔ ↑j < 21;  x : Fin 42 → Space
      --> ⊢ ψ (x ∘ ⇑(Equiv.swap i j)) = -ψ x
      simp only [ψ]; rw [← Equiv.sum_comp (Equiv.mulRight (⟨_, SG_swap h⟩ : SG)), ← sum_neg_distrib]
      --> ⊢ ∑ i_1, sn ((Equiv.mulRight ⟨Equiv.swap i j, ⋯⟩) i_1) * PR (fun i_2 => ↑(f ((Equiv.mulRight ⟨Equiv.swap i j, ⋯⟩) i_1) i_2)) (x ∘ ⇑(Equiv.swap i j)) = ∑ x_1, -(sn x_1 * PR (fun i => ↑(f x_1 i)) x)
      refine sum_congr rfl fun p _ => ?_
      --> p : ↥SG;  x✝ : p ∈ univ
      --> ⊢ sn (… p) * PR (fun i_1 => ↑(f (… p) i_1)) (x ∘ ⇑(Equiv.swap i j)) = -(sn p * PR (fun i => ↑(f p i)) x)
      rw [Equiv.coe_mulRight, sn_swap p n, neg_mul]; congr 2
      --> ⊢ PR (fun i_1 => ↑(f ((fun x => x * ⟨Equiv.swap i j, ⋯⟩) p) i_1)) (x ∘ ⇑(Equiv.swap i j)) = PR (fun i => ↑(f p i)) x
      exact Equiv.prod_comp (Equiv.swap i j) fun k => f p k (x k))
    (Dec.sum _ fun p => (PR_d fun i => (f p i).d).cm _) (fun i k => by simp only [dψ]; exact Dec.sum _ fun p => (PR_dd _ i k).cm _) (nm.2 ▸ pos) lb
  --> this : E * ∫ (x : Cfg), ψ x ^ 2 ≤ ∫ (x : Fin 42 → Space), kinetic (fun x => 1) ψ x + Vt x * ψ x ^ 2
  rw [nm.2, EN.2, sum_const, card_univ, nsmul_eq_mul, mul_comm] at this
  --> this : ↑(Fintype.card ↥SG) * E ≤ ↑(Fintype.card ↥SG) * T
  exact le_of_mul_le_mul_left this pos

lemma JJ_hi (f g : L) : HI (fun p : Space × Space => 1 / ‖p.1 - p.2‖ * f p.1 * g p.2) (JJ f g) := by
  obtain ⟨B, hB⟩ := cou_bd f.d.abs
  --> B : ℝ;  hB : ∀ (R : Space), |∫ (x : Space), 1 / ‖x - R‖ * |↑f x|| ≤ B
  have M : Measurable fun p : Space × Space => 1 / ‖p.1 - p.2‖ * f p.1 * g p.2 := by have := f.d.1; have := g.d.1; /-> this✝ : Measurable ↑f;  this : Measurable ↑g -/ fun_prop
  have I := (integrable_prod_iff' (μ := volume) (ν := volume) M.aestronglyMeasurable).2 ⟨.of_forall fun z => by
    --> z : Space  ⊢ Integrable (fun x => 1 / ‖(x, z).1 - (x, z).2‖ * ↑f (x, z).1 * ↑g (x, z).2) volume
    simpa only [cl_inv] using (cl_fub f.d le_rfl z).1.mul_const (g z),
    (g.d.abs.cm B).int.mono' M.norm.stronglyMeasurable.integral_prod_left'.aestronglyMeasurable (.of_forall fun z => by
      --> z : Space  ⊢ ‖∫ (x : Space), ‖1 / ‖(x, z).1 - (x, z).2‖ * ↑f (x, z).1 * ↑g (x, z).2‖‖ ≤ B * |↑g z|
      simp only [norm_mul, norm_div, norm_one, norm_norm, integral_mul_const]
      --> ⊢ ‖∫ (a : Space), 1 / ‖a - z‖ * ‖↑f a‖‖ * ‖↑g z‖ ≤ B * |↑g z|
      exact mul_le_mul_of_nonneg_right (hB _) (abs_nonneg _))⟩
  --> I : Integrable (fun p => 1 / ‖p.1 - p.2‖ * ↑f p.1 * ↑g p.2) (volume.prod volume)
  exact ⟨I, (integral_prod_symm _ I).trans (by simp only [integral_mul_const, JJ])⟩
lemma JJ_comm (f g : L) : JJ f g = JJ g f := by
  rw [← (JJ_hi f g).2, ← (JJ_hi g f).2]; refine (integral_prod_swap _).symm.trans ?_; congr 1; ext p
  --> p : Space × Space
  --> ⊢ 1 / ‖p.swap.1 - p.swap.2‖ * ↑f p.swap.1 * ↑g p.swap.2 = (fun p => 1 / ‖p.1 - p.2‖ * ↑g p.1 * ↑f p.2) p
  simp only [Prod.fst_swap, Prod.snd_swap, norm_sub_rev p.2]; /-> ⊢ 1 / ‖p.1 - p.2‖ * ↑f p.2 * ↑g p.1 = 1 / ‖p.1 - p.2‖ * ↑g p.1 * ↑f p.2 -/ ring
def JB : L →ₗ[ℝ] L →ₗ[ℝ] ℝ := symm2 (fun f g : L => JJ f g) JJ_comm (fun f g h => (JJ_hi _ _).eq ((JJ_hi _ _).add (JJ_hi _ _)) fun p => by simp only [L.add_f]; /-> ⊢ 1 / ‖p.1 - p.2‖ * (↑f p.1 + ↑g p.1) * ↑h p.2 = 1 / ‖p.1 - p.2‖ * ↑f p.1 * ↑h p.2 + 1 / ‖p.1 - p.2‖ * ↑g p.1 * ↑h p.2 -/ ring)
  fun c f g => (JJ_hi _ _).eq ((JJ_hi _ _).cm c) fun p => by simp only [L.smul_f]; /-> ⊢ 1 / ‖p.1 - p.2‖ * (c * ↑f p.1) * ↑g p.2 = c * (1 / ‖p.1 - p.2‖ * ↑f p.1 * ↑g p.2) -/ ring
lemma JB_def (f g : L) : JJ f g = JB f g := rfl
lemma JB_ga (g k : Gs) : JB (ga g) (ga k) = g.W * k.W * cl (1 / g.a + 1 / k.a) (‖g.R - k.R‖ ^ 2) := by
  simp only [← JB_def, JJ, ← cl_inv, cl_ga g le_rfl, mul_assoc, integral_const_mul, add_zero, cl_ga k (one_div_pos.2 g.h).le]; /-> ⊢ g.W * (k.W * cl (1 / k.a + 1 / g.a) (‖g.R - k.R‖ ^ 2)) = g.W * (k.W * …) -/ rw [add_comm]

-- Left out here: 24 repetitive declarations (F0, F1, F2, …, F23).
end LB
end
end
section
open MeasureTheory Real Finset Filter Topology Function Numerics
noncomputable section
namespace LB

macro "sc" : tactic => `(tactic| (repeat (with_reducible_and_instances refine sum_congr rfl fun _ _ => ?_)))
lemma bl (B : L →ₗ[ℝ] L →ₗ[ℝ] ℝ) (s : Finset ℕ) (c : ℕ → ℝ) (f : ℕ → L) (g) : B (∑ i ∈ s, c i • f i) g = ∑ i ∈ s, c i * B (f i) g := by simp
lemma br (B : L →ₗ[ℝ] ℝ) (s : Finset ℕ) (c : ℕ → ℝ) (f : ℕ → L) : B (∑ i ∈ s, c i • f i) = ∑ i ∈ s, c i * B (f i) := by simp
lemma il (s : Finset ℕ) (c : ℕ → ℝ) (f : ℕ → HS) (g) : inner ℝ (∑ i ∈ s, c i • f i) g = ∑ i ∈ s, c i * inner ℝ (f i) g := by simp only [sum_inner, real_inner_smul_left]
lemma ir (s : Finset ℕ) (c : ℕ → ℝ) (f : ℕ → HS) (g) : inner ℝ g (∑ i ∈ s, c i • f i) = ∑ i ∈ s, c i * inner ℝ g (f i) := by simp only [inner_sum, real_inner_smul_right]
lemma rcg {M : Type} [AddCommMonoid M] {n} {f g : ℕ → M} (h : ∀ i < n, f i = g i) : ∑ i ∈ range n, f i = ∑ i ∈ range n, g i := sum_congr rfl fun i k => h i (mem_range.1 k)
lemma rle {n} {f g : ℕ → ℝ} (h : ∀ i < n, f i ≤ g i) : ∑ i ∈ range n, f i ≤ ∑ i ∈ range n, g i := sum_le_sum fun i k => h i (mem_range.1 k)
lemma tri (n) {f : ℕ → ℕ → ℝ} (h : ∀ i j, f i j = f j i) : ∑ i ∈ range n, ∑ j ∈ range n, f i j = ∑ i ∈ range n, (f i i + 2 * ∑ j ∈ range i, f i j) := …  -- left out, as it's much like another proof
lemma tri_in (n) (c : ℕ → ℝ) (f : ℕ → HS) : inner ℝ (∑ i ∈ range n, c i • f i) (∑ i ∈ range n, c i • f i) =
    ∑ i ∈ range n, c i * (c i * inner ℝ (f i) (f i) + 2 * ∑ j ∈ range i, c j * inner ℝ (f i) (f j)) := by
  rw [il]; simp only [ir]; conv_lhs => simp only [mul_sum]
  --> ⊢ ∑ x ∈ range n, ∑ i ∈ range n, c x * (c i * inner ℝ (f x) (f i)) = …
  rw [tri n fun i j => by rw [real_inner_comm]; ring]; sc; rw [← mul_sum]; /-> x✝ : x✝¹ ∈ range n  ⊢ c x✝¹ * (c x✝¹ * inner ℝ (f x✝¹) (f x✝¹)) + 2 * (c x✝¹ * ∑ i ∈ range x✝¹, c i * inner ℝ (f x✝¹) (f i)) = c x✝¹ * (c x✝¹ * inner ℝ (f x✝¹) (f x✝¹) + 2 * ∑ j ∈ range x✝¹, c j * inner ℝ (f x✝¹) (f j)) -/ ring
lemma win {a n N} (h : a + n ≤ N) (f : ℕ → ℝ) : ∑ j ∈ range N, (if a ≤ j ∧ j < a + n then f j else 0) = ∑ t ∈ range n, f (a + t) := by
  rw [← sum_filter, show (range N).filter (fun j => a ≤ j ∧ j < a + n) = Ico a (a + n) by ext; simp; omega, sum_Ico_eq_sum_range]; simp
lemma tel {o l : ℕ → ℕ} (z : o 0 = 0) (n) (h : ∀ a < n, o (a + 1) = o a + l a) (f : ℕ → ℝ) : ∑ j ∈ range (o n), f j = ∑ a ∈ range n, ∑ k ∈ range (l a), f (o a + k) := by
  induction n with
  | zero => simp [z]
  | succ n ih => rw [h n (by omega), sum_range_add, sum_range_succ, ih fun a k => h a (by omega)]
lemma one0 : (1.0 : ℝ) = 1 := by norm_num
lemma two0 : (2.0 : ℝ) = 2 := by norm_num
lemma GA_pos (i) : 0 < GA i := by unfold GA; /-> ⊢ 0 < if 0 < rA i then rA i else 1 -/ split_ifs <;> simp [*]
def G (i : ℕ) : Gs := ⟨GA i, !₂[GX i, GY i, GZ i], GA_pos i⟩
def gg (i : ℕ) : L := ga (G i)
lemma nSQ (x y : Space) : ‖x - y‖ ^ 2 = SQ (x 0 - y 0) (x 1 - y 1) (x 2 - y 2) := by rw [nsq, SQ]; ring
lemma gg_f (i x) : gg i x = exp (-GA i * SQ (x 0 - GX i) (x 1 - GY i) (x 2 - GZ i)) := by rw [gg, ga_f, gs, nSQ]; /-> ⊢ rexp (-(G i).a * SQ (x.ofLp 0 - (G i).R.ofLp 0) (x.ofLp 1 - (G i).R.ofLp 1) (x.ofLp 2 - (G i).R.ofLp 2)) = … -/ rfl
lemma DD_eq (i j) : ‖(G i).R - (G j).R‖ ^ 2 = DD i j := nSQ _ _
lemma CL_eq {s} (h : 0 < s) (d) : cl s d = CL s d := by
  simp only [CL]; split_ifs with k; /-> k : d / s < 123e-10  ⊢ cl s d = 2 / √(Pie * s) * boys 0 (d / s) -/ exact cl_boys h d
  --> k : ¬d / s < 123e-10  ⊢ cl s d = erf √(d / s) / √d
  exact cl_erf h ((div_pos_iff_of_pos_right h).1 (lt_of_lt_of_le (by norm_num) (not_lt.1 k)))
lemma KK_eq (i j) : (G i).K (G j) = KK i j := by rw [Gs.K, DD_eq]; /-> ⊢ rexp (-((G i).a * (G j).a / ((G i).a + (G j).a)) * DD i j) = KK i j -/ rfl
lemma OV_eq (i j) : ip (gg i) (gg j) = OV i j := by rw [gg, gg, ip_ga, KK_eq]; /-> ⊢ KK i j * p32 (π / ((G i).a + (G j).a)) = OV i j -/ rfl
lemma KI_eq (i j) : TT (gg i) (gg j) = KI i j := by rw [gg, gg, TT_ga, DD_eq, ← gg, ← gg, OV_eq]; /-> ⊢ OV i j * ((G i).a * (G j).a / ((G i).a + (G j).a)) * (3 - 2 * ((G i).a * (G j).a / ((G i).a + (G j).a)) * DD i j) = KI i j -/ rfl
lemma ss_pos (g k : Gs) : 0 < 1 / g.a + 1 / k.a := add_pos (one_div_pos.2 g.h) (one_div_pos.2 k.h)
lemma CO_eq (i j) : inner ℝ (pv (G i)) (pv (G j)) = CO i j / (2 * π) := by rw [pv_pv, DD_eq, CL_eq (ss_pos _ _)]; /-> ⊢ (G i).W * (G j).W * CL (1 / (G i).a + 1 / (G j).a) (DD i j) / (2 * π) = CO i j / (2 * π) -/ rfl
lemma gg_mul (i j) : gg i * gg j = KK i j • ga ((G i).mul (G j)) := by rw [gg, gg, ga_mul, KK_eq]
lemma TF_eq (i j k) : ip (gg i * gg j) (gg k) = TF (GA i + GA j + GA k) (AD i j + AD i k + AD j k) := by
  rw [gg_mul, map_smul, LinearMap.smul_apply, gg, ip_ga, smul_eq_mul, ← mul_assoc, TF]; refine congrArg₂ _ ?_ rfl
  --> ⊢ KK i j * ((G i).mul (G j)).K (G k) = rexp ((AD i j + AD i k + AD j k) / (GA i + GA j + GA k))
  have := GA_pos i; have := GA_pos j; have := GA_pos k
  --> this✝¹ : 0 < GA i;  this✝ : 0 < GA j;  this : 0 < GA k
  rw [KK, KF, Gs.K, ← exp_add, nSQ]; congr 1; simp [Gs.mul, G, AD, DD, SQ]; field_simp; ring
lemma IsP_eq {i j k} (h : IsP i j k = 1) : gg i * gg j = KK i j • gg k := by
  simp only [IsP, ite_eq_left_iff, zero_ne_one, imp_false, not_not] at h
  --> h : AT i = AT k ∧ AT j = AT k ∧ GA k = GA i + GA j ∧ rX k = rX i + rX j ∧ rY k = rY i + rY j ∧ rZ k = rZ i + rZ j
  obtain ⟨a, b, c, x, y, z⟩ := h; have := GA_pos i; have := GA_pos j
  --> a : AT i = AT k;  b : AT j = AT k;  c : GA k = GA i + GA j;  x : rX k = rX i + rX j
  --> y : rY k = rY i + rY j;  z : rZ k = rZ i + rZ j;  this✝ : 0 < GA i;  this : 0 < GA j
  rw [gg_mul, gg]; congr 2; simp [Gs.mul, G, GX, GY, GZ, a, b, c, x, y, z]; /-> ⊢ (GA i * (N1 (AT k) + rX i / GA i) + GA j * (N1 (AT k) + rX j / GA j)) / (GA i + GA j) = N1 (AT k) + (rX i + rX j) / (GA i + GA j) ∧ (GA i * (N2 (AT k) + rY i / GA i) + GA j * (N2 (AT k) + rY j / GA j)) / (GA i + GA j) = N2 (AT k) + (rY i + rY j) / (GA i + GA j) ∧ (GA i * (N3 (AT k) + rZ i / GA i) + GA j * (N3 (AT k) + rZ j / GA j)) / (GA i + GA j) = N3 (AT k) + (rZ i + rZ j) / (GA i + GA j) -/ refine ⟨?_, ?_, ?_⟩ <;> field_simp <;> ring
def FN (j : ℕ) : L := ∑ t ∈ range (FL j), FC (FO j + t) • gg (FI (FO j + t))
def FV (j : ℕ) : HS := ∑ t ∈ range (FL j), FC (FO j + t) • pv (G (FI (FO j + t)))
lemma FN_du (j) : Du (FN j) (FV j) := Du.lin (fun _ => Du.ga _) _ _
def xx (p : ℕ) : L := ∑ q ∈ range nP, XC p q • gg q
lemma FS_eq (j k) : ip (FN j) (FN k) = FS j k := by rw [FN, bl]; simp only [FN, br, OV_eq]; /-> ⊢ ∑ x ∈ range (FL j), FC (FO j + x) * ∑ x_1 ∈ range (FL k), FC (FO k + x_1) * OV (FI (FO j + x)) (FI (FO k + x_1)) = FS j k -/ rfl
lemma RR_eq (j p) : ip (FN j) (xx p) = RR p j := by rw [xx, br]; simp only [FN, bl, OV_eq]; /-> ⊢ ∑ x ∈ range nP, XC p x * ∑ x_1 ∈ range (FL j), FC (FO j + x_1) * OV (FI (FO j + x_1)) x = RR p j -/ rfl
lemma GG_eq (j k) : inner ℝ (FV j) (FV k) = GG j k / (2 * π) := by
  have a : ∀ i d, inner ℝ (pv (G i)) (pv (G d)) = D0 (max i d) (min i d) / (2 * π) := fun i d => by
    --> i d : ℕ  ⊢ inner ℝ (pv (G i)) (pv (G d)) = D0 (max i d) (min i d) / (2 * π)
    rcases le_total i d with h | h
    --> h : i ≤ d
    · rw [real_inner_comm, CO_eq]; /-> ⊢ CO d i / (2 * π) = D0 (max i d) (min i d) / (2 * π) -/ simp [D0, h]
    --> h : d ≤ i
    · rw [CO_eq]; /-> ⊢ CO i d / (2 * π) = D0 (max i d) (min i d) / (2 * π) -/ simp [D0, h]
  have b : ∀ j k, inner ℝ (FV j) (FV k) = D3 j k / (2 * π) := fun j k => by
    --> ⊢ inner ℝ (FV j) (FV k) = D3 j k / (2 * π)
    rw [FV.eq_1 k, ir]; /-> ⊢ ∑ i ∈ range (FL k), FC (FO k + i) * inner ℝ (FV j) (pv (G (FI (FO k + i)))) = D3 j k / (2 * π) -/ simp only [FV, il, a, D3, D2, ite_self, D1, sum_div, mul_div_assoc]
  rcases le_total j k with h | h
  --> h : j ≤ k
  · rw [b]; /-> ⊢ D3 j k / (2 * π) = GG j k / (2 * π) -/ simp [GG, h]
  --> h : k ≤ j
  · rw [real_inner_comm, b]; /-> ⊢ D3 k j / (2 * π) = GG j k / (2 * π) -/ simp [GG, h]
def NP (a : ℕ) : Space := !₂[N1 a, N2 a, N3 a]
lemma nuc_eq : nuclei = (List.range 15).map fun a => (NZ a, NP a) := rfl
lemma VN_eq (y) : VN y = ∑ a ∈ range 15, NZ a * cl 0 (‖y - NP a‖ ^ 2) := by
  simp only [cl_inv, mul_one_div]; rw [VN, nuc_eq, List.map_map]; /-> ⊢ (List.map ((fun n => n.1 / ‖y - n.2‖) ∘ fun a => (NZ a, NP a)) (List.range 15)).sum = ∑ x ∈ range 15, NZ x / ‖y - NP x‖ -/ rfl
lemma Rep_eq : nuclearRepulsion nuclei = Numerics.Rep := by
  have : ∀ a b, √(ND a b) = ‖NP a - NP b‖ := fun a b => by rw [← sqrt_sq (norm_nonneg (NP a - NP b)), nSQ]; /-> a b : ℕ  ⊢ √(ND a b) = √(SQ ((NP a).ofLp 0 - (NP b).ofLp 0) ((NP a).ofLp 1 - (NP b).ofLp 1) ((NP a).ofLp 2 - (NP b).ofLp 2)) -/ rfl
  rw [nuc_eq, Numerics.Rep]; simp only [this]; /-> ⊢ nuclearRepulsion (List.map (fun a => (NZ a, NP a)) (List.range 15)) = ∑ x ∈ range 15, ∑ x_1 ∈ range (14 - x), NZ x * NZ (x + 1 + x_1) / ‖NP x - NP (x + 1 + x_1)‖ -/ rfl
end LB
end
end

section
open MeasureTheory Real Finset Filter Topology Function Numerics
noncomputable section
namespace LB
lemma grid (y N) {d : ℝ} (h : 0 ≤ d) : GD y N ≤ d ∨ ∃ i < N, GD y i ≤ d ∧ d ≤ GD y (i + 1) := by
  induction N with
  --> ⊢ GD y 0 ≤ d ∨ ∃ i < 0, GD y i ≤ d ∧ d ≤ GD y (i + 1)
  | zero => left; /-> ⊢ GD y 0 ≤ d -/ simpa [GD]
  | succ n ih =>
    --> n : ℕ;  ih : GD y n ≤ d ∨ ∃ i < n, GD y i ≤ d ∧ d ≤ GD y (i + 1)
    --> ⊢ GD y (n + 1) ≤ d ∨ ∃ i < n + 1, GD y i ≤ d ∧ d ≤ GD y (i + 1)
    rcases ih with a | ⟨i, a, b⟩
    --> a : GD y n ≤ d
    · exact (le_total _ _).imp id fun b => ⟨n, by omega, a, b⟩
    --> i : ℕ;  a : i < n;  b : GD y i ≤ d ∧ d ≤ GD y (i + 1)
    · exact .inr ⟨i, by omega, b⟩
lemma cS_pos (h : Facts) : 0 < cS := (F0 h 0 (by omega)).1.trans_le (F0 h 0 (by omega)).2
lemma SH_eq (h : Facts) {y} (k : y < 4) (d) : SH y d = cl (YS y) d - cl cS d := by rw [CL_eq (F0 h y k).1, CL_eq (cS_pos h)]; /-> ⊢ SH y d = CL (YS y) d - CL cS d -/ rfl
lemma nuc_le (h : Facts) {y} (k : y < 2) {d} (p : 0 ≤ d) : cl (YS y) d - cl cS d ≤ YQ y d := by
  obtain ⟨s1, s2⟩ := F0 h y (by omega)
  --> s1 : 0 < YS y;  s2 : YS y ≤ cS
  obtain ⟨a, b, c, e, f⟩ := F1 h y k
  --> a : 0 < YK y;  b : YA y 0 ≤ 1 / cS;  c : ∀ k < YK y, 0 ≤ YC y k ∧ 0 ≤ YA y k
  --> e : SH y (GD y (YN y)) ≤ YC y 0 * rexp (-YA y 0 * GD y (YN y))
  --> f : ∀ i < YN y, SH y (GD y i) ≤ YQ y (GD y (i + 1))
  simp only [SH_eq h (show y < 4 by omega)] at e f
  --> e : cl (YS y) (GD y (YN y)) - cl cS (GD y (YN y)) ≤ YC y 0 * rexp (-YA y 0 * GD y (YN y))
  --> f : ∀ i < YN y, cl (YS y) (GD y i) - cl cS (GD y i) ≤ YQ y (GD y (i + 1))
  rcases grid y (YN y) p with g | ⟨i, l, g1, g2⟩
  --> g : GD y (YN y) ≤ d
  · have := sh_cmp (d := d) (e := GD y (YN y)) (a := 0) (b := -YA y 0 * (d - GD y (YN y))) s1 s2 fun r x _ => by nlinarith
    --> this : rexp 0 * (cl (YS y) d - cl cS d) ≤ rexp (-YA y 0 * (d - GD y (YN y))) * (cl (YS y) (GD y (YN y)) - cl cS (GD y (YN y)))
    rw [exp_zero, one_mul] at this
    --> this : cl (YS y) d - cl cS d ≤ rexp (-YA y 0 * (d - GD y (YN y))) * (cl (YS y) (GD y (YN y)) - cl cS (GD y (YN y)))
    refine (this.trans (mul_le_mul_of_nonneg_left e (exp_pos _).le)).trans (le_trans (le_of_eq ?_)
      (single_le_sum (f := fun k => YC y k * exp (-YA y k * d)) (fun k m => mul_nonneg (c k (mem_range.1 m)).1 (exp_pos _).le) (mem_range.2 a)))
    --> ⊢ rexp (-YA y 0 * (d - GD y (YN y))) * (YC y 0 * rexp (-YA y 0 * GD y (YN y))) = YC y 0 * rexp (-YA y 0 * d)
    rw [mul_left_comm, ← exp_add]; congr 2; /-> ⊢ -YA y 0 * (d - GD y (YN y)) + -YA y 0 * GD y (YN y) = -YA y 0 * d -/ ring
  --> i : ℕ;  l : i < YN y;  g1 : GD y i ≤ d;  g2 : d ≤ GD y (i + 1)
  · exact (sh_anti s1 s2 g1).trans ((f i l).trans (rle fun k m => mul_le_mul_of_nonneg_left (exp_le_exp.2 (by nlinarith [(c k m).2])) (c k m).1))
lemma LB1_mono (h : Facts) {l} (k : l < nL) {d e} (p : d ≤ e) : LB1 l d ≤ LB1 l e := rle fun n m => by
  --> ⊢ LC l n * rexp (-Numerics.LE l n * d) ≤ LC l n * rexp (-Numerics.LE l n * e)
  obtain ⟨a, b | b⟩ := (F3 h l k).2.2.2.2.2 n m; /-> a : 0 ≤ Numerics.LE l n;  b : Numerics.LE l n = 0 -/ simp [b]
  --> a : 0 ≤ Numerics.LE l n;  b : LC l n ≤ 0
  exact mul_le_mul_of_nonpos_left (exp_le_exp.2 (by nlinarith)) b
lemma LB1_pos (h : Facts) {l} (k : l < nL) {d} (p : 0 ≤ d) : 0 < LB1 l d := (F3 h l k).2.2.2.1.trans_le (LB1_mono h k p)
lemma LK_pos (h : Facts) {l} (k : l < nL) {d} (p : 0 ≤ d) : 0 < LK l d := div_pos (exp_pos _) (LB1_pos h k p)
lemma LK_le (h : Facts) {l} (k : l < nL) {d e r} (p : 0 ≤ d) (q : d ≤ e) (hr : r ≤ 1 / YS 3) : LK l e ≤ exp (-r * (e - d)) * LK l d := by
  rw [LK, LK, ← mul_div_assoc, ← exp_add]
  --> ⊢ rexp (-(Numerics.LT l - LU l) * e) / LB1 l e ≤ rexp (-r * (e - d) + -(Numerics.LT l - LU l) * d) / LB1 l d
  exact div_le_div₀ (exp_pos _).le (exp_le_exp.2 (by nlinarith [(F3 h l k).2.2.1])) (LB1_pos h k p) (LB1_mono h k q)
lemma y3 (h : Facts) : 0 < 1 / YS 3 := one_div_pos.2 (F0 h 3 (by omega)).1
lemma LT_pos (h : Facts) {l} (k : l < nL) : 0 < Numerics.LT l := by linarith [y3 h, (F3 h l k).2.2.1, (F3 h l k).2.1]
lemma LP_le (h : Facts) {d} (p : 0 < d) : LP d ≤ cl 0 d - cl cS d := by
  have A : ∀ {d e r}, 0 ≤ d → d ≤ e → r ≤ 1 / YS 3 → LP e ≤ exp (-r * (e - d)) * LP d := fun p q hr => by
    --> p : 0 ≤ d✝;  q : d✝ ≤ e✝;  hr : r✝ ≤ 1 / YS 3  ⊢ LP e✝ ≤ rexp (-r✝ * (e✝ - d✝)) * LP d✝
    rw [LP, LP, mul_sum]; /-> ⊢ ∑ l ∈ range nL, LM l * LK l e✝ ≤ ∑ i ∈ range nL, rexp (-r✝ * (e✝ - d✝)) * (LM i * LK i d✝) -/ exact rle fun l k => (mul_le_mul_of_nonneg_left (LK_le h k p q hr) (F3 h l k).2.2.2.2.1).trans_eq (by ring)
  obtain ⟨y1, y2, e, f⟩ := F4 h
  --> y1 : 0 ≤ YD 2;  y2 : 0 ≤ YH 2;  e : LP (GD 2 (YN 2)) ≤ SH 3 (GD 2 (YN 2))
  --> f : ∀ i < YN 2, LP (GD 2 i) ≤ SH 2 (GD 2 (i + 1))
  have g0 : ∀ i, 0 ≤ GD 2 i := fun i => mul_nonneg y1 (sub_nonneg.2 (one_le_exp (by positivity)))
  rcases grid 2 (YN 2) p.le with g | ⟨i, l, g1, g2⟩
  --> g : GD 2 (YN 2) ≤ d
  · obtain ⟨s1, s2⟩ := F0 h 3 (by omega)
    --> s1 : 0 < YS 3;  s2 : YS 3 ≤ cS
    have := sh_cmp (e := d) (d := GD 2 (YN 2)) (b := 0) (a := -(1 / YS 3) * (d - GD 2 (YN 2))) s1 s2 fun r _ x => by nlinarith
    --> this : rexp (-(1 / YS 3) * (d - GD 2 (YN 2))) * (cl (YS 3) (GD 2 (YN 2)) - cl cS (GD 2 (YN 2))) ≤ rexp 0 * (cl (YS 3) d - cl cS d)
    rw [exp_zero, one_mul, ← SH_eq h (by omega)] at this
    --> this : rexp (-(1 / YS 3) * (d - GD 2 (YN 2))) * SH 3 (GD 2 (YN 2)) ≤ cl (YS 3) d - cl cS d
    linarith [A (g0 _) g le_rfl, mul_le_mul_of_nonneg_left e (exp_pos (-(1 / YS 3) * (d - GD 2 (YN 2)))).le, cl_le s1.le p]
  --> i : ℕ;  l : i < YN 2;  g1 : GD 2 i ≤ d;  g2 : d ≤ GD 2 (i + 1)
  · obtain ⟨s1, s2⟩ := F0 h 2 (by omega)
    --> s1 : 0 < YS 2;  s2 : YS 2 ≤ cS
    have := A (g0 _) g1 (y3 h).le; simp only [neg_zero, zero_mul, exp_zero, one_mul] at this
    --> this : LP d ≤ LP (GD 2 i)
    linarith [(f i l).trans_eq (SH_eq h (by omega) _), sh_anti s1 s2 g2, cl_le s1.le p]

lemma th1 {a : ℝ} (h : 0 < a) (x : ℝ) (s : Finset ℕ) : ∑ n ∈ s, exp (-a * (n + x) ^ 2) ≤
    √(π / a) * (1 + 2 * exp (-(π * π / a)) ^ 4 / (1 - exp (-(π * π / a))) + 2 * exp (-(π * π / a)) * cos (2 * π * x)) := by
  have q1 : exp (-(π * π / a)) < 1 := by rw [exp_lt_one_iff, neg_lt_zero]; /-> ⊢ 0 < π * π / a -/ positivity
  have A := sum_le_hasSum (s.map Nat.castEmbedding) (fun _ _ => (exp_pos _).le) (HurwitzZeta.hasSum_int_evenKernel x (div_pos h pi_pos))
  --> A : ∑ i ∈ Finset.map Nat.castEmbedding s, rexp (-π * (↑i + x) ^ 2 * (a / π)) ≤ HurwitzZeta.evenKernel (↑x) (a / π)
  rw [HurwitzZeta.evenKernel_functional_equation, ← sqrt_eq_rpow, one_div, ← sqrt_inv, one_div, inv_div, sum_map] at A
  --> A : ∑ x_1 ∈ s, rexp (-π * (↑(Nat.castEmbedding x_1) + x) ^ 2 * (a / π)) ≤ √(π / a) * HurwitzZeta.cosKernel (↑x) (π / a)
  refine le_trans (le_of_eq ?_) (A.trans (mul_le_mul_of_nonneg_left ?_ (sqrt_nonneg _)))
  --> ⊢ ∑ n ∈ s, rexp (-a * (↑n + x) ^ 2) = ∑ x_1 ∈ s, rexp (-π * (↑(Nat.castEmbedding x_1) + x) ^ 2 * (a / π))
  · sc; congr 1; simp; /-> x✝¹ : ℕ;  x✝ : x✝¹ ∈ s  ⊢ a * (↑x✝¹ + x) ^ 2 = π * (↑x✝¹ + x) ^ 2 * (a / π) -/ field_simp
  --> ⊢ HurwitzZeta.cosKernel (↑x) (π / a) ≤ … + …
  have B := hasSum_le (fun n => ?_) ((hasSum_nat_add_iff' 1).2 (HurwitzZeta.hasSum_nat_cosKernel₀ x (div_pos pi_pos h)))
    ((hasSum_geometric_of_lt_one (exp_pos _).le q1).mul_left (2 * exp (-(π * π / a)) ^ 4))
  --> B : HurwitzZeta.cosKernel (↑x) (π / a) - 1 - ∑ i ∈ range 1, 2 * cos (2 * π * x * (↑i + 1)) * rexp (-π * (↑i + 1) ^ 2 * (π / a)) ≤ 2 * rexp (-(π * π / a)) ^ 4 * (1 - rexp (-(π * π / a)))⁻¹
  · simp only [sum_range_one, Nat.cast_zero, zero_add, mul_one, one_pow, show -π * (π / a) = -(π * π / a) by ring, ← div_eq_mul_inv] at B; /-> B : … - 2 * cos (2 * π * x) * rexp (-(π * π / a)) ≤ 2 * rexp (-(π * π / a)) ^ 4 / (1 - rexp (-(π * π / a))) -/ linarith
  --> n : ℕ
  --> ⊢ 2 * cos (2 * π * x * (↑(n + 1) + 1)) * rexp (-π * (↑(n + 1) + 1) ^ 2 * (π / a)) ≤ 2 * rexp (-(π * π / a)) ^ 4 * rexp (-(π * π / a)) ^ n
  · rw [mul_assoc 2 (exp _ ^ 4), ← pow_add, ← exp_nat_mul]
    --> ⊢ … ≤ 2 * rexp (↑(4 + n) * -(π * π / a))
    refine mul_le_mul (by grw [cos_le_one]; simp) (exp_le_exp.2 ?_) (exp_pos _).le two_pos.le
    --> ⊢ -π * (↑(n + 1) + 1) ^ 2 * (π / a) ≤ ↑(4 + n) * -(π * π / a)
    have : 0 ≤ π * π / a * (n ^ 2 + 3 * n) := by positivity
    push_cast; /-> ⊢ -π * (↑n + 1 + 1) ^ 2 * (π / a) ≤ (4 + ↑n) * -(π * π / a) -/ linear_combination this
lemma th3 {a : ℝ} (h : 0 < a) (x y z : ℝ) (s : Finset (ℕ × ℕ × ℕ × ℕ)) (k : ∀ v ∈ s, v.1 < 2) :
    ∑ v ∈ s, exp (-a * (v.2.1 + (x + v.1 / 2)) ^ 2) * (exp (-a * (v.2.2.1 + (y + v.1 / 2)) ^ 2) * exp (-a * (v.2.2.2 + (z + v.1 / 2)) ^ 2)) ≤ TM a := by
  refine (sum_le_sum_of_subset_of_nonneg (t := range 2 ×ˢ s.image (·.2.1) ×ˢ s.image (·.2.2.1) ×ˢ s.image (·.2.2.2))
    (fun v m => by simp only [mem_product]; exact ⟨mem_range.2 (k v m), mem_image_of_mem _ m, mem_image_of_mem _ m, mem_image_of_mem _ m⟩) fun _ _ _ => by positivity).trans ?_
  --> ⊢ ∑ i ∈ range 2 ×ˢ image (fun x => x.2.1) s ×ˢ image (fun x => x.2.2.1) s ×ˢ image (fun x => x.2.2.2) s, rexp (-a * (↑i.2.1 + (x + ↑i.1 / 2)) ^ 2) * (rexp (-a * (↑i.2.2.1 + (y + ↑i.1 / 2)) ^ 2) * rexp (-a * (↑i.2.2.2 + (z + ↑i.1 / 2)) ^ 2)) ≤ TM a
  simp only [sum_product, ← mul_sum, ← sum_mul]
  --> ⊢ ∑ x_1 ∈ range 2, (∑ i ∈ image (fun x => x.2.1) s, rexp (-a * (↑i + (x + ↑x_1 / 2)) ^ 2)) * ((∑ i ∈ image (fun x => x.2.2.1) s, rexp (-a * (↑i + (y + ↑x_1 / 2)) ^ 2)) * ∑ i ∈ image (fun x => x.2.2.2) s, rexp (-a * (↑i + (z + ↑x_1 / 2)) ^ 2)) ≤ TM a
  have n := fun x => th1 h x ∅
  --> n : ∀ (x : ℝ), ∑ n ∈ ∅, rexp (-a * (↑n + x) ^ 2) ≤ √(π / a) * (1 + 2 * rexp (-(π * π / a)) ^ 4 / (1 - rexp (-(π * π / a))) + 2 * rexp (-(π * π / a)) * cos (2 * π * x))
  refine (sum_le_sum fun p _ => mul_le_mul (th1 h _ _) (mul_le_mul (th1 h _ _) (th1 h _ _) (by positivity) (n _)) (by positivity) (n _)).trans ?_
  --> ⊢ ∑ i ∈ range 2, √(π / a) * (1 + 2 * rexp (-(π * π / a)) ^ 4 / (1 - rexp (-(π * π / a))) + 2 * rexp (-(π * π / a)) * cos (2 * π * (x + ↑i / 2))) * (√(π / a) * (1 + 2 * rexp (-(π * π / a)) ^ 4 / (1 - rexp (-(π * π / a))) + 2 * rexp (-(π * π / a)) * cos (2 * π * (y + ↑i / 2))) * (√(π / a) * (1 + 2 * rexp (-(π * π / a)) ^ 4 / (1 - rexp (-(π * π / a))) + 2 * rexp (-(π * π / a)) * cos (2 * π * (z + ↑i / 2))))) ≤ TM a
  have q1 : 0 < 1 - exp (-(π * π / a)) := by rw [sub_pos, exp_lt_one_iff, neg_lt_zero]; positivity
  have e0 : 0 ≤ 1 + 2 * exp (-(π * π / a)) ^ 4 / (1 - exp (-(π * π / a))) := by positivity
  simp only [sum_range_succ, sum_range_zero, Nat.cast_zero, Nat.cast_one, zero_div, add_zero, show ∀ x : ℝ, 2 * π * (x + 1 / 2) = 2 * π * x + π from fun x => by ring, cos_add_pi, TM, Pie]
  generalize 1 + 2 * exp (-(π * π / a)) ^ 4 / (1 - exp (-(π * π / a))) = e at *
  --> e : ℝ
  --> n : ∀ (x : ℝ), ∑ n ∈ ∅, rexp (-a * (↑n + x) ^ 2) ≤ √(π / a) * (e + 2 * rexp (-(π * π / a)) * cos (2 * π * x))
  --> e0 : 0 ≤ e  ⊢ (long)
  have c : ∀ u v, cos u * cos v ≤ 1 := fun u v => by nlinarith [cos_sq_le_one u, cos_sq_le_one v, sq_nonneg (cos u - cos v)]
  have := mul_le_mul_of_nonneg_left (add_le_add_three (c (2 * π * x) (2 * π * y)) (c (2 * π * x) (2 * π * z)) (c (2 * π * y) (2 * π * z)))
    (by positivity : 0 ≤ 8 * √(π / a) ^ 3 * e * exp (-(π * π / a)) ^ 2)
  --> this : 8 * √(π / a) ^ 3 * e * rexp (-(π * π / a)) ^ 2 * (cos (2 * π * x) * cos (2 * π * y) + cos (2 * π * x) * cos (2 * π * z) + cos (2 * π * y) * cos (2 * π * z)) ≤ 8 * √(π / a) ^ 3 * e * rexp (-(π * π / a)) ^ 2 * (1 + 1 + 1)
  --> ⊢ (long)
  linear_combination this
def ZV (b t : ℕ) : Space := !₂[ZX b t, ZY b t, ZZ b t]
def SK (b t : ℕ) (p : Space × Space) : ℝ := gs (2 * ZA b t) (ZV b t) ((1 / 2 : ℝ) • (p.1 + p.2)) * LK (ZL b t) (‖p.1 - p.2‖ ^ 2)
lemma SK_sum (h : Facts) (p : Space × Space) : ∑ b ∈ range nB, ∑ t ∈ range (ZN b), SK b t p ≤ LP (‖p.1 - p.2‖ ^ 2) := by
  rw [sum_sigma', ← sum_fiberwise_of_maps_to (t := range nL) (g := fun v : (_ : ℕ) × ℕ => ZL v.1 v.2) fun v m => by
    --> v : (_ : ℕ) × ℕ;  m : v ∈ (range nB).sigma fun b => range (ZN b)  ⊢ ZL v.fst v.snd ∈ range nL
    simp only [mem_sigma, mem_range] at m ⊢; /-> m : v.fst < nB ∧ v.snd < ZN v.fst  ⊢ ZL v.fst v.snd < nL -/ exact (F5 h _ m.1 _ m.2).1]
  --> ⊢ ∑ j ∈ range nL, ∑ i ∈ (range nB).sigma fun b => range (ZN b) with ZL i.fst i.snd = j, SK i.fst i.snd p ≤ LP (‖p.1 - p.2‖ ^ 2)
  refine rle fun l k => ?_
  --> l : ℕ;  k : l < nL
  --> ⊢ ∑ i ∈ … with ZL i.fst i.snd = l, SK i.fst i.snd p ≤ LM l * LK l (‖p.1 - p.2‖ ^ 2)
  have H := (F3 h l k).1; have T := LT_pos h k
  --> H : 0 < LH l;  T : 0 < Numerics.LT l
  unfold SK; generalize (1 / 2 : ℝ) • (p.1 + p.2) = m
  --> m : Space
  --> ⊢ ∑ i ∈ … with ZL i.fst i.snd = l, gs (2 * ZA i.fst i.snd) (ZV i.fst i.snd) m * LK (ZL i.fst i.snd) (‖p.1 - p.2‖ ^ 2) ≤ LM l * LK l (‖p.1 - p.2‖ ^ 2)
  have := th3 (a := 4 * Numerics.LT l * LH l ^ 2) (by positivity) ((LX l - m 0) / LH l) ((LY l - m 1) / LH l) ((LZ l - m 2) / LH l)
    ((((range nB).sigma fun b => range (ZN b)).filter fun v => ZL v.1 v.2 = l).image fun v => (ZP v.1 v.2, Z1 v.1 v.2, Z2 v.1 v.2, Z3 v.1 v.2))
    (forall_mem_image.2 fun v m => by simp only [mem_filter, mem_sigma, mem_range] at m; /-> v : (_ : ℕ) × ℕ;  m : (v.fst < nB ∧ v.snd < ZN v.fst) ∧ ZL v.fst v.snd = l  ⊢ (ZP v.fst v.snd, Z1 v.fst v.snd, Z2 v.fst v.snd, Z3 v.fst v.snd).1 < 2 -/ exact (F5 h _ m.1.1 _ m.1.2).2.1)
  refine le_trans (le_of_eq ?_) (mul_le_mul_of_nonneg_right this (LK_pos h k (sq_nonneg _)).le)
  rw [sum_image, sum_mul]
  · refine sum_congr rfl fun v hv => ?_
    --> v : (_ : ℕ) × ℕ;  hv : v ∈ {v ∈ (range nB).sigma fun b => range (ZN b) | ZL v.fst v.snd = l}
    --> ⊢ (long)
    simp only [gs, nsq, ZA, ZV, ZX, ZY, ZZ, (mem_filter.1 hv).2, ← exp_add]; congr 2; simp; field_simp; ring
  --> ⊢ Set.InjOn (fun v => (ZP v.fst v.snd, Z1 v.fst v.snd, Z2 v.fst v.snd, Z3 v.fst v.snd)) ↑({v ∈ … | ZL v.fst v.snd = l})
  · rintro ⟨b, t⟩ u ⟨c, s⟩ v e
    --> b t : ℕ;  u : ⟨b, t⟩ ∈ ↑({v ∈ (range nB).sigma fun b => range (ZN b) | ZL v.fst v.snd = l});  c s : ℕ
    --> v : ⟨c, s⟩ ∈ ↑({v ∈ (range nB).sigma fun b => range (ZN b) | ZL v.fst v.snd = l})
    --> e : (fun v => (ZP v.fst v.snd, Z1 v.fst v.snd, Z2 v.fst v.snd, Z3 v.fst v.snd)) ⟨b, t⟩ = (fun v => (ZP v.fst v.snd, Z1 v.fst v.snd, Z2 v.fst v.snd, Z3 v.fst v.snd)) ⟨c, s⟩
    --> ⊢ ⟨b, t⟩ = ⟨c, s⟩
    simp only [coe_filter, Set.mem_ofPred_eq, mem_sigma, mem_range, Prod.mk.injEq] at u v e
    --> u : (b < nB ∧ t < ZN b) ∧ ZL b t = l;  v : (c < nB ∧ s < ZN c) ∧ ZL c s = l
    --> e : ZP b t = ZP c s ∧ Z1 b t = Z1 c s ∧ Z2 b t = Z2 c s ∧ Z3 b t = Z3 c s
    have := (F5 h _ u.1.1 _ u.1.2).2.2 _ v.1.1 _ v.1.2
    --> this : ZL b t ≠ ZL c s ∨ ZP b t ≠ ZP c s ∨ Z1 b t ≠ Z1 c s ∨ Z2 b t ≠ Z2 c s ∨ Z3 b t ≠ Z3 c s ∨ b = c ∧ t = s
    obtain ⟨rfl, rfl⟩ : b = c ∧ t = s := by omega
    --> ⊢ ⟨b, t⟩ = ⟨b, t⟩
    rfl

lemma two_hi {p q v : ℝ} (hp : 0 < p) (hq : 0 < q) (hv : 0 < v) (P Q : Space) : HI (fun x : Space × Space => exp (-v * ‖x.1 - x.2‖ ^ 2) * (gs p P x.1 * gs q Q x.2))
    (P32 (Pie / (q + v)) * OF p (q * v / (q + v)) (‖P - Q‖ ^ 2)) := by
  have I : Integrable fun x : Space × Space => exp (-v * ‖x.1 - x.2‖ ^ 2) * (gs p P x.1 * gs q Q x.2) :=
    ((gs_nice hp P).d.int.mul_prod (gs_nice hq Q).d.int).bdd_mul (c := 1) (Continuous.aestronglyMeasurable (by fun_prop)) (.of_forall fun x => by
      --> x : Space × Space  ⊢ ‖rexp (-v * ‖x.1 - x.2‖ ^ 2)‖ ≤ 1
      rw [norm_of_nonneg (exp_pos _).le]; /-> ⊢ rexp (-v * ‖x.1 - x.2‖ ^ 2) ≤ 1 -/ exact gs_le hv.le _ _)
  refine ⟨I, (integral_prod _ I).trans (Eq.trans ?_ (congrArg _ (ip_ga ⟨p, P, hp⟩ ⟨q * v / (q + v), Q, by positivity⟩)))⟩
  --> ⊢ ∫ (x : Space) (y : Space), rexp (-v * ‖(x, y).1 - (x, y).2‖ ^ 2) * (gs p P (x, y).1 * gs q Q (x, y).2) = P32 (Pie / (q + v)) * (ip (ga { a := p, R := P, h := hp })) (ga { a := q * v / (q + v), R := Q, h := ⋯ })
  rw [ip_def, ← integral_const_mul]; congr 1; ext x
  --> x : Space  ⊢ ∫ (y : Space), … = P32 (Pie / (q + v)) * (↑(ga { a := p, R := P, h := hp }) x * ↑… x)
  refine Eq.trans ?_ ((congrArg (gs p P x * ·) (ip_ga ⟨q, Q, hq⟩ ⟨v, x, hv⟩)).trans ?_)
  --> ⊢ … = gs p P x * (ip (ga { a := q, R := Q, h := hq })) (ga { a := v, R := x, h := hv })
  · simp only [ip_def, ← integral_const_mul, ga_f]; congr 1; ext y; simp only [gs, norm_sub_rev x y]; /-> y : Space  ⊢ rexp (-v * ‖y - x‖ ^ 2) * (rexp (-p * ‖x - P‖ ^ 2) * rexp (-q * ‖y - Q‖ ^ 2)) = rexp (-p * ‖x - P‖ ^ 2) * (rexp (-q * ‖y - Q‖ ^ 2) * rexp (-v * ‖y - x‖ ^ 2)) -/ ring
  --> ⊢ gs p P x * ({ a := q, R := Q, h := hq }.K { a := v, R := x, h := hv } * p32 (π / ({ a := q, R := Q, h := hq }.a + { a := v, R := x, h := hv }.a))) = …
  · simp only [Gs.K, ga_f, gs, norm_sub_rev Q x, P32, p32, Pie]; /-> ⊢ rexp (-p * ‖x - P‖ ^ 2) * (rexp (-(q * v / (q + v)) * ‖x - Q‖ ^ 2) * (π / (q + v) * √(π / (q + v)))) = π / (q + v) * √(π / (q + v)) * (rexp (-p * ‖x - P‖ ^ 2) * rexp (-(q * v / (q + v)) * ‖x - Q‖ ^ 2)) -/ ring
lemma sc_gen {ι : Type} [DecidableEq ι] (s : Finset ι) (f : ι → Space × Space → ℝ) (bf : ∀ i, Bd (f i)) {S : Space × Space → ℝ} (b : Bd S) (p : ∀ x, 0 < S x) {M : ι → ι → ℝ}
    (h : ∀ i ∈ s, ∀ j ∈ s, HI (fun x => f i x * f j x / S x) (M i j)) (k : ∑ i ∈ s, ∑ j ∈ s, (M i j - if i = j then 0.9999 else 0) ^ 2 ≤ 0.00000001)
    {φ : Space × Space → ℝ} (d : Dec φ) : ∑ i ∈ s, (∫ x, f i x * φ x) ^ 2 ≤ ∫ x, S x * φ x ^ 2 := by
  obtain ⟨t, ht⟩ : ∃ t : ι → ℝ, ∀ i, HI (fun x => f i x * φ x) (t i) := ⟨_, fun i => ((bf i).dec d).hi⟩
  simp only [(ht _).2]
  --> ⊢ ∑ x ∈ s, t x ^ 2 ≤ ∫ (x : Space × Space), S x * φ x ^ 2
  have A := (((HI.sum s fun i _ => (ht i).cm (t i)).cm 2).sub (HI.sum s fun i a => HI.sum s fun j c => (h i a j c).cm (t i * t j))).le (b.dec d.sq).hi fun x => by
    --> x : Space × Space
    --> ⊢ 2 * ∑ i ∈ s, t i * (f i x * φ x) - ∑ i ∈ s, ∑ i_1 ∈ s, t i * t i_1 * (f i x * f i_1 x / S x) ≤ S x * φ x ^ 2
    have e : ∑ i ∈ s, ∑ j ∈ s, t i * t j * (f i x * f j x / S x) = (∑ i ∈ s, t i * f i x) ^ 2 / S x := by rw [pow_two, sum_mul_sum]; simp only [sum_div]; sc; /-> x✝³ : ι;  x✝² : x✝³ ∈ s;  x✝¹ : ι;  x✝ : x✝¹ ∈ s  ⊢ t x✝³ * t x✝¹ * (f x✝³ x * f x✝¹ x / S x) = t x✝³ * f x✝³ x * (t x✝¹ * f x✝¹ x) / S x -/ ring
    rw [e]; simp only [← mul_assoc, ← sum_mul]; generalize ∑ i ∈ s, t i * f i x = y
    --> y : ℝ  ⊢ 2 * y * φ x - y ^ 2 / S x ≤ S x * φ x ^ 2
    rw [sub_le_comm, le_div_iff₀ (p x)]; /-> ⊢ (2 * y * φ x - S x * φ x ^ 2) * S x ≤ y ^ 2 -/ nlinarith [sq_nonneg (y - S x * φ x)]
  --> A : 2 * ∑ i ∈ s, t i * t i - ∑ i ∈ s, ∑ i_1 ∈ s, t i * t i_1 * M i i_1 ≤ ∫ (x : Space × Space), S x * φ x ^ 2
  have B := sum_mul_sq_le_sq_mul_sq (s ×ˢ s) (fun i => t i.1 * t i.2) fun i => M i.1 i.2 - if i.1 = i.2 then 0.9999 else 0
  --> B : (∑ i ∈ s ×ˢ s, t i.1 * t i.2 * (M i.1 i.2 - if i.1 = i.2 then 0.9999 else 0)) ^ 2 ≤ (∑ i ∈ s ×ˢ s, (t i.1 * t i.2) ^ 2) * ∑ i ∈ s ×ˢ s, (M i.1 i.2 - if i.1 = i.2 then 0.9999 else 0) ^ 2
  simp only [sum_product, mul_pow, ← sum_mul_sum] at B
  --> B : (∑ x ∈ s, ∑ x_1 ∈ s, t x * t x_1 * (M x x_1 - if x = x_1 then 0.9999 else 0)) ^ 2 ≤ ((∑ i ∈ s, t i ^ 2) * ∑ i ∈ s, t i ^ 2) * ∑ x ∈ s, ∑ x_1 ∈ s, (M x x_1 - if x = x_1 then 0.9999 else 0) ^ 2
  have n : 0 ≤ ∑ i ∈ s, t i ^ 2 := by positivity
  have C := (abs_le_of_sq_le_sq' (b := 0.0001 * ∑ i ∈ s, t i ^ 2) (B.trans (by nlinarith [mul_self_nonneg (∑ i ∈ s, t i ^ 2)])) (by positivity)).2
  --> C : ∑ x ∈ s, ∑ x_1 ∈ s, t x * t x_1 * (M x x_1 - if x = x_1 then 0.9999 else 0) ≤ 1e-4 * ∑ i ∈ s, t i ^ 2
  simp +contextual only [mul_sub, sum_sub_distrib, mul_ite, mul_zero, sum_ite_eq, if_true, ← sum_mul, ← pow_two] at A C
  --> A : 2 * ∑ x ∈ s, t x ^ 2 - ∑ i ∈ s, ∑ i_1 ∈ s, t i * t i_1 * M i i_1 ≤ ∫ (x : Space × Space), S x * φ x ^ 2
  --> C : ∑ x ∈ s, ∑ x_1 ∈ s, t x * t x_1 * M x x_1 - (∑ i ∈ s, t i ^ 2) * 0.9999 ≤ 1e-4 * ∑ i ∈ s, t i ^ 2
  linarith
lemma ZQ_eq (i j) {a} (z x : Space) (h : 0 < GA i + GA j - a) : gg i x * gg j x = ZQ i j a (z 0) (z 1) (z 2) 4 *
    gs (ZQ i j a (z 0) (z 1) (z 2) 0) !₂[ZQ i j a (z 0) (z 1) (z 2) 1, ZQ i j a (z 0) (z 1) (z 2) 2, ZQ i j a (z 0) (z 1) (z 2) 3] x * gs a z x := by
  simp only [gg_f, gs, nSQ]; simp [ZQ, ← exp_add, AD, DD, SQ]; field_simp; ring
lemma site_sc (h : Facts) {b t} (hb : b < nB) (ht : t < ZN b) :
    SC (BN b) (fun j => FN (BS b + j)) (fun j => ZW b j t) (SK b t) := by
  have l := (F5 h b hb t ht).1; have T : 0 < ZA b t := mul_pos two_pos (LT_pos h l)
  --> l : ZL b t < nL
  obtain ⟨a1, a2, a3, a4⟩ := F6 h b hb t ht
  --> a1 : ∀ a < ZR b t, ZJ b t a < BN b;  a2 : ∀ i < ZM b t, ZA b t < GA (ZG b t i)
  --> a3 : ∀ a < ZR b t, FL (BS b + ZJ b t a) = ZM b t ∧ ∀ i < ZM b t, FI (FO (BS b + ZJ b t a) + i) = ZG b t i
  --> a4 : ZE b t ≤ 1e-8
  have p : ∀ x, 0 < SK b t x := fun x => mul_pos (gs_pos ..) (LK_pos h l (sq_nonneg _))
  have bd : Bd (SK b t) := ⟨by unfold SK gs LK LB1; fun_prop, 1 * LK (ZL b t) 0, fun x => by
    --> x : Space × Space  ⊢ |SK b t x| ≤ 1 * LK (ZL b t) 0
    rw [abs_of_pos (p x)]; /-> ⊢ SK b t x ≤ 1 * LK (ZL b t) 0 -/ exact mul_le_mul (gs_le (by positivity) _ _) (by simpa using LK_le h l le_rfl (sq_nonneg ‖x.1 - x.2‖) (y3 h).le) (LK_pos h l (sq_nonneg _)).le one_pos.le⟩
  refine ⟨bd, fun φ d => ?_⟩
  --> φ : Space × Space → ℝ;  d : Dec φ
  --> ⊢ ∑ a ∈ range (BN b), ∑ b_1 ∈ range (BN b), (fun j => ↑(ZW b j t)) a * (fun j => ↑(ZW b j t)) b_1 * (∫ (p : Space × Space), ↑((fun j => FN (BS b + j)) a) p.1 * ↑((fun j => FN (BS b + j)) b_1) p.2 * φ p) ^ 2 ≤ ∫ (p : Space × Space), SK b t p * φ p ^ 2
  have z : ∀ a < ZR b t, ∀ x, FN (BS b + ZJ b t a) x = ∑ i ∈ range (ZM b t), ZF b t a i * gg (ZG b t i) x := fun a k x => by
    --> a : ℕ;  k : a < ZR b t;  x : Space
    --> ⊢ ↑(FN (BS b + ZJ b t a)) x = ∑ i ∈ range (ZM b t), ZF b t a i * ↑(gg (ZG b t i)) x
    rw [FN, (a3 a k).1, L.sum_f]; /-> ⊢ ∑ i ∈ range (ZM b t), ↑(FC (FO (BS b + ZJ b t a) + i) • gg (FI (FO (BS b + ZJ b t a) + i))) x = … -/ exact rcg fun i m => by rw [(a3 a k).2 i m]; /-> i : ℕ;  m : i < ZM b t  ⊢ ↑(FC (FO (BS b + ZJ b t a) + i) • gg (ZG b t i)) x = ZF b t a i * ↑(gg (ZG b t i)) x -/ rfl
  have ps : ∀ i ∈ range (ZM b t), ∀ j, 0 < GA (ZG b t i) + GA (ZG b t j) - ZA b t := fun i m j => by linarith [a2 i (mem_range.1 m), GA_pos (ZG b t j)]
  have I : ∀ i ∈ range (ZM b t), ∀ j, ∀ p ∈ range (ZM b t), ∀ q, HI (fun x : Space × Space => gg (ZG b t i) x.1 * gg (ZG b t j) x.1 * (gg (ZG b t p) x.2 * gg (ZG b t q) x.2) / SK b t x) (ZI b t i j p q) := fun i mi j p mp q => by
    --> i : ℕ;  mi : i ∈ range (ZM b t);  j p : ℕ;  mp : p ∈ range (ZM b t);  q : ℕ
    --> ⊢ HI (fun x => ↑(gg (ZG b t i)) x.1 * ↑(gg (ZG b t j)) x.1 * (↑(gg (ZG b t p)) x.2 * ↑(gg (ZG b t q)) x.2) / SK b t x) (ZI b t i j p q)
    refine ((HI.sum (range (LN (ZL b t))) fun n m => (two_hi (p := ZT b t i j 0) (q := ZT b t p q 0) (ps i mi j) (ps p mp q)
      (add_pos_of_pos_of_nonneg (F3 h _ l).2.1 ((F3 h _ l).2.2.2.2.2 n (mem_range.1 m)).1) !₂[ZT b t i j 1, ZT b t i j 2, ZT b t i j 3] !₂[ZT b t p q 1, ZT b t p q 2, ZT b t p q 3]).cm (LC (ZL b t) n)).cm
      (ZT b t i j 4 * ZT b t p q 4)).cg (fun x => ?_) (by rw [nSQ]; rfl)
    --> x : Space × Space
    --> ⊢ ZT b t i j 4 * ZT b t p q 4 * ∑ i_1 ∈ range (LN (ZL b t)), LC (ZL b t) i_1 * (rexp (-(LU (ZL b t) + Numerics.LE (ZL b t) i_1) * ‖x.1 - x.2‖ ^ 2) * (gs (ZT b t i j 0) !₂[ZT b t i j 1, ZT b t i j 2, ZT b t i j 3] x.1 * gs (ZT b t p q 0) !₂[ZT b t p q 1, ZT b t p q 2, ZT b t p q 3] x.2)) = …
    have e : ∀ i ∈ range (ZM b t), ∀ j x, gg (ZG b t i) x * gg (ZG b t j) x = ZT b t i j 4 * gs (ZT b t i j 0) !₂[ZT b t i j 1, ZT b t i j 2, ZT b t i j 3] x * gs (ZA b t) (ZV b t) x :=
      fun i m j x => ZQ_eq _ _ (ZV b t) x (ps i m j)
    have f : SK b t x = gs (ZA b t) (ZV b t) x.1 * gs (ZA b t) (ZV b t) x.2 / (exp (-LU (ZL b t) * ‖x.1 - x.2‖ ^ 2) * LB1 (ZL b t) (‖x.1 - x.2‖ ^ 2)) := by
      rw [SK, LK, ← mul_div_assoc, ← div_div]; congr 1; simp only [gs, ← exp_add, ← exp_sub, nsq, ZA]; congr 1; simp; ring
    have g1 := gs_pos (ZA b t) (ZV b t) x.1; have g2 := gs_pos (ZA b t) (ZV b t) x.2
    --> g1 : 0 < gs (ZA b t) (ZV b t) x.1;  g2 : 0 < gs (ZA b t) (ZV b t) x.2
    rw [e i mi, e p mp, f, div_div_eq_mul_div, eq_div_iff (by positivity)]; simp only [LB1, mul_sum, sum_mul, neg_add, add_mul, exp_add]; exact rcg fun _ _ => by ring
  have := sc_gen (range (ZR b t) ×ˢ range (ZR b t)) (fun i x => FN (BS b + ZJ b t i.1) x.1 * FN (BS b + ZJ b t i.2) x.2)
    (fun i => ((FN _).d.bd.comp measurable_fst).mul ((FN _).d.bd.comp measurable_snd)) bd p
    (M := fun u v => ∑ i ∈ range (ZM b t), ZF b t u.1 i * ∑ j ∈ range (ZM b t), ZF b t v.1 j * ∑ p ∈ range (ZM b t), ZF b t u.2 p * ∑ q ∈ range (ZM b t), ZF b t v.2 q * ZI b t i j p q)
    (fun u mu v mv => (HI.sum _ fun i mi => (HI.sum (range (ZM b t)) fun j _ => (HI.sum _ fun p mp => (HI.sum (range (ZM b t)) fun q _ => (I i mi j p mp q).cm (ZF b t v.2 q)).cm (ZF b t u.2 p)).cm (ZF b t v.1 j)).cm (ZF b t u.1 i)).cg fun x => by
      --> u : ℕ × ℕ;  mu : u ∈ range (ZR b t) ×ˢ range (ZR b t);  v : ℕ × ℕ
      --> mv : v ∈ range (ZR b t) ×ˢ range (ZR b t);  x : Space × Space
      --> ⊢ ∑ i ∈ range (ZM b t), ZF b t u.1 i * ∑ i_1 ∈ range (ZM b t), ZF b t v.1 i_1 * ∑ i_2 ∈ range (ZM b t), ZF b t u.2 i_2 * ∑ i_3 ∈ range (ZM b t), ZF b t v.2 i_3 * (↑(gg (ZG b t i)) x.1 * ↑(gg (ZG b t i_1)) x.1 * (↑(gg (ZG b t i_2)) x.2 * ↑(gg (ZG b t i_3)) x.2) / SK b t x) = ↑(FN (BS b + ZJ b t u.1)) x.1 * ↑(FN (BS b + ZJ b t u.2)) x.2 * (↑(FN (BS b + ZJ b t v.1)) x.1 * ↑(FN (BS b + ZJ b t v.2)) x.2) / SK b t x
      simp only [mem_product, mem_range] at mu mv
      --> mu : u.1 < ZR b t ∧ u.2 < ZR b t;  mv : v.1 < ZR b t ∧ v.2 < ZR b t
      rw [mul_mul_mul_comm, mul_assoc, z _ mu.1, z _ mu.2, z _ mv.1, z _ mv.2]; simp only [sum_mul]; simp only [mul_sum, sum_div]; sc; ring)
    (by simp only [sum_product, Prod.mk.injEq]; exact a4) d
  --> this : ∑ i ∈ range (ZR b t) ×ˢ range (ZR b t), (∫ (x : Space × Space), ↑(FN (BS b + ZJ b t i.1)) x.1 * ↑(FN (BS b + ZJ b t i.2)) x.2 * φ x) ^ 2 ≤ ∫ (x : Space × Space), SK b t x * φ x ^ 2
  have W : ∀ f : ℕ → ℝ, ∑ j ∈ range (BN b), (ZW b j t : ℝ) * f j = ∑ a ∈ range (ZR b t), f (ZJ b t a) := fun f => by
    --> f : ℕ → ℝ  ⊢ ∑ j ∈ range (BN b), ↑(ZW b j t) * f j = ∑ a ∈ range (ZR b t), f (ZJ b t a)
    simp only [ZW, Nat.cast_sum, sum_mul]; rw [sum_comm]; /-> ⊢ ∑ y ∈ range (ZR b t), ∑ x ∈ range (BN b), ↑(if ZJ b t y = x then 1 else 0) * f x = ∑ a ∈ range (ZR b t), f (ZJ b t a) -/ exact rcg fun a m => by simp [a1 a m]
  simpa only [sum_product, mul_assoc, ← mul_sum, W] using this
end LB
end
end

section
open MeasureTheory Real Finset Filter Topology Function Numerics
noncomputable section
namespace LB
def In (p : Space) (x y z h : ℝ) : Prop := |p 0 - x| ≤ h ∧ |p 1 - y| ≤ h ∧ |p 2 - z| ≤ h
section
variable {p : Space} {x y z h : ℝ}
lemma Low_le (i : In p x y z h) (c g) : Low c g x y z h ≤ c * gg g p := by
  have k : ∀ {p x : ℝ} (g), |p - x| ≤ h → max (|x - g| - h) 0 * max (|x - g| - h) 0 ≤ (p - g) * (p - g) := fun {p x} g a => by
    --> i : In p✝ x✝ y z h;  p g : ℝ;  a : |p - x| ≤ h
    --> ⊢ max (|x - g| - h) 0 * max (|x - g| - h) 0 ≤ (p - g) * (p - g)
    rw [← abs_mul_abs_self (p - g)]; /-> ⊢ max (|x - g| - h) 0 * max (|x - g| - h) 0 ≤ |p - g| * |p - g| -/ exact mul_self_le_mul_self (le_max_right _ _) (max_le (by linarith [abs_sub_le x p g, abs_sub_comm x p]) (abs_nonneg _))
  rw [gg_f, Low]; split_ifs with a
  --> a : c < Nil
  --> ⊢ c * rexp (-GA g * SQ (max (|x - GX g| - h) Nil) (max (|y - GY g| - h) Nil) (max (|z - GZ g| - h) Nil)) ≤ c * rexp (-GA g * SQ (p.ofLp 0 - GX g) (p.ofLp 1 - GY g) (p.ofLp 2 - GZ g))
  · exact mul_le_mul_of_nonpos_left (exp_le_exp.2 (mul_le_mul_of_nonpos_left (add_le_add_three (k _ i.1) (k _ i.2.1) (k _ i.2.2)) (by linarith [GA_pos g]))) a.le
  --> a : ¬c < Nil  ⊢ Nil ≤ c * rexp (-GA g * SQ (p.ofLp 0 - GX g) (p.ofLp 1 - GY g) (p.ofLp 2 - GZ g))
  · exact mul_nonneg (not_lt.1 a) (exp_pos _).le
lemma Con_le (i : In p x y z h) (c g) : Con c g x y z h (Sel c g x y z h) (Val c g x y z (Sel c g x y z h)) -
    2 * (Val c g x y z (Sel c g x y z h) * GA g * ((x - GX g) * (p 0 - x) + (y - GY g) * (p 1 - y) + (z - GZ g) * (p 2 - z))) ≤ c * gg g p := by
  have A := GA_pos g
  --> A : 0 < GA g
  by_cases s : Sel c g x y z h < 0.987654321
  swap; /-> s : ¬Sel c g x y z h < 0.987654321 -/ simpa [Numerics.Con, Val, s, Nil] using Low_le i c g
  --> s : Sel c g x y z h < 0.987654321
  simp only [Numerics.Con, Val, s, if_true]
  --> ⊢ (if c < Nil then c * rexp (-GA g * SQ (x - GX g) (y - GY g) (z - GZ g)) * (1.0 + 0.75 * Sel c g x y z h * Sel c g x y z h) else c * rexp (-GA g * SQ (x - GX g) (y - GY g) (z - GZ g)) * (1.0 - 3.0 * GA g * h * h)) - 2 * (c * rexp (-GA g * SQ (x - GX g) (y - GY g) (z - GZ g)) * GA g * …) ≤ c * ↑(gg g) p
  have b : |(x - GX g) * (p 0 - x) + (y - GY g) * (p 1 - y) + (z - GZ g) * (p 2 - z)| ≤ |x - GX g| * h + |y - GY g| * h + |z - GZ g| * h := by
    refine (abs_add_three _ _ _).trans ?_; simp only [abs_mul]; /-> ⊢ |x - GX g| * |p.ofLp 0 - x| + |y - GY g| * |p.ofLp 1 - y| + |z - GZ g| * |p.ofLp 2 - z| ≤ … -/ grw [i.1, i.2.1, i.2.2]
  have e : gg g p = exp (-GA g * SQ (x - GX g) (y - GY g) (z - GZ g)) * exp (-(2 * GA g * ((x - GX g) * (p 0 - x) + (y - GY g) * (p 1 - y) + (z - GZ g) * (p 2 - z))) - GA g * ((p 0 - x) ^ 2 + (p 1 - y) ^ 2 + (p 2 - z) ^ 2)) := by
    rw [gg_f, ← exp_add, SQ, SQ]; congr 1; /-> ⊢ -GA g * ((p.ofLp 0 - GX g) * (p.ofLp 0 - GX g) + (p.ofLp 1 - GY g) * (p.ofLp 1 - GY g) + (p.ofLp 2 - GZ g) * (p.ofLp 2 - GZ g)) = -GA g * ((x - GX g) * (x - GX g) + (y - GY g) * (y - GY g) + (z - GZ g) * (z - GZ g)) + … -/ ring
  have d1 : 0 ≤ GA g * ((p 0 - x) ^ 2 + (p 1 - y) ^ 2 + (p 2 - z) ^ 2) := by positivity
  have d2 : GA g * ((p 0 - x) ^ 2 + (p 1 - y) ^ 2 + (p 2 - z) ^ 2) ≤ GA g * (h ^ 2 + h ^ 2 + h ^ 2) := by
    rw [← sq_abs (p 0 - x), ← sq_abs (p 1 - y), ← sq_abs (p 2 - z)]; /-> ⊢ GA g * (|p.ofLp 0 - x| ^ 2 + |p.ofLp 1 - y| ^ 2 + |p.ofLp 2 - z| ^ 2) ≤ GA g * (h ^ 2 + h ^ 2 + h ^ 2) -/ grw [i.1, i.2.1, i.2.2]
  have E := exp_pos (-GA g * SQ (x - GX g) (y - GY g) (z - GZ g))
  --> E : 0 < rexp (-GA g * SQ (x - GX g) (y - GY g) (z - GZ g))
  rw [e]; clear e
  --> ⊢ … ≤ c * (rexp (-GA g * SQ (x - GX g) (y - GY g) (z - GZ g)) * rexp (-(2 * GA g * ((x - GX g) * (p.ofLp 0 - x) + (y - GY g) * (p.ofLp 1 - y) + (z - GZ g) * (p.ofLp 2 - z))) - GA g * ((p.ofLp 0 - x) ^ 2 + (p.ofLp 1 - y) ^ 2 + (p.ofLp 2 - z) ^ 2)))
  generalize exp (-GA g * SQ (x - GX g) (y - GY g) (z - GZ g)) = v at *
  --> v : ℝ;  E : 0 < v
  --> ⊢ (if c < Nil then c * v * … else c * v * (1.0 - 3.0 * GA g * h * h)) - 2 * (c * v * GA g * …) ≤ c * (v * …)
  generalize GA g * ((p 0 - x) ^ 2 + (p 1 - y) ^ 2 + (p 2 - z) ^ 2) = d at *
  --> d : ℝ;  d1 : 0 ≤ d;  d2 : d ≤ GA g * (h ^ 2 + h ^ 2 + h ^ 2)  ⊢ … ≤ c * (v * rexp (… - d))
  generalize (x - GX g) * (p 0 - x) + (y - GY g) * (p 1 - y) + (z - GZ g) * (p 2 - z) = u at *
  --> u : ℝ;  b : |u| ≤ |x - GX g| * h + |y - GY g| * h + |z - GZ g| * h
  --> ⊢ … - 2 * (c * v * GA g * u) ≤ c * (v * rexp (-(2 * GA g * u) - d))
  split_ifs with a
  --> a : c < Nil  ⊢ … - 2 * (c * v * GA g * u) ≤ …
  · have k : |-(2 * GA g * u)| ≤ Sel c g x y z h := by
      rw [Sel, if_pos a, Sig, abs_neg, abs_mul, abs_of_pos (by positivity)]; /-> ⊢ 2 * GA g * |u| ≤ 2.0 * GA g * h * (|x - GX g| + |y - GY g| + |z - GZ g|) -/ nlinarith
    generalize Sel c g x y z h = t at *
    --> t : ℝ;  s : t < 0.987654321;  k : |(-(2 * GA g * u))| ≤ t
    --> ⊢ c * v * (1.0 + 0.75 * t * t) - 2 * (c * v * GA g * u) ≤ c * (v * rexp (-(2 * GA g * u) - d))
    have m := (le_abs_self _).trans (Real.exp_bound (x := -(2 * GA g * u)) (by linarith) (n := 2) (by omega))
    --> m : rexp (-(2 * GA g * u)) - ∑ m ∈ range 2, (-(2 * GA g * u)) ^ m / ↑m.factorial ≤ |(-(2 * GA g * u))| ^ 2 * (↑(Nat.succ 2) / (↑(Nat.factorial 2) * ↑2))
    have n := pow_le_pow_left₀ (abs_nonneg _) k 2
    --> n : |(-(2 * GA g * u))| ^ 2 ≤ t ^ 2
    have o : exp (-(2 * GA g * u) - d) ≤ exp (-(2 * GA g * u)) := exp_le_exp.2 (by linarith)
    generalize |-(2 * GA g * u)| = r at m n
    --> r : ℝ
    --> m : rexp (-(2 * GA g * u)) - ∑ m ∈ range 2, (-(2 * GA g * u)) ^ m / ↑m.factorial ≤ r ^ 2 * (↑(Nat.succ 2) / (↑(Nat.factorial 2) * ↑2))
    --> n : r ^ 2 ≤ t ^ 2
    rw [sum_range_succ, sum_range_one] at m; norm_num at m
    --> m : rexp (-(2 * GA g * u)) ≤ r ^ 2 * (3 / 4) + (1 + -(2 * GA g * u))
    have := mul_le_mul_of_nonpos_left (show exp (-(2 * GA g * u) - d) ≤ 1 - 2 * GA g * u + 3 / 4 * t ^ 2 by linarith) (mul_nonpos_of_nonpos_of_nonneg a.le E.le)
    --> this : c * v * (1 - 2 * GA g * u + 3 / 4 * t ^ 2) ≤ c * v * rexp (-(2 * GA g * u) - d)
    linarith
  --> a : ¬c < Nil
  --> ⊢ c * v * (1.0 - 3.0 * GA g * h * h) - 2 * (c * v * GA g * u) ≤ c * (v * rexp (-(2 * GA g * u) - d))
  · have := mul_le_mul_of_nonneg_left (show 1 - 2 * GA g * u - 3 * GA g * h ^ 2 ≤ exp (-(2 * GA g * u) - d) by linarith [add_one_le_exp (-(2 * GA g * u) - d)]) (mul_nonneg (not_lt.1 a) E.le)
    --> this : c * v * (1 - 2 * GA g * u - 3 * GA g * h ^ 2) ≤ c * v * rexp (-(2 * GA g * u) - d)
    linarith
def Near (q n : ℕ) (p : Space) : ℝ := ∑ i ∈ range (TL q n), TC q (TJ q n i) * gg (iQ + TJ q n i) p
lemma Cell_le (i : In p x y z h) (q n) : Cell q n x y z h ≤ Near q n p := by
  refine le_trans ?_ (rle fun j _ => Con_le i _ _)
  simp only [Cell, sum_sub_distrib, ← mul_sum]; refine sub_le_sub_left ?_ _
  rw [mul_assoc]; refine mul_le_mul_of_nonneg_left ?_ two_pos.le
  simp only [mul_add, sum_add_distrib, ← mul_assoc, ← sum_mul]
  have k : ∀ {d : ℝ} (a), |d| ≤ h → a * d ≤ h * |a| := fun {d} a l => (le_abs_self _).trans (by rw [abs_mul, mul_comm]; /-> d a : ℝ;  l : |d| ≤ h  ⊢ |d| * |a| ≤ h * |a| -/ gcongr)
  exact add_le_add_three (k _ i.1) (k _ i.2.1) (k _ i.2.2)
lemma In.kid (i : In p x y z h) : ∃ c ∈ range 8, In p (Kid x h c) (Kid y h (c / 2)) (Kid z h (c / 4)) (h / 2) := by
  have k : ∀ {p x : ℝ}, |p - x| ≤ h → ∃ a < 2, ∀ c, c % 2 = a → |p - Kid x h c| ≤ h / 2 := fun {p x} l => by
    --> i : In p✝ x✝ y z h;  p : ℝ;  l : |p - x| ≤ h
    --> ⊢ ∃ a < 2, ∀ (c : ℕ), c % 2 = a → |p - Kid x h c| ≤ h / 2
    rw [abs_le] at l; rcases le_total p x with m | m
    --> l : -h ≤ p - x ∧ p - x ≤ h;  m : p ≤ x
    · exact ⟨0, by omega, fun c e => by rw [Kid, if_pos e, abs_le]; /-> c : ℕ;  e : c % 2 = 0  ⊢ -(h / 2) ≤ p - (x - h / 2) ∧ p - (x - h / 2) ≤ h / 2 -/ constructor <;> linarith⟩
    --> l : -h ≤ p - x ∧ p - x ≤ h;  m : x ≤ p
    · exact ⟨1, by omega, fun c e => by rw [Kid, if_neg (by omega), abs_le]; /-> c : ℕ;  e : c % 2 = 1  ⊢ -(h / 2) ≤ p - (x + h / 2) ∧ p - (x + h / 2) ≤ h / 2 -/ constructor <;> linarith⟩
  obtain ⟨a, _, A⟩ := k i.1; obtain ⟨b, _, B⟩ := k i.2.1; obtain ⟨c, _, C⟩ := k i.2.2
  --> a : ℕ;  left✝² : a < 2;  A : ∀ (c : ℕ), c % 2 = a → |p.ofLp 0 - Kid x h c| ≤ h / 2;  b : ℕ
  --> left✝¹ : b < 2;  B : ∀ (c : ℕ), c % 2 = b → |p.ofLp 1 - Kid y h c| ≤ h / 2;  c : ℕ;  left✝ : c < 2
  --> C : ∀ (c_1 : ℕ), c_1 % 2 = c → |p.ofLp 2 - Kid z h c_1| ≤ h / 2
  exact ⟨a + 2 * b + 4 * c, mem_range.2 (by omega), A _ (by omega), B _ (by omega), C _ (by omega)⟩
lemma Bad_ok (f q n e) (i : In p x y z h) (k : Bad f q n e x y z h = 0) : 0 ≤ e + Near q n p := by
  induction f generalizing x y z h with
  --> k : Bad 0 q n e x y z h = 0
  | zero => rw [Bad] at k; /-> k : (if 0 = 0 then 1 else if 0 ≤ e + Cell q n x y z h then 0 else ∑ c ∈ range 8, Bad (0 - 1) q n e (Kid x h c) (Kid y h (c / 2)) (Kid z h (c / 4)) (h / 2)) = 0 -/ simp at k
  | succ f ih =>
    --> ih : ∀ {x y z h : ℝ}, In p x y z h → Bad f q n e x y z h = 0 → 0 ≤ e + Near q n p
    --> k : Bad (f + 1) q n e x y z h = 0
    rw [Bad, if_neg (by omega)] at k; split_ifs at k; /-> h✝ : 0 ≤ e + Cell q n x y z h;  k : 0 = 0 -/ linarith [Cell_le i q n]
    --> h✝ : ¬0 ≤ e + Cell q n x y z h
    --> k : ∑ c ∈ range 8, Bad (f + 1 - 1) q n e (Kid x h c) (Kid y h (c / 2)) (Kid z h (c / 4)) (h / 2) = 0
    obtain ⟨c, m, j⟩ := i.kid; /-> c : ℕ;  m : c ∈ range 8;  j : In p (Kid x h c) (Kid y h (c / 2)) (Kid z h (c / 4)) (h / 2) -/ exact ih j (sum_eq_zero_iff.1 k c m)
lemma Oct_ok (Q : 0 < nQ) (f q n) (i : In p x y z h) (k : Oct f q n x y z h = 0) : 0 ≤ T0 q + ∑ u ∈ range nQ, TC q u * gg (iQ + u) p := by
  induction f generalizing x y z h n with
  --> k : Oct 0 q n x y z h = 0
  | zero => rw [Oct] at k; /-> k : (if 0 = 0 then 1 else if TK q n = 0 then Bad 7 q n (Far q n x y z h) x y z h else ∑ c ∈ range 8, Oct (0 - 1) q (TK q n + c) (Kid x h c) (Kid y h (c / 2)) (Kid z h (c / 4)) (h / 2)) = 0 -/ simp at k
  | succ f ih =>
    --> ih : ∀ {x y z h : ℝ} (n : ℕ), In p x y z h → Oct f q n x y z h = 0 → 0 ≤ T0 q + ∑ u ∈ range nQ, TC q u * ↑(gg (iQ + u)) p
    --> k : Oct (f + 1) q n x y z h = 0
    rw [Oct, if_neg (by omega)] at k; split_ifs at k
    --> h✝ : TK q n = 0;  k : Bad 7 q n (Far q n x y z h) x y z h = 0
    · refine (Bad_ok _ _ _ _ i k).trans ?_
      --> ⊢ Far q n x y z h + Near q n p ≤ T0 q + ∑ u ∈ range nQ, TC q u * ↑(gg (iQ + u)) p
      have : Near q n p = ∑ u ∈ range nQ, ((∑ j ∈ range (TL q n), if TJ q n j = u then 1 else 0 : ℕ) : ℝ) * (TC q u * gg (iQ + u) p) := by
        simp only [Nat.cast_sum, sum_mul]; rw [sum_comm, Near]; refine rcg fun j _ => ?_
        --> j : ℕ;  x✝ : j < TL q n
        --> ⊢ TC q (TJ q n j) * ↑(gg (iQ + TJ q n j)) p = ∑ x ∈ range nQ, ↑(if TJ q n j = x then 1 else 0) * (TC q x * ↑(gg (iQ + x)) p)
        simp [show TJ q n j < nQ from Nat.mod_lt _ Q]
      simp only [Far]; rw [this, add_assoc, ← sum_add_distrib]; gcongr with u
      --> u : ℕ;  a✝ : u ∈ range nQ
      --> ⊢ Low (TC q u * (1 - ↑(∑ x ∈ range (TL q n), if TJ q n x = u then 1 else 0))) (iQ + u) x y z h + ↑(∑ j ∈ range (TL q n), if TJ q n j = u then 1 else 0) * (TC q u * ↑(gg (iQ + u)) p) ≤ TC q u * ↑(gg (iQ + u)) p
      grw [Low_le i]; /-> ⊢ TC q u * … * ↑(gg (iQ + u)) p + … ≤ TC q u * ↑(gg (iQ + u)) p -/ linarith
    --> h✝ : ¬TK q n = 0
    --> k : ∑ c ∈ range 8, Oct (f + 1 - 1) q (TK q n + c) (Kid x h c) (Kid y h (c / 2)) (Kid z h (c / 4)) (h / 2) = 0
    · obtain ⟨c, m, j⟩ := i.kid; exact ih _ j (sum_eq_zero_iff.1 k c m)
end
lemma point (h : Facts) {q} (k : q < 2) (p : Space) : 0 ≤ T0 q + ∑ u ∈ range nQ, TC q u * gg (iQ + u) p := by
  by_cases i : In p 0 0 0 30; /-> i : In p 0 0 0 30 -/ exact Oct_ok (F16 h).1 _ _ _ i (F17 h q k).2
  --> i : ¬In p 0 0 0 30
  grw [← (F17 h q k).1]; rw [← sum_add_distrib]; refine sum_nonneg fun u m => ?_
  --> u : ℕ;  m : u ∈ range nQ  ⊢ 0 ≤ |TC q u| * rexp (-GA (iQ + u) * 400) + TC q u * ↑(gg (iQ + u)) p
  obtain ⟨a, b, c⟩ := (F16 h).2 u (mem_range.1 m)
  --> a : |GX (iQ + u)| ≤ 10;  b : |GY (iQ + u)| ≤ 10;  c : |GZ (iQ + u)| ≤ 10
  have f : ∀ {p g : ℝ}, |g| ≤ 10 → ¬|p - 0| ≤ 30 → 400 ≤ (p - g) * (p - g) := fun {p g} a b => by
    --> i : ¬In p✝ 0 0 0 30;  p g : ℝ;  a : |g| ≤ 10;  b : ¬|p - 0| ≤ 30  ⊢ 400 ≤ (p - g) * (p - g)
    rw [sub_zero] at b; /-> b : ¬|p| ≤ 30 -/ nlinarith [abs_sub_abs_le_abs_sub p g, abs_mul_abs_self (p - g)]
  have : gg (iQ + u) p ≤ exp (-GA (iQ + u) * 400) := by
    rw [gg_f]; refine exp_le_exp.2 (mul_le_mul_of_nonpos_left ?_ (by linarith [GA_pos (iQ + u)]))
    --> ⊢ 400 ≤ SQ (p.ofLp 0 - GX (iQ + u)) (p.ofLp 1 - GY (iQ + u)) (p.ofLp 2 - GZ (iQ + u))
    have := mul_self_nonneg (p 0 - GX (iQ + u)); have := mul_self_nonneg (p 1 - GY (iQ + u)); have := mul_self_nonneg (p 2 - GZ (iQ + u))
    --> this✝¹ : 0 ≤ (p.ofLp 0 - GX (iQ + u)) * (p.ofLp 0 - GX (iQ + u))
    --> this✝ : 0 ≤ (p.ofLp 1 - GY (iQ + u)) * (p.ofLp 1 - GY (iQ + u))
    --> this : 0 ≤ (p.ofLp 2 - GZ (iQ + u)) * (p.ofLp 2 - GZ (iQ + u))
    simp only [In, not_and_or] at i; rw [SQ]; rcases i with i | i | i; linarith [f a i]; linarith [f b i]; /-> i : ¬|p.ofLp 2 - 0| ≤ 30  ⊢ 400 ≤ (p.ofLp 0 - GX (iQ + u)) * (p.ofLp 0 - GX (iQ + u)) + (p.ofLp 1 - GY (iQ + u)) * (p.ofLp 1 - GY (iQ + u)) + (p.ofLp 2 - GZ (iQ + u)) * (p.ofLp 2 - GZ (iQ + u)) -/ linarith [f c i]
  have n : 0 < gg (iQ + u) p := exp_pos _
  nlinarith [abs_nonneg (TC q u), neg_abs_le (TC q u)]
lemma pick {g} (a : iQ ≤ g) (b : g < iQ + nQ) (c : ℝ) (f : ℕ → ℝ) : ∑ u ∈ range nQ, (if g = iQ + u then c else 0) * f (iQ + u) = c * f g := by
  obtain ⟨v, rfl⟩ := Nat.exists_eq_add_of_le a; /-> v : ℕ;  a : iQ ≤ iQ + v;  b : iQ + v < iQ + nQ  ⊢ ∑ u ∈ range nQ, (if iQ + v = iQ + u then c else 0) * f (iQ + u) = c * f (iQ + v) -/ simp [show v < nQ by omega]
def VG : L := ∑ m ∈ range nV, VC m • gg (iV + m)
def vl (j : ℕ) : L := FN (BS nB + j)
def row (r : ℕ) : L := ∑ t ∈ range (RL r), FD (RP r + t) • FN (RS r + t)
lemma crude (h : Facts) (w : L) : ip (VG * w) w + ∑ i ∈ range (vNH 0), WE i * ip (vl i * w) (vl i * w) ≤
    cK * ip w w + cD * TT w w + ∑ r ∈ range nC, ip (row (iC + r)) w ^ 2 := by
  obtain ⟨a1, a2, a3⟩ := F14 h
  --> a1 : ∀ r < nC, RL (iC + r) = 1 ∧ FL (RS (iC + r)) = 1 ∧ iQ ≤ CG r ∧ CG r < iQ + nQ;  a2 : iQ ≤ iV
  --> a3 : iV + nV ≤ iQ + nQ
  have c : ∀ f : ℕ → ℝ, ∑ u ∈ range nQ, (∑ r ∈ range nC, if CG r = iQ + u then CC r else 0) * f (iQ + u) = ∑ r ∈ range nC, CC r * f (CG r) := fun f => by
    --> f : ℕ → ℝ
    --> ⊢ ∑ u ∈ range nQ, (∑ r ∈ range nC, if CG r = iQ + u then CC r else 0) * f (iQ + u) = ∑ r ∈ range nC, CC r * f (CG r)
    simp only [sum_mul]; rw [sum_comm]; /-> ⊢ ∑ y ∈ range nC, ∑ x ∈ range nQ, (if CG y = iQ + x then CC y else 0) * f (iQ + x) = ∑ r ∈ range nC, CC r * f (CG r) -/ exact rcg fun r m => pick (a1 r m).2.2.1 (a1 r m).2.2.2 _ _
  have p0 : ∀ p, VG p + ∑ i ∈ range (vNH 0), WE i * (vl i p * vl i p) ≤ cK + ∑ r ∈ range nC, CC r * gg (CG r) p := fun p => by
    --> p : Space
    --> ⊢ ↑VG p + ∑ i ∈ range (vNH 0), WE i * (↑(vl i) p * ↑(vl i) p) ≤ cK + ∑ r ∈ range nC, CC r * ↑(gg (CG r)) p
    have := point h (q := 0) (by omega) p
    --> this : 0 ≤ T0 0 + ∑ u ∈ range nQ, TC 0 u * ↑(gg (iQ + u)) p
    simp only [T0, TC, if_true, sub_mul, sum_sub_distrib, c fun g => gg g p] at this
    --> this : 0 ≤ cK + (∑ r ∈ range nC, CC r * ↑(gg (CG r)) p - ∑ x ∈ range nQ, (∑ m ∈ range nV, if iV + m = iQ + x then VC m else 0) * ↑(gg (iQ + x)) p - ∑ x ∈ range nQ, (∑ i ∈ range (vNH 0), ∑ s ∈ range (FL (BS nB + i)), ∑ t ∈ range (FL (BS nB + i)), if HP i s t = iQ + x then WE i * HC i s * HC i t * KK (HG i s) (HG i t) else 0) * ↑(gg (iQ + x)) p)
    rw [sub_sub, ← add_sub_assoc, sub_nonneg] at this; refine le_trans (le_of_eq ?_) this
    --> this : … + … ≤ cK + ∑ r ∈ range nC, CC r * ↑(gg (CG r)) p
    --> ⊢ … = ∑ x ∈ range nQ, (∑ m ∈ range nV, if iV + m = iQ + x then VC m else 0) * ↑(gg (iQ + x)) p + ∑ x ∈ range nQ, (∑ i ∈ range (vNH 0), ∑ s ∈ range (FL (BS nB + i)), ∑ t ∈ range (FL (BS nB + i)), if HP i s t = iQ + x then WE i * HC i s * HC i t * KK (HG i s) (HG i t) else 0) * ↑(gg (iQ + x)) p
    simp only [sum_mul, VG, L.sum_f]; refine congrArg₂ _ ?_ ?_ <;> rw [sum_comm]
    --> ⊢ ∑ i ∈ range nV, ↑(VC i • gg (iV + i)) p = ∑ y ∈ range nV, ∑ x ∈ range nQ, (if iV + y = iQ + x then VC y else 0) * ↑(gg (iQ + x)) p
    · exact rcg fun m k => (pick (by omega) (by omega) _ fun g => gg g p).symm
    --> ⊢ … = ∑ y ∈ range (vNH 0), ∑ x ∈ range nQ, ∑ x_1 ∈ range (FL (BS nB + y)), ∑ i ∈ range (FL (BS nB + y)), (if HP y x_1 i = iQ + x then WE y * HC y x_1 * HC y i * KK (HG y x_1) (HG y i) else 0) * ↑(gg (iQ + x)) p
    · refine rcg fun i k => ?_
      --> i : ℕ;  k : i < vNH 0
      --> ⊢ WE i * (↑(vl i) p * ↑(vl i) p) = ∑ x ∈ range nQ, ∑ x_1 ∈ range (FL (BS nB + i)), ∑ i_1 ∈ range (FL (BS nB + i)), (if HP i x_1 i_1 = iQ + x then WE i * HC i x_1 * HC i i_1 * KK (HG i x_1) (HG i i_1) else 0) * ↑(gg (iQ + x)) p
      rw [vl, FN, L.sum_f, sum_mul_sum, mul_sum, sum_comm]; refine rcg fun s l => ?_
      --> s : ℕ;  l : s < FL (BS nB + i)
      --> ⊢ WE i * ∑ j ∈ range (FL (BS nB + i)), ↑(FC (FO (BS nB + i) + s) • gg (FI (FO (BS nB + i) + s))) p * ↑(FC (FO (BS nB + i) + j) • gg (FI (FO (BS nB + i) + j))) p = ∑ x ∈ range nQ, ∑ i_1 ∈ range (FL (BS nB + i)), (if HP i s i_1 = iQ + x then WE i * HC i s * HC i i_1 * KK (HG i s) (HG i i_1) else 0) * ↑(gg (iQ + x)) p
      rw [mul_sum, sum_comm]; refine rcg fun t m => ?_
      --> t : ℕ;  m : t < FL (BS nB + i)
      --> ⊢ WE i * (… * ↑(FC (FO (BS nB + i) + t) • gg (FI (FO (BS nB + i) + t))) p) = ∑ x ∈ range nQ, (if HP i s t = iQ + x then WE i * HC i s * HC i t * KK (HG i s) (HG i t) else 0) * ↑(gg (iQ + x)) p
      obtain ⟨x, y, z⟩ := F15 h i k s l t m
      --> x : iQ ≤ HP i s t;  y : HP i s t < iQ + nQ;  z : IsP (HG i s) (HG i t) (HP i s t) = 1
      have := congrArg (fun f : L => f p) (IsP_eq z)
      --> this : ↑(gg (HG i s) * gg (HG i t)) p = ↑(KK (HG i s) (HG i t) • gg (HP i s t)) p
      rw [pick x y _ fun g => gg g p]; simp only [L.mul_f, L.smul_f, HG, HC] at this ⊢; rw [mul_assoc _ (KK _ _), ← this]; ring
  have p1 : ∀ p, ∑ r ∈ range nC, CC r * (GS (CG r) * gg (CG r) p) ≤ cD := fun p => by
    --> p : Space  ⊢ ∑ r ∈ range nC, CC r * (GS (CG r) * ↑(gg (CG r)) p) ≤ cD
    have := point h (q := 1) (by omega) p
    --> this : 0 ≤ T0 1 + ∑ u ∈ range nQ, TC 1 u * ↑(gg (iQ + u)) p
    simp only [T0, TC, one_ne_zero, if_false, neg_mul, mul_assoc, sum_neg_distrib, c fun g => GS g * gg g p] at this; /-> this : 0 ≤ cD + -∑ r ∈ range nC, CC r * (GS (CG r) * ↑(gg (CG r)) p) -/ linarith
  have I := fun f g : L => show HI _ (ip f g) from (f.d.mul g.d).hi
  --> I : ∀ (f g : L), HI (fun x => ↑f x * ↑g x) ((ip f) g)
  have A := ((I (VG * w) w).add (HI.sum (range (vNH 0)) fun i _ => (I (vl i * w) (vl i * w)).cm (WE i))).le
    (((I w w).cm cK).add (HI.sum (range nC) fun r _ => (I (gg (CG r)) (w * w)).cm (CC r))) fun p => by
      --> p : Space
      --> ⊢ ↑(VG * w) p * ↑w p + ∑ i ∈ range (vNH 0), WE i * (↑(vl i * w) p * ↑(vl i * w) p) ≤ cK * (↑w p * ↑w p) + ∑ i ∈ range nC, CC i * (↑(gg (CG i)) p * ↑(w * w) p)
      have := mul_le_mul_of_nonneg_right (p0 p) (mul_self_nonneg (w p))
      --> this : (↑VG p + ∑ i ∈ range (vNH 0), WE i * (↑(vl i) p * ↑(vl i) p)) * (↑w p * ↑w p) ≤ (cK + ∑ r ∈ range nC, CC r * ↑(gg (CG r)) p) * (↑w p * ↑w p)
      simpa only [add_mul, sum_mul, L.mul_f, mul_assoc, mul_left_comm (w p) (vl _ p)] using this
  --> A : (ip (VG * w)) w + ∑ i ∈ range (vNH 0), WE i * (ip (vl i * w)) (vl i * w) ≤ cK * (ip w) w + ∑ i ∈ range nC, CC i * (ip (gg (CG i))) (w * w)
  have B := (HI.sum (range nC) fun r _ => (((gg (CG r)).d.mul (tdec w w)).hi.cm (GS (CG r))).cm (CC r)).le ((tdec w w).hi.cm cD) fun p => by
    --> p : Space
    --> ⊢ ∑ i ∈ range nC, CC i * (GS (CG i) * (↑(gg (CG i)) p * ∑ k, pd k (↑w) p * pd k (↑w) p)) ≤ cD * ∑ k, pd k (↑w) p * pd k (↑w) p
    have := mul_le_mul_of_nonneg_right (p1 p) (sum_nonneg (s := univ) fun k _ => mul_self_nonneg (pd k w p))
    --> this : (∑ r ∈ range nC, CC r * (GS (CG r) * ↑(gg (CG r)) p)) * ∑ i, pd i (↑w) p * pd i (↑w) p ≤ cD * ∑ i, pd i (↑w) p * pd i (↑w) p
    simpa only [sum_mul, mul_assoc] using this
  --> B : ∑ i ∈ range nC, CC i * (GS (CG i) * ∫ (x : Space), ↑(gg (CG i)) x * ∑ k, pd k (↑w) x * pd k (↑w) x) ≤ cD * ∫ (x : Space), ∑ k, pd k (↑w) x * pd k (↑w) x
  have C : ∑ r ∈ range nC, CC r * ip (gg (CG r)) (w * w) ≤ ∑ r ∈ range nC, (ip (row (iC + r)) w ^ 2 + CC r * (GS (CG r) * ∫ x, gg (CG r) x * ∑ k, pd k w x * pd k w x) / 2) := rle fun r m => by
    --> r : ℕ;  m : r < nC
    --> ⊢ CC r * (ip (gg (CG r))) (w * w) ≤ (ip (row (iC + r))) w ^ 2 + CC r * (GS (CG r) * ∫ (x : Space), ↑(gg (CG r)) x * ∑ k, pd k (↑w) x * pd k (↑w) x) / 2
    have s : 0 < GS (CG r) := one_div_pos.2 (GA_pos _)
    have W : 0 < GW (CG r) := (G (CG r)).W_pos
    have e : ∀ f : Space → ℝ, ∫ x, gg (CG r) x * f x = GW (CG r) * NA (GS (CG r)) (G (CG r)).R f := fun f => by
      --> f : Space → ℝ  ⊢ ∫ (x : Space), ↑(gg (CG r)) x * f x = GW (CG r) * NA (GS (CG r)) (G (CG r)).R f
      simp only [gg, ga_NG, L.smul_f, mul_assoc, integral_const_mul, NA, ← NG_f s]; /-> ⊢ (G (CG r)).W * ∫ (a : Space), ↑(NG (1 / (G (CG r)).a) (G (CG r)).R) a * f a = GW (CG r) * ∫ (x : Space), ↑(NG (GS (CG r)) (G (CG r)).R) x * f x -/ rfl
    have : ip (row (iC + r)) w = FD (RP (iC + r)) * (FC (FO (RS (iC + r))) * ip (gg (CG r)) w) := by simp [row, (a1 r m).1, FN, (a1 r m).2.1, CG]
    rw [this, ip_def, ip_def, e, e, e, CC]
    --> ⊢ (FD (RP (iC + r)) * FC (FO (RS (iC + r)))) ^ 2 * GW (CG r) * (GW (CG r) * NA (GS (CG r)) (G (CG r)).R ↑(w * w)) ≤ (FD (RP (iC + r)) * (FC (FO (RS (iC + r))) * (GW (CG r) * NA (GS (CG r)) (G (CG r)).R ↑w))) ^ 2 + (FD (RP (iC + r)) * FC (FO (RS (iC + r)))) ^ 2 * GW (CG r) * (GS (CG r) * (GW (CG r) * NA (GS (CG r)) (G (CG r)).R fun x => ∑ k, pd k (↑w) x * pd k (↑w) x)) / 2
    have := mul_le_mul_of_nonneg_left (poincare s (G (CG r)).R w) (sq_nonneg (FD (RP (iC + r)) * FC (FO (RS (iC + r))) * GW (CG r)))
    --> this : ((FD (RP (iC + r)) * FC (FO (RS (iC + r))) * GW (CG r)) ^ 2 * NA (GS (CG r)) (G (CG r)).R fun x => ↑w x * ↑w x) ≤ (FD (RP (iC + r)) * FC (FO (RS (iC + r))) * GW (CG r)) ^ 2 * (NA (GS (CG r)) (G (CG r)).R ↑w ^ 2 + GS (CG r) / 2 * NA (GS (CG r)) (G (CG r)).R fun x => ∑ k, pd k (↑w) x * pd k (↑w) x)
    change _ * (_ * NA _ _ fun x => w x * w x) ≤ _; /-> ⊢ … * (GW (CG r) * NA (GS (CG r)) (G (CG r)).R fun x => ↑w x * ↑w x) ≤ … -/ linear_combination this
  rw [sum_add_distrib, ← sum_div] at C; rw [TT_def]; /-> C : … ≤ ∑ x ∈ range nC, (ip (row (iC + x))) w ^ 2 + (∑ i ∈ range nC, CC i * (GS (CG i) * ∫ (x : Space), ↑(gg (CG i)) x * ∑ k, pd k (↑w) x * pd k (↑w) x)) / 2  ⊢ … ≤ cK * (ip w) w + cD * ((∫ (x : Space), ∑ k, pd k (↑w) x * pd k (↑w) x) / 2) + … -/ linarith
end LB
end
end

section
open MeasureTheory Real Finset Filter Topology Function Numerics
noncomputable section
namespace LB
def hs (m K : ℕ) (H : ℕ → ℕ) (f : ℕ → ℝ) (j : ℕ) : ℝ := if j < m then ∑ k ∈ range K, (if H k = j then f k else 0) else 0
lemma pre {m n} (l : m ≤ n) (f x : ℕ → ℝ) : ∑ j ∈ range n, (if j < m then f j else 0) * x j = ∑ j ∈ range m, f j * x j := by
  simpa using win (a := 0) (n := m) (N := n) (by omega) fun j => f j * x j
lemma fib {m K} {H : ℕ → ℕ} (h : ∀ k < K, H k < m) (f x : ℕ → ℝ) : ∑ j ∈ range m, (∑ k ∈ range K, if H k = j then f k else 0) * x j = ∑ k ∈ range K, f k * x (H k) := by
  simp only [sum_mul]; rw [sum_comm]; exact rcg fun k l => by simp [h k l]
lemma yblock {n m K r : ℕ} {H : ℕ → ℕ} (l : m ≤ n) (lr : r ≤ n) (h : ∀ k < K, H k < m) (U WU WO Z A B D : ℕ → ℕ → ℝ) (x u : ℕ → ℝ) (hu : ∀ k, ∑ j ∈ range r, U k j * x j = u k) :
    QF n (fun i j => (if i < r then ∑ k ∈ range K, ((if j < r then ∑ l ∈ range K, WU k l * U l j else 0) + hs m K H (fun l => Z l k) j + A j k) * U k i else 0) + hs m K H (fun k => hs m K H (WO k) j + B j k) i + D i j) x =
    ∑ k ∈ range K, ∑ l ∈ range K, (WU k l * (u k * u l) + WO k l * (x (H k) * x (H l)) + Z k l * (x (H k) * u l)) +
    ∑ k ∈ range K, ∑ j ∈ range n, (A j k * u k + B j k * x (H k)) * x j + QF n D x := by
  have a : ∀ f, ∑ j ∈ range n, hs m K H f j * x j = ∑ k ∈ range K, f k * x (H k) := fun f => (pre l _ x).trans (fib h f x)
  have b : ∀ f : ℕ → ℝ, ∑ j ∈ range n, (if j < r then ∑ k ∈ range K, f k * U k j else 0) * x j = ∑ k ∈ range K, f k * u k := fun f => by
    --> f : ℕ → ℝ
    --> ⊢ ∑ j ∈ range n, (if j < r then ∑ k ∈ range K, f k * U k j else 0) * x j = ∑ k ∈ range K, f k * u k
    rw [pre lr]; simp only [← hu, sum_mul, mul_sum, mul_assoc]; /-> ⊢ ∑ x_1 ∈ range r, ∑ x_2 ∈ range K, f x_2 * (U x_2 x_1 * x x_1) = ∑ x_1 ∈ range K, ∑ i ∈ range r, f x_1 * (U x_1 i * x i) -/ exact sum_comm
  have c : ∀ M, QF n M x = ∑ j ∈ range n, (∑ i ∈ range n, M i j * x i) * x j := fun M => by rw [QF, sum_comm]; simp only [sum_mul]; sc; /-> M : ℕ → ℕ → ℝ;  x✝² : x✝³ ∈ range n;  x✝ : x✝¹ ∈ range n  ⊢ x x✝¹ * M x✝¹ x✝³ * x x✝³ = M x✝¹ x✝³ * x x✝¹ * x x✝³ -/ ring
  have d : ∀ (f : ℕ → ℕ → ℝ) (g : ℕ → ℝ), ∑ j ∈ range n, (∑ k ∈ range K, f j k * g k) * x j = ∑ k ∈ range K, (∑ j ∈ range n, f j k * x j) * g k := fun f g => by
    --> f : ℕ → ℕ → ℝ;  g : ℕ → ℝ
    --> ⊢ ∑ j ∈ range n, (∑ k ∈ range K, f j k * g k) * x j = ∑ k ∈ range K, (∑ j ∈ range n, f j k * x j) * g k
    simp only [sum_mul]; rw [sum_comm]; sc; /-> x✝² : x✝³ ∈ range K;  x✝ : x✝¹ ∈ range n  ⊢ f x✝¹ x✝³ * g x✝³ * x x✝¹ = f x✝¹ x✝³ * x x✝¹ * g x✝³ -/ ring
  have e : ∀ (f g s : ℕ → ℝ), ∑ i ∈ range n, ((if i < r then ∑ k ∈ range K, f k * U k i else 0) + hs m K H g i + s i) * x i = ∑ k ∈ range K, f k * u k + ∑ k ∈ range K, g k * x (H k) + ∑ i ∈ range n, s i * x i := fun f g s => by
    --> f g s : ℕ → ℝ
    --> ⊢ ∑ i ∈ range n, ((if i < r then ∑ k ∈ range K, f k * U k i else 0) + hs m K H g i + s i) * x i = ∑ k ∈ range K, f k * u k + ∑ k ∈ range K, g k * x (H k) + ∑ i ∈ range n, s i * x i
    simp only [add_mul, sum_add_distrib, a, b]
  have f : ∀ p q r : ℕ → ℝ, ∑ j ∈ range n, (p j + q j + r j) * x j = ∑ j ∈ range n, p j * x j + ∑ j ∈ range n, q j * x j + ∑ j ∈ range n, r j * x j := fun _ _ _ => by simp only [add_mul, sum_add_distrib]
  rw [c, c]; simp only [e]; rw [f, d, d]; simp only [e]; congr 1
  --> ⊢ ∑ x_1 ∈ range K, (∑ k ∈ range K, WU x_1 k * u k + ∑ k ∈ range K, Z k x_1 * x (H k) + ∑ i ∈ range n, A i x_1 * x i) * u x_1 + ∑ k ∈ range K, (∑ j ∈ range n, (hs m K H (WO k) j + B j k) * x j) * x (H k) = …
  simp only [add_mul, sum_add_distrib, a]; rw [sum_comm (f := fun k l => Z k l * (x (H k) * u l))]
  simp only [sum_mul]
  have : ∀ {a b c d e a' b' c' d' e' : ℝ}, a = a' → b = b' → c = c' → d = d' → e = e' → a + b + c + (d + e) = a' + d' + b' + (c' + e') := by intros; /-> a✝⁵ b✝ c✝ d✝ e✝ a'✝ b'✝ c'✝ d'✝ e'✝ : ℝ;  a✝⁴ : a✝⁵ = a'✝;  a✝³ : b✝ = b'✝;  a✝² : c✝ = c'✝;  a✝¹ : d✝ = d'✝;  a✝ : e✝ = e'✝  ⊢ a✝⁵ + b✝ + c✝ + (d✝ + e✝) = a'✝ + d'✝ + b'✝ + (c'✝ + e'✝) -/ linarith
  apply this <;> exact rcg fun _ _ => rcg fun _ _ => by ring
lemma pp_of {K} {E D G Z : ℕ → ℕ → ℝ} (h : psd (K + K) fun i j => PE K i j (E (i % K) (j % K)) (D (i % K) (j % K)) (G (i % K) (j % K)) (Z (i % K) (j % K))) : PP K E D G Z := fun x y => by
  --> ⊢ 0 ≤ ∑ k ∈ range K, ∑ l ∈ range K, (E k l * (x k * x l - y k * y l) + D k l * (y k * y l) - G k l * ((x k - y k) * (x l - y l)) - 2 * Z k l * (x k * y l))
  refine (h fun i => if i < K then x i else y (i - K)).trans_eq ?_
  --> ⊢ (∑ i ∈ range (K + K), ∑ j ∈ range (K + K), (if i < K then x i else y (i - K)) * (fun i j => PE K i j (E (i % K) (j % K)) (D (i % K) (j % K)) (G (i % K) (j % K)) (Z (i % K) (j % K))) i j * if j < K then x j else y (j - K)) = …
  simp only [sum_range_add, ← sum_add_distrib]; refine rcg fun k a => rcg fun l b => ?_
  --> k : ℕ;  a : k < K;  l : ℕ;  b : l < K  ⊢ (long)
  simp [PE, a, b, Nat.mod_eq_of_lt]; /-> ⊢ x k * (E k l - G k l) * x l + x k * (G k l - 2 * Z k l) * y l + (y k * G k l * x l + y k * (D k l - E k l - G k l) * y l) = … - 2 * Z k l * (x k * y l) -/ ring
def QB (b : ℕ) (w : L) : ℝ := QF (BN b) (MM b) fun j => ip (FN (BS b + j)) w
lemma sS_eq (b i j) : sS b i j = sSf b i j := by unfold sS sSt; /-> ⊢ (if i < BN b ∧ j < BN b then if i < BN b ∧ j < BN b then sSf b i j else 0 else sSf b i j) = sSf b i j -/ split_ifs <;> rfl
lemma sWU_eq (b i j) : sWU b i j = sWUf b i j := by unfold sWU sWUt; /-> ⊢ (if i < sK b ∧ j < sK b then if i < sK b ∧ j < sK b then sWUf b i j else 0 else sWUf b i j) = sWUf b i j -/ split_ifs <;> rfl
lemma sBE_eq (b i j) : sBE b i j = sBEf b i j := by unfold sBE sBEt; /-> ⊢ (if i < BN b ∧ j < sK b then if i < BN b ∧ j < sK b then sBEf b i j else 0 else sBEf b i j) = sBEf b i j -/ split_ifs <;> rfl
lemma symt (f g : ℕ → ℕ → ℝ) (e : ∀ k l, f k l = g k l) (s : ∀ k l, g k l = g l k) (K k l : ℕ) :
    (if max k l < K then (if min k l ≤ max k l ∧ max k l < K then f (max k l) (min k l) else 0) else f k l) = g k l := by
  rcases le_total k l with h | h <;> simp +contextual [h, e, s l k]
lemma grd {c : Prop} [Decidable c] {x y : ℝ} (h : c → x = y) : (if c then (if c then x else 0) else y) = y := by split_ifs with k; /-> k : c  ⊢ x = y -/ exacts [h k, rfl]
lemma sSU_eq {b} (l : sNU b ≤ BN b) (i j) : sSU b i j = sSUf b i j := grd fun c => rcg fun t m => by rw [sS, if_pos (by omega)]
lemma sAL_eq (b i j) : sAL b i j = sALf b i j := grd fun c => congrArg₂ _ (congrArg₂ _ (if_congr Iff.rfl (rcg fun t m => by rw [sWU, if_pos (by omega)]) rfl) rfl) rfl
lemma sM_eq (b i j) : sM b i j = sMf b i j := grd fun c => congrArg₂ _ (congrArg₂ _ (if_congr Iff.rfl (rcg fun t m => by rw [sAL, if_pos (by omega)]) rfl) rfl) rfl
lemma sUU_eq {b} (h : sNU b ≤ BN b) (k l) : sUU b k l = if max k l < sK b then (if min k l ≤ max k l ∧ max k l < sK b then sUUf b (max k l) (min k l) else 0) else sUUf b k l :=
  if_congr Iff.rfl (if_ctx_congr Iff.rfl (fun c => rcg fun t m => by rw [sSU, if_pos (by omega)]) fun _ => rfl) rfl
lemma OS_eq (b j k) : OS b j k = ip (FN j) (FN k) := by
  have : ∀ i j, OA b i j = OV i j := fun i j => by
    --> i : ℕ  ⊢ OA b i j = OV i j
    rw [OA]; split_ifs with c; swap; /-> c : ¬(OB b ≤ min i j ∧ max i j < OB b + ON b)  ⊢ OV i j = OV i j -/ rfl
    --> c : OB b ≤ min i j ∧ max i j < OB b + ON b  ⊢ OT b (max i j - OB b) (min i j - OB b) = OV i j
    rw [OT, if_pos (by omega), Nat.add_sub_cancel' (by omega), Nat.add_sub_cancel' c.1]
    --> ⊢ OV (max i j) (min i j) = OV i j
    rcases le_total i j with l | l <;> simp [l, ← OV_eq, ip_comm (gg j)]
  rw [FS_eq]; /-> ⊢ OS b j k = FS j k -/ simp only [OS, this, FS]
lemma vS_eq (i j) : vS 0 i j = FS (BS nB + i) (BS nB + j) :=
  (symt (fun i j => OS nB (BS nB + i) (BS nB + j)) _ (fun _ _ => OS_eq ..) (fun _ _ => ip_comm _ _) (BN nB) i j).trans (FS_eq _ _)
lemma site_pw [St] (h : Facts) {b} (hb : b < nB) : PW (fun x => ∑ t ∈ range (ZN b), (PS (SK b t) x + ZC b t ^ 2) / 2) (QB b) := by
  obtain ⟨a1, a2, a3, a4⟩ := F7 h b hb
  --> a1 : sNH b ≤ BN b ∧ sNU b ≤ BN b
  --> a2 : ∀ k < sK b, sH b k < sNH b ∧ ∀ l < sK b, sH b k = sH b l ∨ sD b k l = 0 ∧ sZ b k l = 0
  --> a3 : psd (sK b + sK b) fun i j => PE (sK b) i j (sE b (i % sK b) (j % sK b)) (sD b (i % sK b) (j % sK b)) (sG b (i % sK b) (j % sK b)) (sZ b (i % sK b) (j % sK b))
  --> a4 : psd (sK b + sK b) fun i j => PE (sK b) i j (sF b (i % sK b) (j % sK b)) (sD b (i % sK b) (j % sK b)) 0 (sZ b (i % sK b) (j % sK b))
  obtain ⟨u, hu⟩ : ∃ u : ℕ → L, ∀ k w, ip (u k) w = ∑ j ∈ range (sNU b), sU b k j * ip (FN (BS b + j)) w := ⟨_, fun k w => bl ip _ (sU b k) _ w⟩
  have y := YB.mk u (fun k => FN (BS b + sH b k)) (pp_of (E := sE b) (D := sD b) (G := sG b) (Z := sZ b) a3) (pp_of (E := sF b) (D := sD b) (G := fun _ _ => 0) (Z := sZ b) a4)
    fun k m l n => ((a2 k (mem_range.1 m)).2 l (mem_range.1 n)).symm.imp id fun e => by rw [e]
  --> y : YB (sK b) u (fun k => FN (BS b + sH b k)) (sG b) (qY (sK b) u (fun k => FN (BS b + sH b k)) (sE b) (sF b) (sD b) (sZ b))
  refine (PW.site y (C := fun t k => sC b k t) (ZC b) (fun t ht => site_sc h hb ht)
    (symt (sGf b) (sGf b) (fun _ _ => rfl) (fun _ _ => by simp only [sGf, mul_comm]) (sK b))).mono (fun _ => le_rfl) fun w => le_of_eq ?_
  --> w : L  ⊢ (long)
  have ss : ∀ i j, ip (FN (BS b + i)) (FN (BS b + j)) = sS b i j := fun i j => ((sS_eq ..).trans (symt (fun i j => OS b (BS b + i) (BS b + j)) _ (fun _ _ => OS_eq ..) (fun _ _ => ip_comm _ _) (BN b) i j)).symm
  have su : ∀ k j, ip (FN (BS b + j)) (u k) = sSU b k j := fun k j => by rw [ip_comm, hu]; /-> k j : ℕ  ⊢ ∑ j_1 ∈ range (sNU b), sU b k j_1 * (ip (FN (BS b + j_1))) (FN (BS b + j)) = sSU b k j -/ simp only [ip_comm _ (FN (BS b + j)), sSU_eq a1.2, sSUf, ← ss]
  have uu : ∀ k l, sUU b k l = ip (u k) (u l) := fun k l => (sUU_eq a1.2 k l).trans (symt (sUUf b) (fun k l => ip (u k) (u l)) (fun k l => by rw [hu]; simp only [su]; rfl) (fun _ _ => ip_comm _ _) (sK b) k l)
  rw [QB, show MM b = fun i j => sMf b i j from funext₂ fun _ _ => (if_pos hb).trans (sM_eq ..)]
  simp only [sMf, sAL_eq, sBE_eq]
  refine (yblock a1.1 a1.2 (fun k m => (a2 k m).1) (sU b) (sWU b) (sWO b) (fun l k => 2 * sZ b l k * sSU b l (sH b l)) (fun j k => -(sCZ b j k * sS b j (sH b k)))
    (fun j k => sCZ b j k * sSU b k j) (sMD b) _ _ fun k => (hu k w).symm).trans ?_
  rw [add_assoc, add_comm]; refine congrArg₂ _ ?_ ?_
  · rw [sum_comm, sum_comm (s := range (ZN b)), QF, ← sum_add_distrib]; refine rcg fun j m => ?_
    --> j : ℕ;  m : j < BN b  ⊢ (long)
    obtain ⟨z1, z2⟩ := F21 h b hb j m
    --> z1 : ZS b j < ZN b;  z2 : ∀ t < ZN b, t = ZS b j ∨ ZW b j t = 0  ⊢ (long)
    rw [sum_eq_single_of_mem _ (mem_range.2 z1) fun t a n => by rw [(z2 t (mem_range.1 a)).resolve_left n, Nat.cast_zero, zero_mul]]
    simp only [sCZ, sMD, su, ss]; rw [add_comm, mul_add]; refine congrArg₂ _ ?_ (by rw [mul_sum]; sc; /-> x✝ : x✝¹ ∈ range (sK b)  ⊢ (-(↑(ZW b j (ZS b j)) * sC b x✝¹ (ZS b j) * sS b j (sH b x✝¹)) * (ip (u x✝¹)) w + ↑(ZW b j (ZS b j)) * sC b x✝¹ (ZS b j) * sSU b x✝¹ j * (ip (FN (BS b + sH b x✝¹))) w) * (ip (FN (BS b + j))) w = ↑(ZW b j (ZS b j)) * (sC b x✝¹ (ZS b j) * (sSU b x✝¹ j * ((ip (FN (BS b + j))) w * (ip (FN (BS b + sH b x✝¹))) w) - sS b j (sH b x✝¹) * ((ip (FN (BS b + j))) w * (ip (u x✝¹)) w))) -/ ring)
    --> ⊢ ∑ j_1 ∈ range (BN b), (ip (FN (BS b + j))) w * (↑(ZW b j (ZS b j)) * ((if j = j_1 then ZC b (ZS b j) else 0) - ↑(ZW b j_1 (ZS b j)) * sS b j j_1 / 2)) * (ip (FN (BS b + j_1))) w = ↑(ZW b j (ZS b j)) * (ZC b (ZS b j) * ((ip (FN (BS b + j))) w * (ip (FN (BS b + j))) w) - 1 / 2 * ∑ x ∈ range (BN b), ↑(ZW b x (ZS b j)) * sS b j x * ((ip (FN (BS b + j))) w * (ip (FN (BS b + x))) w))
    simp only [mul_sub, sub_mul, sum_sub_distrib, mul_sum]; refine congrArg₂ _ (by simp [m]; ring) ?_
    --> ⊢ ∑ x ∈ range (BN b), (ip (FN (BS b + j))) w * (↑(ZW b j (ZS b j)) * (↑(ZW b x (ZS b j)) * sS b j x / 2)) * (ip (FN (BS b + x))) w = ∑ i ∈ range (BN b), ↑(ZW b j (ZS b j)) * (1 / 2 * (↑(ZW b i (ZS b j)) * sS b j i * ((ip (FN (BS b + j))) w * (ip (FN (BS b + i))) w)))
    sc; /-> x✝ : x✝¹ ∈ range (BN b)  ⊢ (ip (FN (BS b + j))) w * (↑(ZW b j (ZS b j)) * (↑(ZW b x✝¹ (ZS b j)) * sS b j x✝¹ / 2)) * (ip (FN (BS b + x✝¹))) w = ↑(ZW b j (ZS b j)) * (1 / 2 * (↑(ZW b x✝¹ (ZS b j)) * sS b j x✝¹ * ((ip (FN (BS b + j))) w * (ip (FN (BS b + x✝¹))) w))) -/ ring
  --> ⊢ ∑ k ∈ range (sK b), ∑ l ∈ range (sK b), (sWU b k l * ((ip (u k)) w * (ip (u l)) w) + sWO b k l * ((ip (FN (BS b + sH b k))) w * (ip (FN (BS b + sH b l))) w) + 2 * sZ b k l * sSU b k (sH b k) * ((ip (FN (BS b + sH b k))) w * (ip (u l)) w)) = qY (sK b) u (fun k => FN (BS b + sH b k)) (sE b) (sF b) (sD b) (sZ b) w
  · rw [qY]; refine rcg fun k _ => rcg fun l _ => ?_
    --> k : ℕ;  x✝¹ : k < sK b;  l : ℕ;  x✝ : l < sK b
    --> ⊢ … + … = ((sE b k l + sF b k l) / 2 - sD b k l) * (ip (FN (BS b + sH b k))) (FN (BS b + sH b l)) * ((ip (u k)) w * (ip (u l)) w) - (sE b k l + sF b k l) / 2 * (ip (u k)) (u l) * ((ip (FN (BS b + sH b k))) w * (ip (FN (BS b + sH b l))) w) + 2 * sZ b k l * (ip (u k)) (FN (BS b + sH b k)) * ((ip (FN (BS b + sH b k))) w * (ip (u l)) w)
    rw [ip_comm (u k) (FN _)]; simp only [su, ss, sWU_eq, sWUf, sWO, uu]; ring

def pp (x : Space) : HS := √(2 * π) • PV (cS / 2) x
def ev (i : ℕ) : HS := (GW i / √(2 * π)) • emb (NG (GS i - cS / 2) (G i).R)
lemma pp_pp (h : Facts) (x y) : inner ℝ (pp x) (pp y) = cl cS (‖x - y‖ ^ 2) := by
  have s := half_pos (cS_pos h)
  --> s : 0 < cS / 2
  rw [pp, pp, real_inner_smul_left, real_inner_smul_right, PV_PV s s, add_halves, ← mul_assoc, mul_self_sqrt (by positivity)]; /-> ⊢ 2 * π * (cl cS (‖x - y‖ ^ 2) / (2 * π)) = cl cS (‖x - y‖ ^ 2) -/ field_simp
lemma pp_ev (h : Facts) {i} (k : cS / 2 < GS i) (x) : inner ℝ (pp x) (ev i) = gg i x := by
  have s := half_pos (cS_pos h)
  --> s : 0 < cS / 2
  rw [pp, ev, real_inner_smul_left, real_inner_smul_right, PV_emb s, ip_NN s (sub_pos.2 k), add_sub_cancel, gg, ga_NG, L.smul_f, NG_f (one_div_pos.2 (G i).h), ← mul_assoc,
    mul_div_cancel₀ _ (by positivity)]; /-> ⊢ GW i * hk (GS i) (‖x - (G i).R‖ ^ 2) = (G i).W * hk (1 / (G i).a) (‖x - (G i).R‖ ^ 2) -/ rfl
lemma ev_ev {i j} (k : cS / 2 < GS i) (l : cS / 2 < GS j) : inner ℝ (ev i) (ev j) = NN i j := by
  rw [ev, ev, real_inner_smul_left, real_inner_smul_right, emb_in, TT_NN (sub_pos.2 k) (sub_pos.2 l), DD_eq, ← mul_assoc, div_mul_div_comm, mul_self_sqrt (by positivity),
    show GS i - cS / 2 + (GS j - cS / 2) = GS i + GS j - cS by ring, NN, show HK = hk' from rfl, Pie]; /-> ⊢ GW i * GW j / (2 * π) * (-2 * hk' (GS i + GS j - cS) (DD i j)) = -(GW i * GW j * hk' (GS i + GS j - cS) (DD i j) / π) -/ ring
def mv : HS := ∑ a ∈ range 15, NZ a • pp (NP a) - ∑ m ∈ range nM, VC (VO 15 + m) • ev (iV + (VO 15 + m))
def vf (k : ℕ) : L := ∑ a ∈ range nA, vC 0 k a • gg (VF a)
def vu (k : ℕ) : L := ∑ j ∈ range (BN nB), vU 0 k j • vl j
def QV (w : L) : ℝ := ∑ k ∈ range (vK 0), (ip (vf k * vu k) w * ip (vl (vH 0 k)) w - ip (vf k * vl (vH 0 k)) w * ip (vu k) w) +
  qY (vK 0) vu (fun k => vl (vH 0 k)) (vE 0) (vF 0) (vD 0) (vZ 0) w
lemma val_pw [St] (h : Facts) : PW (fun x => inner ℝ (∑ i, pp (x i) - mv) (∑ i, pp (x i) - mv) / 2) QV := by
  obtain ⟨a1, a2, a3, a4⟩ := F9 h 0 one_pos
  --> a1 : vNH 0 ≤ BN nB ∧ vNU 0 ≤ BN nB
  --> a2 : ∀ k < vK 0, vH 0 k < vNH 0 ∧ ∀ l < vK 0, vH 0 k = vH 0 l ∨ vD 0 k l = 0 ∧ vZ 0 k l = 0
  --> a3 : psd (vK 0 + vK 0) fun i j => PE (vK 0) i j (vE 0 (i % vK 0) (j % vK 0)) (vD 0 (i % vK 0) (j % vK 0)) (vG 0 (i % vK 0) (j % vK 0)) (vZ 0 (i % vK 0) (j % vK 0))
  --> a4 : psd (vK 0 + vK 0) fun i j => PE (vK 0) i j (vF 0 (i % vK 0) (j % vK 0)) (vD 0 (i % vK 0) (j % vK 0)) 0 (vZ 0 (i % vK 0) (j % vK 0))
  have y := YB.mk vu (fun k => vl (vH 0 k)) (pp_of (E := vE 0) (D := vD 0) (G := vG 0) (Z := vZ 0) a3) (pp_of (E := vF 0) (D := vD 0) (G := fun _ _ => 0) (Z := vZ 0) a4)
    fun k m l n => ((a2 k (mem_range.1 m)).2 l (mem_range.1 n)).symm.imp id fun e => by rw [e]
  --> y : YB (vK 0) vu (fun k => vl (vH 0 k)) (vG 0) (qY (vK 0) vu (fun k => vl (vH 0 k)) (vE 0) (vF 0) (vD 0) (vZ 0))
  refine PW.val y _ (fun k => ∑ a ∈ range nA, vC 0 k a • ev (VF a)) vf (fun k => inner ℝ mv (∑ a ∈ range nA, vC 0 k a • ev (VF a))) (fun x k _ => ?_) fun k _ l _ => ?_
  --> x : Cfg;  k : ℕ;  x✝ : k < vK 0
  --> ⊢ inner ℝ (∑ i, pp (x i) - mv) (∑ a ∈ range nA, vC 0 k a • ev (VF a)) = ∑ j, ↑(vf k) (x j) - inner ℝ mv (∑ a ∈ range nA, vC 0 k a • ev (VF a))
  · rw [inner_sub_left, sum_inner]; refine congrArg₂ _ ?_ rfl; sc
    --> x✝¹ : Fin 42;  x✝ : x✝¹ ∈ univ
    --> ⊢ inner ℝ (pp (x x✝¹)) (∑ a ∈ range nA, vC 0 k a • ev (VF a)) = ↑(vf k) (x x✝¹)
    rw [ir, vf, L.sum_f]; /-> ⊢ ∑ i ∈ range nA, vC 0 k i * inner ℝ (pp (x x✝¹)) (ev (VF i)) = ∑ i ∈ range nA, ↑(vC 0 k i • gg (VF i)) (x x✝¹) -/ exact rcg fun a m => by rw [pp_ev h ((F8 h).1 a m)]; /-> a : ℕ;  m : a < nA  ⊢ vC 0 k a * ↑(gg (VF a)) (x x✝¹) = ↑(vC 0 k a • gg (VF a)) (x x✝¹) -/ rfl
  --> k : ℕ;  x✝¹ : k < vK 0;  l : ℕ;  x✝ : l < vK 0
  --> ⊢ vG 0 k l = inner ℝ (∑ a ∈ range nA, vC 0 k a • ev (VF a)) (∑ a ∈ range nA, vC 0 l a • ev (VF a))
  · refine symt (vGf 0) (fun k l => inner ℝ (∑ a ∈ range nA, vC 0 k a • ev (VF a)) (∑ a ∈ range nA, vC 0 l a • ev (VF a))) (fun k l => ?_) (fun _ _ => real_inner_comm _ _) (vK 0) k l
    --> x✝¹ : k✝ < vK 0;  x✝ : l✝ < vK 0
    --> ⊢ vGf 0 k l = inner ℝ (∑ a ∈ range nA, vC 0 k a • ev (VF a)) (∑ a ∈ range nA, vC 0 l a • ev (VF a))
    rw [il, vGf]; simp only [ir, vNC]; /-> ⊢ ∑ a ∈ range nA, vC 0 k a * ∑ c ∈ range nA, vC 0 l c * vN a c = ∑ x ∈ range nA, vC 0 k x * ∑ i ∈ range nA, vC 0 l i * inner ℝ (ev (VF x)) (ev (VF i)) -/ exact rcg fun a m => congrArg _ (rcg fun c n => by rw [ev_ev ((F8 h).1 a m) ((F8 h).1 c n)]; /-> a : ℕ;  m : a < nA;  c : ℕ;  n : c < nA  ⊢ vC 0 l c * vN a c = vC 0 l c * NN (VF a) (VF c) -/ rfl)
def wm (i : ℕ) : L := ∑ d ∈ range nO, WM i d • gg (iO + d)
lemma wm_eq (h : Facts) {i} (m : i < vNH 0) (w) : ∑ k ∈ range (vK 0), (if vH 0 k = i then ip (vf k * vu k) w else 0) = ip (wm i) w := by
  obtain ⟨-, -, a, b⟩ := (F10 h).2 i m
  --> a : KO i + KN i ≤ vK 0;  b : ∀ k < vK 0, if KO i ≤ k ∧ k < KO i + KN i then vH 0 k = i else vH 0 k ≠ i
  rw [rcg (g := fun k => if KO i ≤ k ∧ k < KO i + KN i then ip (vf k * vu k) w else 0) fun k l => if_congr (by have := b k l; split_ifs at this <;> simp [*]) rfl rfl, win a, wm, bl]
  --> ⊢ ∑ t ∈ range (KN i), (ip (vf (KO i + t) * vu (KO i + t))) w = ∑ i_1 ∈ range nO, WM i i_1 * (ip (gg (iO + i_1))) w
  trans ∑ a ∈ range nA, ∑ j ∈ range (BN nB), WW i a j * ip (gg (VF a) * vl j) w
  --> ⊢ … = ∑ a ∈ range nA, ∑ j ∈ range (BN nB), WW i a j * (ip (gg (VF a) * vl j)) w
  · simp only [vf, sum_mul, smul_mul_assoc, bl]; simp only [vu, mul_sum, mul_smul_comm, bl, WW, vUT, sum_mul]
    --> ⊢ ∑ x ∈ range (KN i), ∑ x_1 ∈ range nA, ∑ i_1 ∈ range (BN nB), vC 0 (KO i + x) x_1 * (vU 0 (KO i + x) i_1 * (ip (gg (VF x_1) * vl i_1)) w) = ∑ x ∈ range nA, ∑ j ∈ range (BN nB), ∑ i_1 ∈ range (KN i), vC 0 (KO i + i_1) x * vU 0 (KO i + i_1) j * (ip (gg (VF x) * vl j)) w
    simp only [sum_comm (s := range (KN i))]; sc; /-> x✝⁴ : x✝⁵ ∈ range nA;  x✝² : x✝³ ∈ range (BN nB);  x✝ : x✝¹ ∈ range (KN i)  ⊢ vC 0 (KO i + x✝¹) x✝⁵ * (vU 0 (KO i + x✝¹) x✝³ * (ip (gg (VF x✝⁵) * vl x✝³)) w) = vC 0 (KO i + x✝¹) x✝⁵ * vU 0 (KO i + x✝¹) x✝³ * (ip (gg (VF x✝⁵) * vl x✝³)) w -/ ring
  --> ⊢ ∑ a ∈ range nA, ∑ j ∈ range (BN nB), WW i a j * (ip (gg (VF a) * vl j)) w = …
  simp only [WM, sum_mul]; rw [sum_comm (s := range nO)]; refine rcg fun a l => ?_
  --> a : ℕ;  l : a < nA
  --> ⊢ … = ∑ x ∈ range nO, (if PM a (WI x a) = x then WW i a (WI x a) * WK a (WI x a) else 0) * (ip (gg (iO + x))) w
  have n : ∀ d, WI d a < BN nB := fun d => Nat.mod_lt _ (by have := (F10 h).1; /-> d : ℕ;  this : vNH 0 + vNH 0 < BN nB  ⊢ 0 < BN nB -/ omega)
  trans ∑ j ∈ range (BN nB), ∑ d ∈ range nO, if WI d a = j then (if PM a j = d then WW i a j * WK a j else 0) * ip (gg (iO + d)) w else 0
  --> ⊢ … = ∑ j ∈ range (BN nB), ∑ d ∈ range nO, if WI d a = j then (if PM a j = d then WW i a j * WK a j else 0) * (ip (gg (iO + d))) w else 0
  · refine rcg fun j k => ?_
    --> j : ℕ;  k : j < BN nB
    --> ⊢ WW i a j * (ip (gg (VF a) * vl j)) w = ∑ d ∈ range nO, if WI d a = j then (if PM a j = d then WW i a j * WK a j else 0) * (ip (gg (iO + d))) w else 0
    rcases F11 h a l j k with ⟨p, q, r, s⟩ | z
    --> p : PM a j < nO;  q : WI (PM a j) a = j;  r : FL (BS nB + j) = 1
    --> s : IsP (VF a) (WG j) (iO + PM a j) = 1
    · rw [sum_eq_single_of_mem _ (mem_range.2 p) fun d _ e => by simp [e.symm], if_pos q, if_pos rfl, vl, FN, r, sum_range_one, add_zero, mul_smul_comm, ← WG, IsP_eq s, WK]; /-> ⊢ WW i a j * (ip (FC (FO (BS nB + j)) • KK (VF a) (WG j) • gg (iO + PM a j))) w = WW i a j * (FC (FO (BS nB + j)) * KK (VF a) (WG j)) * (ip (gg (iO + PM a j))) w -/ simp [mul_assoc]
    --> z : ∀ i < vNH 0, WW i a j = 0
    · simp [z i m]
  --> ⊢ (∑ j ∈ range (BN nB), ∑ d ∈ range nO, if WI d a = j then (if PM a j = d then WW i a j * WK a j else 0) * (ip (gg (iO + d))) w else 0) = …
  · rw [sum_comm]; /-> ⊢ (∑ y ∈ range nO, ∑ x ∈ range (BN nB), if WI y a = x then (if PM a x = y then WW i a x * WK a x else 0) * (ip (gg (iO + y))) w else 0) = … -/ simp only [sum_ite_eq, mem_range, n, if_true]
lemma JO_eq (h : Facts) (i j) : JO i j = CO i j := by
  simp only [JO]; split_ifs with c; swap; /-> c : ¬(i < nG ∧ j < nG ∧ JC i < 4 ∧ JC j < 4 ∧ JG (JC i) (JC j) * ((JD (JX i 0) (JX j 0) + JD (JX i 1) (JX j 1) + JD (JX i 2) (JX j 2)) / JG (JC i) (JC j)) = JD (JX i 0) (JX j 0) + JD (JX i 1) (JX j 1) + JD (JX i 2) (JX j 2) ∧ (JD (JX i 0) (JX j 0) + JD (JX i 1) (JX j 1) + JD (JX i 2) (JX j 2)) / JG (JC i) (JC j) < JN (JC i) (JC j))  ⊢ CO i j = CO i j -/ rfl
  --> c : i < nG ∧ j < nG ∧ JC i < 4 ∧ JC j < 4 ∧ JG (JC i) (JC j) * ((JD (JX i 0) (JX j 0) + JD (JX i 1) (JX j 1) + JD (JX i 2) (JX j 2)) / JG (JC i) (JC j)) = JD (JX i 0) (JX j 0) + JD (JX i 1) (JX j 1) + JD (JX i 2) (JX j 2) ∧ (JD (JX i 0) (JX j 0) + JD (JX i 1) (JX j 1) + JD (JX i 2) (JX j 2)) / JG (JC i) (JC j) < JN (JC i) (JC j)
  --> ⊢ JT (JC i) (JC j) ((JD (JX i 0) (JX j 0) + JD (JX i 1) (JX j 1) + JD (JX i 2) (JX j 2)) / JG (JC i) (JC j)) = CO i j
  obtain ⟨a, b, c, d, e, f⟩ := c
  --> a : i < nG;  b : j < nG;  c : JC i < 4;  d : JC j < 4
  --> e : JG (JC i) (JC j) * ((JD (JX i 0) (JX j 0) + JD (JX i 1) (JX j 1) + JD (JX i 2) (JX j 2)) / JG (JC i) (JC j)) = JD (JX i 0) (JX j 0) + JD (JX i 1) (JX j 1) + JD (JX i 2) (JX j 2)
  --> f : (JD (JX i 0) (JX j 0) + JD (JX i 1) (JX j 1) + JD (JX i 2) (JX j 2)) / JG (JC i) (JC j) < JN (JC i) (JC j)
  obtain ⟨a1, a2, a3, a4, a5⟩ := (F22 h i a).resolve_left (by omega)
  --> a1 : AT i = 15;  a2 : GA i = JA (JC i);  a3 : rX i * 12 = GA i * JA 4 * (↑(JX i 0) - 1000)
  --> a4 : rY i * 12 = GA i * JA 4 * (↑(JX i 1) - 1000);  a5 : rZ i * 12 = GA i * JA 4 * (↑(JX i 2) - 1000)
  obtain ⟨b1, b2, b3, b4, b5⟩ := (F22 h j b).resolve_left (by omega)
  --> b1 : AT j = 15;  b2 : GA j = JA (JC j);  b3 : rX j * 12 = GA j * JA 4 * (↑(JX j 0) - 1000)
  --> b4 : rY j * 12 = GA j * JA 4 * (↑(JX j 1) - 1000);  b5 : rZ j * 12 = GA j * JA 4 * (↑(JX j 2) - 1000)
  have q : ∀ a b : ℕ, (JD a b : ℝ) = (a - b) ^ 2 := fun a b => by rcases le_total a b with l | l <;> simp [JD, l] <;> ring
  have r : ∀ {i} {x u v : ℝ}, x * 12 = GA i * u * v → x / GA i = u * v / 12 := fun {i x u v} e => by have := GA_pos i; field_simp; linarith
  rw [JT, if_pos f, e, ← a2, ← b2, CO]; refine congrArg₂ _ rfl (congrArg₂ _ rfl ?_)
  --> ⊢ (JA 4 / 12) ^ 2 * ↑(JD (JX i 0) (JX j 0) + JD (JX i 1) (JX j 1) + JD (JX i 2) (JX j 2)) = DD i j
  simp only [Nat.cast_add, q, DD, SQ, GX, GY, GZ, a1, b1, r a3, r a4, r a5, r b3, r b4, r b5]; ring
lemma wm_le (h : Facts) (w : L) : ∑ i ∈ range (vNH 0), ip (wm i - vl (vNH 0 + i)) w ^ 2 / (4 * WL i) ≤ eW * TT w w := by
  simp only [eW, WT, JO_eq h]; rw [sum_mul]; refine rle fun i m => ?_
  --> i : ℕ;  m : i < vNH 0
  --> ⊢ … ≤ (∑ x ∈ range nO, WM i x * ((WM i x * if x ≤ x then CO (iO + x) (iO + x) else 0) + 2 * ∑ x_1 ∈ range x, WM i x_1 * if x_1 ≤ x then CO (iO + x) (iO + x_1) else 0) - 2 * ∑ x ∈ range (FL (BS nB + (vNH 0 + i))), FC (FO (BS nB + (vNH 0 + i)) + x) * ∑ x_1 ∈ range nO, WM i x_1 * CO (FI (FO (BS nB + (vNH 0 + i)) + x)) (iO + x_1) + GG (BS nB + (vNH 0 + i)) (BS nB + (vNH 0 + i))) / (2 * Pie) / (4 * WL i) * (TT w) w
  rw [div_mul_eq_mul_div]; refine div_le_div_of_nonneg_right ?_ (by linarith [((F10 h).2 i m).1])
  --> ⊢ (ip (wm i - vl (vNH 0 + i))) w ^ 2 ≤ … * (TT w) w
  refine (((Du.lin (fun d => Du.ga (G (iO + d))) (range nO) (WM i)).sub (FN_du _)).cs w).trans_eq (congrArg (· * _) ?_)
  --> ⊢ inner ℝ (∑ i_1 ∈ range nO, WM i i_1 • pv (G (iO + i_1)) - FV (BS nB + (vNH 0 + i))) (∑ i_1 ∈ range nO, WM i i_1 • pv (G (iO + i_1)) - FV (BS nB + (vNH 0 + i))) = …
  rw [real_inner_sub_sub_self, GG_eq, tri_in, add_div, sub_div, mul_div_assoc, FV, ir]; simp only [il, Pie, sum_div]
  refine congrArg₂ _ (congrArg₂ _ (rcg fun d _ => ?_) (congrArg _ ?_)) rfl
  --> d : ℕ;  x✝ : d < nO
  --> ⊢ WM i d * (WM i d * inner ℝ (pv (G (iO + d))) (pv (G (iO + d))) + 2 * ∑ j ∈ range d, WM i j * inner ℝ (pv (G (iO + d))) (pv (G (iO + j)))) = WM i d * ((WM i d * if d ≤ d then CO (iO + d) (iO + d) else 0) + 2 * ∑ x ∈ range d, WM i x * if x ≤ d then CO (iO + d) (iO + x) else 0) / (2 * π)
  · rw [if_pos le_rfl, rcg (f := fun e => WM i e * if e ≤ d then _ else _) fun e l => by rw [if_pos l.le]]
    --> ⊢ … = WM i d * (WM i d * CO (iO + d) (iO + d) + 2 * ∑ i_1 ∈ range d, WM i i_1 * CO (iO + d) (iO + i_1)) / (2 * π)
    simp only [CO_eq, ← mul_div_assoc, ← sum_div]; /-> ⊢ WM i d * (WM i d * CO (iO + d) (iO + d) / (2 * π) + (2 * …) / (2 * π)) = WM i d * (WM i d * CO (iO + d) (iO + d) + 2 * ∑ i_1 ∈ range d, WM i i_1 * CO (iO + d) (iO + i_1)) / (2 * π) -/ ring
  --> ⊢ ∑ x ∈ range (FL (BS nB + (vNH 0 + i))), FC (FO (BS nB + (vNH 0 + i)) + x) * ∑ i_1 ∈ range nO, WM i i_1 * inner ℝ (pv (G (iO + i_1))) (pv (G (FI (FO (BS nB + (vNH 0 + i)) + x)))) = ∑ i_1 ∈ range (FL (BS nB + (vNH 0 + i))), (FC (FO (BS nB + (vNH 0 + i)) + i_1) * ∑ x ∈ range nO, WM i x * CO (FI (FO (BS nB + (vNH 0 + i)) + i_1)) (iO + x)) / (2 * π)
  · sc; simp only [real_inner_comm (pv (G (FI _))), mul_div_assoc, sum_div]; /-> x✝ : x✝¹ ∈ range (FL (BS nB + (vNH 0 + i)))  ⊢ FC (FO (BS nB + (vNH 0 + i)) + x✝¹) * ∑ x ∈ range nO, WM i x * inner ℝ (pv (G (FI (FO (BS nB + (vNH 0 + i)) + x✝¹)))) (pv (G (iO + x))) = FC (FO (BS nB + (vNH 0 + i)) + x✝¹) * ∑ x ∈ range nO, WM i x * (CO (FI (FO (BS nB + (vNH 0 + i)) + x✝¹)) (iO + x) / (2 * π)) -/ simp only [CO_eq]
def XX (c : ℕ → ℝ) : L := ∑ p ∈ range nX, c p • xx p
lemma T5_eq (p k) : ip (vf k * vl (vH 0 k)) (xx p) = T5 p k := by
  rw [xx, br]; simp only [vf, sum_mul, smul_mul_assoc, bl]; simp only [vl, FN, mul_sum (R := L), mul_smul_comm, bl, TF_eq]; /-> ⊢ ∑ x ∈ range nP, XC p x * ∑ x_1 ∈ range nA, vC 0 k x_1 * ∑ x_2 ∈ range (FL (BS nB + vH 0 k)), FC (FO (BS nB + vH 0 k) + x_2) * TF (GA (VF x_1) + GA (FI (FO (BS nB + vH 0 k) + x_2)) + GA x) (AD (VF x_1) (FI (FO (BS nB + vH 0 k) + x_2)) + AD (VF x_1) x + AD (FI (FO (BS nB + vH 0 k) + x_2)) x) = T5 p k -/ rfl
lemma vH_lt (h : Facts) : ∀ k < vK 0, vH 0 k < vNH 0 := fun k m => ((F9 h 0 one_pos).2.1 k m).1
lemma fo_le (h : Facts) (w : L) (u : ℕ → ℝ) : ∑ k ∈ range (vK 0), ip (vf k * vl (vH 0 k)) w * u k ≤
    ∑ i ∈ range (vNH 0), WE i * ip (vl i * w) (vl i * w) + ∑ k ∈ range (vK 0), ∑ l ∈ range (vK 0), vCR k l * (u k * u l) := by
  let F := fun i => ∑ k ∈ range (vK 0), (if vH 0 k = i then u k else 0) • vf k
  have a : ∀ g : ℕ → L, ∑ i ∈ range (vNH 0), ip (F i) (g i) = ∑ k ∈ range (vK 0), ip (vf k) (g (vH 0 k)) * u k := fun g => by
    --> g : ℕ → L
    --> ⊢ ∑ i ∈ range (vNH 0), (ip (F i)) (g i) = ∑ k ∈ range (vK 0), (ip (vf k)) (g (vH 0 k)) * u k
    simp only [F, bl]; rw [sum_comm]; /-> ⊢ ∑ y ∈ range (vK 0), ∑ x ∈ range (vNH 0), (if vH 0 y = x then u y else 0) * (ip (vf y)) (g x) = … -/ exact rcg fun k m => by simp [vH_lt h k m, mul_comm]
  have b : ∑ k ∈ range (vK 0), ∑ l ∈ range (vK 0), vCR k l * (u k * u l) = ∑ i ∈ range (vNH 0), ip (F i) ((1 / (4 * WE i)) • F i) := by
    have : ∀ k l, ip (vf k) (vf l) = ∑ a ∈ range nA, vC 0 k a * vOC l a := fun k l => by rw [vf, bl]; simp only [vf, br, OV_eq]; /-> k l : ℕ  ⊢ ∑ x ∈ range nA, vC 0 k x * ∑ x_1 ∈ range nA, vC 0 l x_1 * OV (VF x) (VF x_1) = ∑ a ∈ range nA, vC 0 k a * vOC l a -/ rfl
    rw [a]; simp only [map_smul, F, br, smul_eq_mul, mul_sum, sum_mul, vCR, ← this]; refine rcg fun k _ => rcg fun l _ => ?_
    --> k : ℕ;  x✝¹ : k < vK 0;  l : ℕ;  x✝ : l < vK 0
    --> ⊢ (if vH 0 k = vH 0 l then (ip (vf k)) (vf l) / (4 * WE (vH 0 k)) else 0) * (u k * u l) = 1 / (4 * WE (vH 0 k)) * ((if vH 0 l = vH 0 k then u l else 0) * (ip (vf k)) (vf l)) * u k
    simp only [eq_comm (a := vH 0 l)]; /-> ⊢ … = 1 / (4 * WE (vH 0 k)) * ((if vH 0 k = vH 0 l then u l else 0) * (ip (vf k)) (vf l)) * u k -/ split_ifs <;> ring
  simp only [ip_mul (vf _)]; rw [← a fun i => vl i * w, b, ← sum_add_distrib]; refine rle fun i m => ?_
  --> i : ℕ;  m : i < vNH 0
  --> ⊢ (ip (F i)) (vl i * w) ≤ WE i * (ip (vl i * w)) (vl i * w) + (ip (F i)) ((1 / (4 * WE i)) • F i)
  have p := ((F10 h).2 i m).2.1
  --> p : 0 < WE i
  generalize F i = f; generalize vl i * w = g
  --> f g : L  ⊢ (ip f) g ≤ WE i * (ip g) g + (ip f) ((1 / (4 * WE i)) • f)
  have := ip_nn (f - (2 * WE i) • g)
  --> this : 0 ≤ (ip (f - (2 * WE i) • g)) (f - (2 * WE i) • g)
  simp only [map_sub, map_smul, LinearMap.sub_apply, LinearMap.smul_apply, smul_eq_mul, ip_comm g f] at this ⊢
  --> this : 0 ≤ (ip f) f - 2 * WE i * (ip f) g - 2 * WE i * ((ip f) g - 2 * WE i * (ip g) g)
  --> ⊢ (ip f) g ≤ WE i * (ip g) g + 1 / (4 * WE i) * (ip f) f
  field_simp; /-> ⊢ (ip f) g * WE i * 4 ≤ WE i ^ 2 * (ip g) g * 4 + (ip f) f -/ linarith
lemma val_le (h : Facts) (c : ℕ → ℝ) (w v : L) (e : v = XX c + w) : QB nB v + ∑ p ∈ range nX, c p * ∑ s ∈ range nS, XG p s * ip (FN s) v ≤
    QV v + ∑ i ∈ range (vNH 0), WE i * ip (vl i * w) (vl i * w) + eW * TT w w := by
  have n := (F10 h).1; have l : vNH 0 ≤ BN nB := by omega
  --> n : vNH 0 + vNH 0 < BN nB
  have hu : ∀ k, ∑ j ∈ range (BN nB), vU 0 k j * ip (vl j) v = ip (vu k) v := fun k => (bl ..).symm
  have su : ∀ k j, ip (vl j) (vu k) = vSU 0 k j := fun k j => by rw [vu, br]; simp only [vl, FS_eq, ← vS_eq]; /-> k j : ℕ  ⊢ ∑ x ∈ range (BN nB), vU 0 k x * vS 0 j x = vSU 0 k j -/ rfl
  have A : QB nB v = (qY (vK 0) vu (fun k => vl (vH 0 k)) (vE 0) (vF 0) (vD 0) (vZ 0) v - ∑ k ∈ range (vK 0), ∑ l ∈ range (vK 0), vCR k l * (ip (vu k) v * ip (vu l) v)) +
      ∑ i ∈ range (vNH 0), (ip (vl (vNH 0 + i)) v - WL i * ip (vl i) v) * ip (vl i) v := by
    rw [QB, show MM nB = vM 0 from funext₂ fun _ _ => by simp [MM]]
    --> ⊢ (QF (BN nB) (vM 0) fun j => (ip (FN (BS nB + j))) v) = …
    refine (yblock l le_rfl (vH_lt h) (vU 0) (vWU 0) (vWO 0) (fun l k => 2 * vZ 0 l k * vSU 0 l (vH 0 l)) (fun _ _ => 0) (fun _ _ => 0) vMD _ _ hu).trans (congrArg₂ _ ?_ ?_)
    --> ⊢ ∑ k ∈ range (vK 0), ∑ l ∈ range (vK 0), (vWU 0 k l * ((ip (vu k)) v * (ip (vu l)) v) + vWO 0 k l * ((ip (vl (vH 0 k))) v * (ip (vl (vH 0 l))) v) + 2 * vZ 0 k l * vSU 0 k (vH 0 k) * ((ip (vl (vH 0 k))) v * (ip (vu l)) v)) + ∑ k ∈ range (vK 0), ∑ j ∈ range (BN nB), (0 * (ip (vu k)) v + 0 * (ip (vl (vH 0 k))) v) * (ip (vl j)) v = …
    · simp only [zero_mul, add_zero, sum_const_zero, qY, ← sum_sub_distrib]; refine rcg fun k _ => rcg fun l _ => ?_
      --> k : ℕ;  x✝¹ : k < vK 0;  l : ℕ;  x✝ : l < vK 0
      --> ⊢ … + … = ((vE 0 k l + vF 0 k l) / 2 - vD 0 k l) * (ip (vl (vH 0 k))) (vl (vH 0 l)) * ((ip (vu k)) v * (ip (vu l)) v) - (vE 0 k l + vF 0 k l) / 2 * (ip (vu k)) (vu l) * ((ip (vl (vH 0 k))) v * (ip (vl (vH 0 l))) v) + 2 * vZ 0 k l * (ip (vu k)) (vl (vH 0 k)) * ((ip (vl (vH 0 k))) v * (ip (vu l)) v) - …
      have uu : ∀ k l, vUU 0 k l = ip (vu k) (vu l) := symt (vUUf 0) _ (fun k l => by rw [show ip (vu k) (vu l) = _ from bl ..]; simp only [su]; rfl) (fun _ _ => ip_comm _ _) (vK 0)
      rw [ip_comm (vu k) (vl _)]; simp only [su, uu, vWU, vWO, vS_eq, ← FS_eq, ← vl.eq_1]; ring
    --> ⊢ (QF (BN nB) vMD fun j => (ip (vl j)) v) = …
    · rw [← pre l, QF]; refine rcg fun i m => ?_
      --> i : ℕ;  m : i < BN nB
      --> ⊢ ∑ j ∈ range (BN nB), (ip (vl i)) v * vMD i j * (ip (vl j)) v = (if i < vNH 0 then (ip (vl (vNH 0 + i))) v - WL i * (ip (vl i)) v else 0) * (ip (vl i)) v
      by_cases k : i < vNH 0 <;> simp [vMD, k, mul_sub, sub_mul, one0, m]
      --> k : i < vNH 0
      --> ⊢ (if vNH 0 + i < BN nB then (ip (vl i)) v * (ip (vl (vNH 0 + i))) v else 0) - (ip (vl i)) v * WL i * (ip (vl i)) v = (ip (vl (vNH 0 + i))) v * (ip (vl i)) v - WL i * (ip (vl i)) v * (ip (vl i)) v
      rw [if_pos (by omega)]; /-> ⊢ (ip (vl i)) v * (ip (vl (vNH 0 + i))) v - (ip (vl i)) v * WL i * (ip (vl i)) v = (ip (vl (vNH 0 + i))) v * (ip (vl i)) v - WL i * (ip (vl i)) v * (ip (vl i)) v -/ ring
  have B : ∀ p, ∑ s ∈ range nS, XG p s * ip (FN s) v = ∑ i ∈ range (vNH 0), ip (wm i - vl (vNH 0 + i)) (xx p) * ip (vl i) v - ∑ k ∈ range (vK 0), ip (vf k * vl (vH 0 k)) (xx p) * ip (vu k) v := fun p => by
    --> p : ℕ
    --> ⊢ … = ∑ i ∈ range (vNH 0), (ip (wm i - vl (vNH 0 + i))) (xx p) * (ip (vl i)) v - ∑ k ∈ range (vK 0), (ip (vf k * vl (vH 0 k))) (xx p) * (ip (vu k)) v
    simp only [XG, ite_mul, zero_mul, win ((F12 h).2.2 nB (by omega)).2.1, Nat.add_sub_cancel_left]
    --> ⊢ ∑ x ∈ range (BN nB), XB p x * (ip (FN (BS nB + x))) v = …
    simp only [XB, sub_mul _ (∑ k ∈ range (vK 0), _), sum_sub_distrib, pre l, ← vl.eq_1]; refine congrArg₂ _ ?_ ?_
    --> ⊢ ∑ j ∈ range (vNH 0), (∑ q ∈ range nP, XC p q * W1 j q - RR p (BS nB + (vNH 0 + j))) * (ip (vl j)) v = …
    · sc; rw [map_sub, LinearMap.sub_apply, ← RR_eq]; refine congrArg₂ _ (congrArg₂ _ ?_ rfl) rfl
      --> x✝ : x✝¹ ∈ range (vNH 0)  ⊢ ∑ q ∈ range nP, XC p q * W1 x✝¹ q = (ip (wm x✝¹)) (xx p)
      rw [xx, br]; simp only [wm, bl, OV_eq]; /-> ⊢ ∑ q ∈ range nP, XC p q * W1 x✝¹ q = ∑ x ∈ range nP, XC p x * ∑ x_1 ∈ range nO, WM x✝¹ x_1 * OV (iO + x_1) x -/ rfl
    --> ⊢ ∑ x ∈ range (BN nB), (∑ k ∈ range (vK 0), T5 p k * vUT 0 x k) * (ip (vl x)) v = …
    · simp only [T5_eq, ← hu, sum_mul, mul_sum, vUT, mul_assoc]; /-> ⊢ ∑ x ∈ range (BN nB), ∑ x_1 ∈ range (vK 0), T5 p x_1 * (vU 0 x_1 x * (ip (vl x)) v) = ∑ x ∈ range (vK 0), ∑ i ∈ range (BN nB), T5 p x * (vU 0 x i * (ip (vl i)) v) -/ exact sum_comm
  have B' : ∀ (K) (f : ℕ → L) (g : ℕ → ℝ), ∑ p ∈ range nX, c p * ∑ k ∈ range K, ip (f k) (xx p) * g k = ∑ k ∈ range K, ip (f k) v * g k - ∑ k ∈ range K, ip (f k) w * g k := fun K f g => by
    --> K : ℕ;  f : ℕ → L;  g : ℕ → ℝ
    --> ⊢ ∑ p ∈ range nX, c p * ∑ k ∈ range K, (ip (f k)) (xx p) * g k = ∑ k ∈ range K, (ip (f k)) v * g k - ∑ k ∈ range K, (ip (f k)) w * g k
    simp only [e, map_add, add_mul, sum_add_distrib, add_sub_cancel_right, XX, br, mul_sum, sum_mul, mul_assoc]; /-> ⊢ ∑ x ∈ range nX, ∑ i ∈ range K, c x * ((ip (f i)) (xx x) * g i) = ∑ x ∈ range K, ∑ x_1 ∈ range nX, c x_1 * ((ip (f x)) (xx x_1) * g x) -/ exact sum_comm
  have C := fib (vH_lt h) (fun k => ip (vf k * vu k) v) fun i => ip (vl i) v
  --> C : ∑ j ∈ range (vNH 0), (∑ k ∈ range (vK 0), if vH 0 k = j then (ip (vf k * vu k)) v else 0) * (ip (vl j)) v = ∑ k ∈ range (vK 0), (ip (vf k * vu k)) v * (ip (vl (vH 0 k))) v
  rw [rcg fun i m => by rw [wm_eq h m]] at C
  --> C : ∑ i ∈ range (vNH 0), (ip (wm i)) v * (ip (vl i)) v = …
  have D : ∑ i ∈ range (vNH 0), ((ip (vl (vNH 0 + i)) v - WL i * ip (vl i) v) * ip (vl i) v + ip (wm i - vl (vNH 0 + i)) v * ip (vl i) v - ip (wm i - vl (vNH 0 + i)) w * ip (vl i) v) ≤
      ∑ i ∈ range (vNH 0), (ip (wm i) v * ip (vl i) v + ip (wm i - vl (vNH 0 + i)) w ^ 2 / (4 * WL i)) := rle fun i m => by
    --> i : ℕ;  m : i < vNH 0
    --> ⊢ ((ip (vl (vNH 0 + i))) v - WL i * (ip (vl i)) v) * (ip (vl i)) v + (ip (wm i - vl (vNH 0 + i))) v * (ip (vl i)) v - (ip (wm i - vl (vNH 0 + i))) w * (ip (vl i)) v ≤ (ip (wm i)) v * (ip (vl i)) v + (ip (wm i - vl (vNH 0 + i))) w ^ 2 / (4 * WL i)
    generalize ip (wm i - vl (vNH 0 + i)) w = t
    --> t : ℝ  ⊢ … - t * (ip (vl i)) v ≤ (ip (wm i)) v * (ip (vl i)) v + t ^ 2 / (4 * WL i)
    rw [← sub_le_iff_le_add', le_div_iff₀ (by linarith [((F10 h).2 i m).1]), map_sub, LinearMap.sub_apply]; /-> ⊢ (… + ((ip (wm i)) v - (ip (vl (vNH 0 + i))) v) * (ip (vl i)) v - t * (ip (vl i)) v - (ip (wm i)) v * (ip (vl i)) v) * (4 * WL i) ≤ t ^ 2 -/ nlinarith [sq_nonneg (t + 2 * WL i * ip (vl i) v)]
  simp only [sum_sub_distrib, sum_add_distrib] at D
  --> D : ∑ x ∈ range (vNH 0), ((ip (vl (vNH 0 + x))) v - WL x * (ip (vl x)) v) * (ip (vl x)) v + ∑ x ∈ range (vNH 0), (ip (wm x - vl (vNH 0 + x))) v * (ip (vl x)) v - ∑ x ∈ range (vNH 0), (ip (wm x - vl (vNH 0 + x))) w * (ip (vl x)) v ≤ ∑ x ∈ range (vNH 0), (ip (wm x)) v * (ip (vl x)) v + ∑ x ∈ range (vNH 0), (ip (wm x - vl (vNH 0 + x))) w ^ 2 / (4 * WL x)
  simp only [A, B, mul_sub (c _), sum_sub_distrib, B', QV]
  linarith [wm_le h w, fo_le h w fun k => ip (vu k) v]
end LB
end
end

section
open MeasureTheory Real Finset Filter Topology Function Numerics
noncomputable section
namespace LB
lemma proj_ex (h : 0 ≤ cP) (v : L) : ∃ c, ∀ p < nX, TT (xx p) (v - XX c) + cP * ip (xx p) (v - XX c) = 0 := by
  let B := TT + cP • ip
  have s : ∀ f g, B f g = B g f := fun f g => by simp [B, TT_comm f, ip_comm f]
  have n : ∀ f, 0 ≤ B f f := fun f => add_nonneg (TT_nn f) (mul_nonneg h (ip_nn f))
  change ∃ c : ℕ → ℝ, ∀ p < nX, B (xx p) (v - ∑ p ∈ range nX, c p • xx p) = 0
  clear_value B; generalize nX = m
  --> m : ℕ  ⊢ ∃ c, ∀ p < m, (B (xx p)) (v - ∑ p ∈ range m, c p • xx p) = 0
  induction m generalizing v with
  --> ⊢ ∃ c, ∀ p < 0, (B (xx p)) (v - ∑ p ∈ range 0, c p • xx p) = 0
  | zero => simp
  | succ m ih =>
    --> ih : ∀ (v : L), ∃ c, ∀ p < m, (B (xx p)) (v - ∑ p ∈ range m, c p • xx p) = 0
    --> ⊢ ∃ c, ∀ p < m + 1, (B (xx p)) (v - ∑ p ∈ range (m + 1), c p • xx p) = 0
    obtain ⟨a, ha⟩ := ih v; obtain ⟨b, hb⟩ := ih (xx m)
    --> a : ℕ → ℝ;  ha : ∀ p < m, (B (xx p)) (v - ∑ p ∈ range m, a p • xx p) = 0;  b : ℕ → ℝ
    --> hb : ∀ p < m, (B (xx p)) (xx m - ∑ p ∈ range m, b p • xx p) = 0
    set y := xx m - ∑ p ∈ range m, b p • xx p with hy
    set z := v - ∑ p ∈ range m, a p • xx p with hz
    obtain ⟨t, ht⟩ : ∃ t : ℝ, B y (z - t • y) = 0 := by
      by_cases e : B y y = 0
      --> e : (B y) y = 0
      · refine ⟨0, ?_⟩; by_contra k; simp only [zero_smul, sub_zero] at k
        --> k : ¬(B y) z = 0  ⊢ False
        have := n (z - ((B z z + 1) / B y z) • y)
        --> this : 0 ≤ (B (z - (((B z) z + 1) / (B y) z) • y)) (z - (((B z) z + 1) / (B y) z) • y)
        simp [e, s z y, k] at this; /-> this : (B z) z + 1 ≤ -1 -/ linarith [n z]
      --> e : ¬(B y) y = 0
      · exact ⟨B y z / B y y, by simp [e]⟩
    have o : ∀ p < m, B (xx p) (z - t • y) = 0 := fun p l => by simp [ha p l, hb p l]
    refine ⟨fun p => if p < m then a p - t * b p else t, fun p l => ?_⟩
    --> p : ℕ;  l : p < m + 1
    --> ⊢ (B (xx p)) (v - ∑ p ∈ range (m + 1), (fun p => if p < m then a p - t * b p else t) p • xx p) = 0
    rw [show v - _ = z - t • y by
      rw [sum_range_succ, rcg (g := fun p => a p • xx p - t • b p • xx p) fun p l => by simp [l, sub_smul, mul_smul], sum_sub_distrib, ← smul_sum, hy, hz, smul_sub]; simp; /-> ⊢ v - (∑ x ∈ range m, a x • xx x - t • ∑ x ∈ range m, b x • xx x + t • xx m) = v - ∑ x ∈ range m, a x • xx x - (t • xx m - t • ∑ x ∈ range m, b x • xx x) -/ abel]
    --> ⊢ (B (xx p)) (z - t • y) = 0
    rcases (Nat.lt_succ_iff.1 l).lt_or_eq with l | rfl; /-> l : p < m -/ exact o p l
    --> ih : ∀ (v : L), ∃ c, ∀ p_1 < p, (B (xx p_1)) (v - ∑ p ∈ range p, c p • xx p) = 0
    --> hb : ∀ p_1 < p, (B (xx p_1)) y = 0;  hy : y = xx p - ∑ p ∈ range p, b p • xx p
    --> ha : ∀ p_1 < p, (B (xx p_1)) z = 0;  hz : z = v - ∑ p ∈ range p, a p • xx p
    --> o : ∀ p_1 < p, (B (xx p_1)) (z - t • y) = 0;  l : p < p + 1
    rw [sub_eq_iff_eq_add.1 hy.symm, map_add, LinearMap.add_apply, ht, bl, zero_add]; /-> ⊢ ∑ i ∈ range p, b i * (B (xx i)) (z - t • y) = 0 -/ exact sum_eq_zero fun q k => by rw [o q (mem_range.1 k), mul_zero]
def nq (q : ℕ) : HS := emb (gg q) + cP • pv (G q)
def nx (p : ℕ) : HS := ∑ q ∈ range nP, XC p q • nq q
lemma nx_emb (p w) : inner ℝ (nx p) (emb w) = TT (xx p) w + cP * ip (xx p) w := by
  rw [nx, il, xx, bl, bl, mul_sum, ← sum_add_distrib]; sc; rw [nq, inner_add_left, emb_in, real_inner_smul_left, Du.ga _ w, gg]; /-> x✝ : x✝¹ ∈ range nP  ⊢ XC p x✝¹ * ((TT (ga (G x✝¹))) w + cP * (ip (ga (G x✝¹))) w) = XC p x✝¹ * (TT (ga (G x✝¹))) w + cP * (XC p x✝¹ * (ip (ga (G x✝¹))) w) -/ ring
lemma nx_nx (p r) : inner ℝ (nx p) (nx r) = ∑ q ∈ range nP, XC p q * K2 r q := by
  have : ∀ p q, inner ℝ (nq p) (nq q) = K1 p q := fun p q => by
    --> q : ℕ  ⊢ inner ℝ (nq p) (nq q) = K1 p q
    simp only [nq, inner_add_left, inner_add_right, real_inner_smul_left, real_inner_smul_right, emb_in, KI_eq, CO_eq, real_inner_comm (pv _) (emb _), Du.ga _ _, ← gg.eq_1]
    --> ⊢ KI p q + cP * (ip (gg p)) (gg q) + (cP * (ip (gg q)) (gg p) + cP * (cP * (CO p q / (2 * π)))) = K1 p q
    rw [ip_comm (gg q), OV_eq, K1, Pie]; /-> ⊢ KI p q + cP * OV p q + (cP * OV p q + cP * (cP * (CO p q / (2 * π)))) = KI p q + 2 * cP * OV p q + cP * cP * CO p q / (2 * π) -/ ring
  rw [nx, il]; simp only [nx, ir, this]; /-> ⊢ ∑ x ∈ range nP, XC p x * ∑ x_1 ∈ range nP, XC r x_1 * K1 x x_1 = ∑ q ∈ range nP, XC p q * K2 r q -/ rfl
lemma RQ_eq (j p) : inner ℝ (FV j) (nx p) = RQ p j := by
  have a : ∀ i d, inner ℝ (pv (G i)) (pv (G d)) = D0 (max i d) (min i d) / (2 * π) := fun i d => by
    --> i d : ℕ  ⊢ inner ℝ (pv (G i)) (pv (G d)) = D0 (max i d) (min i d) / (2 * π)
    rcases le_total i d with h | h
    --> h : i ≤ d
    · rw [real_inner_comm, CO_eq]; simp [D0, h]
    --> h : d ≤ i
    · rw [CO_eq]; simp [D0, h]
  rw [nx, ir, RQ]; refine rcg fun q _ => congrArg _ ?_
  --> q : ℕ;  x✝ : q < nP  ⊢ inner ℝ (FV j) (nq q) = R2 j q
  rw [nq, inner_add_right, FN_du j _, real_inner_smul_right, FN, bl, FV, il]; simp only [OV_eq, a, ← mul_div_assoc (FC _), ← sum_div]; /-> ⊢ ∑ x ∈ range (FL j), FC (FO j + x) * OV (FI (FO j + x)) q + cP * ((∑ i ∈ range (FL j), FC (FO j + i) * D0 (max (FI (FO j + i)) q) (min (FI (FO j + i)) q)) / (2 * π)) = R2 j q -/ rfl
lemma blk_le (h : Facts) (c : ℕ → ℝ) (w : L) : ∑ p ∈ range nX, c p * ∑ s ∈ range nS, B1 p s * (ip (FN s) (XX c) + 2 * ip (FN s) w) ≤
    ∑ b ∈ range (nB + 2), QB b (XX c + w) + ∑ r ∈ range iC, ip (row r) w ^ 2 := by
  obtain ⟨a1, -, a2⟩ := F12 h
  --> a1 : BO 0 = 0
  --> a2 : ∀ b < nB + 2, BO (b + 1) = BO b + BR b ∧ BS b + BN b ≤ nS ∧ ∀ r < BR b, RS (BO b + r) = BS b ∧ RL (BO b + r) ≤ BN b
  rw [iC, tel a1 _ fun b m => (a2 b m).1, ← sum_add_distrib]
  --> ⊢ … ≤ ∑ x ∈ range (nB + 2), (QB x (XX c + w) + ∑ k ∈ range (BR x), (ip (row (BO x + k))) w ^ 2)
  simp only [B1, B0, sum_mul (range (nB + 2)), sum_comm (s := range nS), mul_sum (range (nB + 2))]; rw [sum_comm]
  --> ⊢ ∑ y ∈ range (nB + 2), ∑ x ∈ range nX, c x * ∑ x_1 ∈ range nS, (if BS y ≤ x_1 ∧ x_1 < BS y + BN y then (∑ i ∈ range (BN y), RR x (BS y + i) * MS y (x_1 - BS y) i) / 2 else 0) * ((ip (FN x_1)) (XX c) + 2 * (ip (FN x_1)) w) ≤ …
  refine rle fun b m => ?_
  --> b : ℕ;  m : b < nB + 2
  --> ⊢ ∑ x ∈ range nX, c x * ∑ x_1 ∈ range nS, (if BS b ≤ x_1 ∧ x_1 < BS b + BN b then (∑ i ∈ range (BN b), RR x (BS b + i) * MS b (x_1 - BS b) i) / 2 else 0) * … ≤ QB b (XX c + w) + ∑ k ∈ range (BR b), (ip (row (BO b + k))) w ^ 2
  obtain ⟨-, b1, b2⟩ := a2 b m
  --> b1 : BS b + BN b ≤ nS;  b2 : ∀ r < BR b, RS (BO b + r) = BS b ∧ RL (BO b + r) ≤ BN b
  have P : psd (BN b) (MF b) := by
    rcases lt_or_ge b nB with l | l; /-> l : b < nB -/ exact (F13 h).1 b l
    --> l : nB ≤ b
    obtain ⟨k, rfl⟩ := Nat.exists_eq_add_of_le l; /-> k : ℕ;  m : nB + k < nB + 2;  b1 : BS (nB + k) + BN (nB + k) ≤ nS;  b2 : ∀ r < BR (nB + k), RS (BO (nB + k) + r) = BS (nB + k) ∧ RL (BO (nB + k) + r) ≤ BN (nB + k);  l : nB ≤ nB + k  ⊢ psd (BN (nB + k)) (MF (nB + k)) -/ exact (F13 h).2 k (by omega)
  have R : ∀ r < BR b, ip (row (BO b + r)) w = ∑ j ∈ range (BN b), (if j < RL (BO b + r) then FD (RP (BO b + r) + j) else 0) * ip (FN (BS b + j)) w := fun r l => by
    --> r : ℕ;  l : r < BR b
    --> ⊢ (ip (row (BO b + r))) w = ∑ j ∈ range (BN b), (if j < RL (BO b + r) then FD (RP (BO b + r) + j) else 0) * (ip (FN (BS b + j))) w
    rw [pre (b2 r l).2, row, bl, (b2 r l).1]
  rw [rcg (n := BR b) fun r l => by rw [R r l]]
  --> ⊢ … ≤ QB b (XX c + w) + ∑ i ∈ range (BR b), (∑ j ∈ range (BN b), (if j < RL (BO b + i) then FD (RP (BO b + i) + j) else 0) * (ip (FN (BS b + j))) w) ^ 2
  simp only [ite_mul (BS b ≤ _ ∧ _), zero_mul, win b1, Nat.add_sub_cancel_left, QB, QF, map_add]
  --> ⊢ ∑ x ∈ range nX, c x * ∑ x_1 ∈ range (BN b), (∑ x_2 ∈ range (BN b), RR x (BS b + x_2) * MS b x_1 x_2) / 2 * ((ip (FN (BS b + x_1))) (XX c) + 2 * (ip (FN (BS b + x_1))) w) ≤ ∑ x ∈ range (BN b), ∑ x_1 ∈ range (BN b), ((ip (FN (BS b + x))) (XX c) + (ip (FN (BS b + x))) w) * MM b x x_1 * ((ip (FN (BS b + x_1))) (XX c) + (ip (FN (BS b + x_1))) w) + …
  have P := P fun j => ip (FN (BS b + j)) w
  --> P : 0 ≤ ∑ i ∈ range (BN b), ∑ j ∈ range (BN b), (ip (FN (BS b + i))) w * MF b i j * (ip (FN (BS b + j))) w
  obtain ⟨y, hy⟩ : ∃ y : ℕ → ℝ, ∀ j, ip (FN (BS b + j)) w = y j := ⟨_, fun _ => rfl⟩
  obtain ⟨x, hx⟩ : ∃ y : ℕ → ℝ, ∀ j, ip (FN (BS b + j)) (XX c) = y j := ⟨_, fun _ => rfl⟩
  simp only [hx, hy] at P ⊢; simp only [XX, br, RR_eq] at hx
  --> hx : ∀ (j : ℕ), ∑ x ∈ range nX, c x * RR x (BS b + j) = x j
  --> ⊢ ∑ x_1 ∈ range nX, c x_1 * ∑ x_2 ∈ range (BN b), (∑ x ∈ range (BN b), RR x_1 (BS b + x) * MS b x_2 x) / 2 * (x x_2 + 2 * y x_2) ≤ ∑ x_1 ∈ range (BN b), ∑ x_2 ∈ range (BN b), (x x_1 + y x_1) * MM b x_1 x_2 * (x x_2 + y x_2) + ∑ x ∈ range (BR b), (∑ x_1 ∈ range (BN b), (if x_1 < RL (BO b + x) then FD (RP (BO b + x) + x_1) else 0) * y x_1) ^ 2
  have A : ∀ z : ℕ → ℝ, ∑ p ∈ range nX, c p * ∑ t ∈ range (BN b), (∑ i ∈ range (BN b), RR p (BS b + i) * MS b t i) / 2 * z t =
      ∑ i ∈ range (BN b), ∑ t ∈ range (BN b), x i * MM b i t * z t / 2 + ∑ t ∈ range (BN b), ∑ i ∈ range (BN b), x i * MM b t i * z t / 2 := fun z => by
    --> z : ℕ → ℝ
    --> ⊢ ∑ p ∈ range nX, c p * ∑ t ∈ range (BN b), (∑ i ∈ range (BN b), RR p (BS b + i) * MS b t i) / 2 * z t = ∑ i ∈ range (BN b), ∑ t ∈ range (BN b), x i * MM b i t * z t / 2 + ∑ t ∈ range (BN b), ∑ i ∈ range (BN b), x i * MM b t i * z t / 2
    rw [sum_comm (f := fun i t => x i * MM b i t * z t / 2)]
    --> ⊢ … = ∑ y ∈ range (BN b), ∑ x_1 ∈ range (BN b), x x_1 * MM b x_1 y * z y / 2 + …
    simp only [← hx, sum_div, sum_mul, mul_sum, ← sum_add_distrib]; simp only [sum_comm (s := range nX)]
    --> ⊢ ∑ x ∈ range (BN b), ∑ y ∈ range (BN b), ∑ x_1 ∈ range nX, c x_1 * (RR x_1 (BS b + y) * MS b x y / 2 * z x) = ∑ x ∈ range (BN b), ∑ x_1 ∈ range (BN b), ∑ x_2 ∈ range nX, (c x_2 * RR x_2 (BS b + x_1) * MM b x_1 x * z x / 2 + c x_2 * RR x_2 (BS b + x_1) * MM b x x_1 * z x / 2)
    exact rcg fun t a => rcg fun i k => rcg fun p _ => by rw [MS, if_pos ⟨a, k⟩]; /-> t : ℕ;  a : t < BN b;  i : ℕ;  k : i < BN b;  p : ℕ;  x✝ : p < nX  ⊢ c p * (RR p (BS b + i) * (MM b i t + MM b t i) / 2 * z t) = c p * RR p (BS b + i) * MM b i t * z t / 2 + c p * RR p (BS b + i) * MM b t i * z t / 2 -/ ring
  rw [A, ← sub_nonneg]; refine P.trans_eq ?_
  --> ⊢ ∑ x ∈ range (BN b), ∑ x_1 ∈ range (BN b), y x * MF b x x_1 * y x_1 = … - (∑ i ∈ range (BN b), ∑ t ∈ range (BN b), x i * MM b i t * (x t + 2 * y t) / 2 + ∑ t ∈ range (BN b), ∑ i ∈ range (BN b), x i * MM b t i * (x t + 2 * y t) / 2)
  simp only [pow_two, sum_mul_sum]; simp only [sum_comm (s := range (BR b))]; simp only [← sum_add_distrib, ← sum_sub_distrib]; refine rcg fun i mi => rcg fun j mj => ?_
  --> i : ℕ;  mi : i < BN b;  j : ℕ;  mj : j < BN b
  --> ⊢ y i * MF b i j * y j = (x i + y i) * MM b i j * (x j + y j) + ∑ x ∈ range (BR b), (if i < RL (BO b + x) then FD (RP (BO b + x) + i) else 0) * y i * ((if j < RL (BO b + x) then FD (RP (BO b + x) + j) else 0) * y j) - (x i * MM b i j * (x j + 2 * y j) / 2 + x j * MM b i j * (x i + 2 * y i) / 2)
  have : ∑ r ∈ range (BR b), (if i < RL (BO b + r) then FD (RP (BO b + r) + i) else 0) * y i * ((if j < RL (BO b + r) then FD (RP (BO b + r) + j) else 0) * y j) = (MF b i j - MM b i j) * (y i * y j) := by
    rw [MF, add_sub_cancel_left]; simp only [FF]; rw [if_pos (by omega), sum_mul]; sc
    --> x✝ : x✝¹ ∈ range (BR b)
    --> ⊢ (if i < RL (BO b + x✝¹) then FD (RP (BO b + x✝¹) + i) else 0) * y i * ((if j < RL (BO b + x✝¹) then FD (RP (BO b + x✝¹) + j) else 0) * y j) = (if max i j < RL (BO b + x✝¹) ∧ min i j < RL (BO b + x✝¹) then FD (RP (BO b + x✝¹) + max i j) * FD (RP (BO b + x✝¹) + min i j) else 0) * (y i * y j)
    rcases le_total i j with l | l <;> simp only [ite_and, max_eq_left l, max_eq_right l, min_eq_left l, min_eq_right l] <;> split_ifs <;> ring
  rw [this]; /-> ⊢ y i * MF b i j * y j = … + (MF b i j - MM b i j) * (y i * y j) - … -/ ring
lemma ve_le (p) (w : L) : ip (VG * gg p - (cK - cT * cP) • gg p - FN p) w ^ 2 ≤ VE p / (2 * Pie) * TT w w := by
  let g := fun t => if t < nV then iV + t else if t - nV < FL p then FI (FO p + (t - nV)) else p
  let k := fun t => if t < nV then (G (g t)).mul (G p) else G (g t)
  let c := fun t => if t < nV then VC t * KK (iV + t) p else if t - nV < FL p then -FC (FO p + (t - nV)) else -(cK - cT * cP)
  have e : VG * gg p - (cK - cT * cP) • gg p - FN p = ∑ t ∈ range (nV + (FL p + 1)), c t • ga (k t) := by
    rw [sum_range_add, sum_range_succ, sub_right_comm, sub_eq_add_neg, sub_eq_add_neg, add_assoc, VG, sum_mul, FN, ← sum_neg_distrib]
    --> ⊢ ∑ i ∈ range nV, VC i • gg (iV + i) * gg p + (∑ x ∈ range (FL p), -(FC (FO p + x) • gg (FI (FO p + x))) + -((cK - cT * cP) • gg p)) = ∑ x ∈ range nV, c x • ga (k x) + (∑ x ∈ range (FL p), c (nV + x) • ga (k (nV + x)) + c (nV + FL p) • ga (k (nV + FL p)))
    refine congrArg₂ _ (rcg fun t l => ?_) (congrArg₂ _ (rcg fun t l => by simp [c, k, g, l, gg]) (by simp [c, k, g, gg, ← neg_smul]))
    --> t : ℕ;  l : t < nV  ⊢ VC t • gg (iV + t) * gg p = c t • ga (k t)
    simp only [c, k, g, l, if_true, smul_mul_assoc, gg_mul, mul_smul]
  rw [e]; refine ((Du.lin (fun t => Du.ga (k t)) _ c).cs w).trans_eq (congrArg (· * _) ?_)
  --> ⊢ inner ℝ (∑ i ∈ range (nV + (FL p + 1)), c i • pv (k i)) (∑ i ∈ range (nV + (FL p + 1)), c i • pv (k i)) = VE p / (2 * Pie)
  have a : ∀ t, (k t).a = if t < nV then GA (g t) + GA p else GA (g t) := fun t => apply_ite Gs.a ..
  have x : ∀ t, (k t).R 0 = if t < nV then MD (GA (g t)) (GX (g t)) (GA p) (GX p) else GX (g t) := fun t => apply_ite (fun g : Gs => g.R 0) ..
  have y : ∀ t, (k t).R 1 = if t < nV then MD (GA (g t)) (GY (g t)) (GA p) (GY p) else GY (g t) := fun t => apply_ite (fun g : Gs => g.R 1) ..
  have z : ∀ t, (k t).R 2 = if t < nV then MD (GA (g t)) (GZ (g t)) (GA p) (GZ p) else GZ (g t) := fun t => apply_ite (fun g : Gs => g.R 2) ..
  have v : VE p = ∑ t ∈ range (nV + (FL p + 1)), c t * (k t).W * (c t * (k t).W * cl (1 / (k t).a + 1 / (k t).a) (‖(k t).R - (k t).R‖ ^ 2) +
      2 * ∑ u ∈ range t, c u * (k u).W * cl (1 / (k t).a + 1 / (k u).a) (‖(k t).R - (k u).R‖ ^ 2)) := by
    simp only [CL_eq (ss_pos _ _), nSQ]; simp only [Gs.W, a, x, y, z]; rfl
  rw [tri_in, v, sum_div]; clear_value k c; refine rcg fun t _ => ?_
  --> t : ℕ;  x✝ : t < nV + (FL p + 1)
  --> ⊢ c t * (c t * inner ℝ (pv (k t)) (pv (k t)) + 2 * ∑ j ∈ range t, c j * inner ℝ (pv (k t)) (pv (k j))) = c t * (k t).W * (c t * (k t).W * cl (1 / (k t).a + 1 / (k t).a) (‖(k t).R - (k t).R‖ ^ 2) + 2 * ∑ u ∈ range t, c u * (k u).W * cl (1 / (k t).a + 1 / (k u).a) (‖(k t).R - (k u).R‖ ^ 2)) / (2 * Pie)
  simp only [pv_pv, mul_add, add_div, mul_sum, sum_div, Pie]; /-> ⊢ c t * (c t * ((k t).W * (k t).W * … / (2 * π))) + ∑ i ∈ range t, c t * (2 * (c i * ((k t).W * (k i).W * cl (1 / (k t).a + 1 / (k i).a) (‖(k t).R - (k i).R‖ ^ 2) / (2 * π)))) = c t * (k t).W * (c t * (k t).W * cl (1 / (k t).a + 1 / (k t).a) (‖(k t).R - (k t).R‖ ^ 2)) / (2 * π) + ∑ i ∈ range t, c t * (k t).W * (2 * (c i * (k i).W * cl (1 / (k t).a + 1 / (k i).a) (‖(k t).R - (k i).R‖ ^ 2))) / (2 * π) -/ refine congrArg₂ _ (by ring) (by sc; /-> x✝ : x✝¹ ∈ range t  ⊢ c t * (2 * (c x✝¹ * ((k t).W * (k x✝¹).W * cl (1 / (k t).a + 1 / (k x✝¹).a) (‖(k t).R - (k x✝¹).R‖ ^ 2) / (2 * π)))) = c t * (k t).W * (2 * (c x✝¹ * (k x✝¹).W * cl (1 / (k t).a + 1 / (k x✝¹).a) (‖(k t).R - (k x✝¹).R‖ ^ 2))) / (2 * π) -/ ring)
lemma loc_le (h : Facts) (c : ℕ → ℝ) (w : L) : ∑ p ∈ range nX, c p * ∑ r ∈ range nX, c r * ∑ q ∈ range nP, XC p q * H2 r q
    - 2 * ∑ p ∈ range nX, c p * ∑ q ∈ range nP, XC p q * ip (FN q) w ≤
    cT * TT (XX c) (XX c) + cK * ip (XX c) (XX c) - ip (VG * XX c) (XX c) + 2 * ((cK - cT * cP) * ip (XX c) w - ip (VG * XX c) w) + eV * TT w w := by
  obtain ⟨a, ha⟩ : ∃ a : ℕ → ℝ, ∀ q, a q = ∑ p ∈ range nX, c p * XC p q := ⟨_, fun _ => rfl⟩
  have X : XX c = ∑ q ∈ range nP, a q • gg q := by simp only [XX, xx, ha, smul_sum, sum_smul, mul_smul]; /-> ⊢ ∑ p ∈ range nX, ∑ x ∈ range nP, c p • XC p x • gg x = ∑ x ∈ range nP, ∑ x_1 ∈ range nX, c x_1 • XC x_1 x • gg x -/ exact sum_comm
  have A : ∀ f : ℕ → ℝ, ∑ p ∈ range nX, c p * ∑ q ∈ range nP, XC p q * f q = ∑ q ∈ range nP, a q * f q := fun f => by simp only [ha, mul_sum, sum_mul, mul_assoc]; /-> f : ℕ → ℝ  ⊢ ∑ x ∈ range nX, ∑ i ∈ range nP, c x * (XC x i * f i) = ∑ x ∈ range nP, ∑ x_1 ∈ range nX, c x_1 * (XC x_1 x * f x) -/ exact sum_comm
  have B : ∀ p, ∑ r ∈ range nX, c r * ∑ q ∈ range nP, XC p q * H2 r q = ∑ q ∈ range nP, XC p q * ∑ s ∈ range nP, a s * H1 q s := fun p => by
    --> p : ℕ
    --> ⊢ ∑ r ∈ range nX, c r * ∑ q ∈ range nP, XC p q * H2 r q = ∑ q ∈ range nP, XC p q * ∑ s ∈ range nP, a s * H1 q s
    simp only [← A (H1 _), ← H2.eq_1]; simp only [mul_sum]; rw [sum_comm]; sc; /-> x✝² : x✝³ ∈ range nP;  x✝ : x✝¹ ∈ range nX  ⊢ c x✝¹ * (XC p x✝³ * H2 x✝¹ x✝³) = XC p x✝³ * (c x✝¹ * H2 x✝¹ x✝³) -/ ring
  have V : ∀ p q, H0 (max p q) (min p q) = ip (VG * gg p) (gg q) := fun p q => by
    --> p q : ℕ  ⊢ H0 (max p q) (min p q) = (ip (VG * gg p)) (gg q)
    have : ∀ p q, q ≤ p → H0 p q = ip (VG * gg p) (gg q) := fun p q l => by simp only [H0, if_pos l, VG, sum_mul, smul_mul_assoc, bl, TF_eq, A4]
    rcases le_total p q with l | l
    --> l : p ≤ q
    · rw [max_eq_right l, min_eq_left l, this _ _ l, ip_mul, ip_mul, mul_comm]
    --> l : q ≤ p
    · rw [max_eq_left l, min_eq_right l, this _ _ l]
  simp only [B]; rw [A, A, X]; simp only [mul_sum (R := L), mul_smul_comm, bl]; simp only [br]
  rw [eV, sum_mul]; simp only [mul_sum _ _ cT, mul_sum _ _ cK, mul_sum _ _ (cK - cT * cP), ← sum_add_distrib, ← sum_sub_distrib, mul_sum _ _ (2:ℝ)]
  --> ⊢ ∑ x ∈ range nP, (a x * ∑ s ∈ range nP, a s * H1 x s - 2 * (a x * (ip (FN x)) w)) ≤ ∑ x ∈ range nP, (cT * (a x * ∑ i ∈ range nP, a i * (TT (gg x)) (gg i)) + cK * (a x * ∑ i ∈ range nP, a i * (ip (gg x)) (gg i)) - a x * ∑ i ∈ range nP, a i * (ip (VG * gg x)) (gg i) + 2 * ((cK - cT * cP) * (a x * (ip (gg x)) w) - a x * (ip (VG * gg x)) w) + VE x / (2 * Pie) / VL x * (TT w) w)
  refine rle fun q m => ?_
  --> q : ℕ;  m : q < nP
  --> ⊢ a q * ∑ s ∈ range nP, a s * H1 q s - 2 * (a q * (ip (FN q)) w) ≤ cT * (a q * ∑ i ∈ range nP, a i * (TT (gg q)) (gg i)) + cK * (a q * ∑ i ∈ range nP, a i * (ip (gg q)) (gg i)) - a q * ∑ i ∈ range nP, a i * (ip (VG * gg q)) (gg i) + 2 * ((cK - cT * cP) * (a q * (ip (gg q)) w) - a q * (ip (VG * gg q)) w) + VE q / (2 * Pie) / VL q * (TT w) w
  have e : ∑ s ∈ range nP, a s * H1 q s = cT * ∑ s ∈ range nP, a s * TT (gg q) (gg s) + cK * ∑ s ∈ range nP, a s * ip (gg q) (gg s) - ∑ s ∈ range nP, a s * ip (VG * gg q) (gg s) - a q * VL q := by
    simp only [H1, V, KI_eq, OV_eq, mul_sub, mul_add, sum_sub_distrib, sum_add_distrib, mul_sum, mul_left_comm (a _)]; /-> ⊢ (∑ x ∈ range nP, cT * (a x * KI q x) + ∑ x ∈ range nP, cK * (a x * OV q x) - ∑ x ∈ range nP, a x * (ip (VG * gg q)) (gg x) - ∑ x ∈ range nP, a x * if q = x then VL q else 0) = ∑ i ∈ range nP, cT * (a i * KI q i) + ∑ i ∈ range nP, cK * (a i * OV q i) - … - a q * VL q -/ simp [m]
  have v := ve_le q w; have p := (F18 h).1 q m
  --> v : (ip (VG * gg q - (cK - cT * cP) • gg q - FN q)) w ^ 2 ≤ VE q / (2 * Pie) * (TT w) w;  p : 0 < VL q
  have : 2 * a q * ip (VG * gg q - (cK - cT * cP) • gg q - FN q) w - a q * a q * VL q ≤ VE q / (2 * Pie) / VL q * TT w w := by
    rw [div_mul_eq_mul_div, le_div_iff₀ p]; /-> ⊢ (… - a q * a q * VL q) * VL q ≤ VE q / (2 * Pie) * (TT w) w -/ nlinarith [sq_nonneg (a q * VL q - ip (VG * gg q - (cK - cT * cP) • gg q - FN q) w)]
  simp only [map_sub, map_smul, LinearMap.sub_apply, LinearMap.smul_apply, smul_eq_mul] at this
  --> this : 2 * a q * ((ip (VG * gg q)) w - (cK - cT * cP) * (ip (gg q)) w - (ip (FN q)) w) - a q * a q * VL q ≤ VE q / (2 * Pie) / VL q * (TT w) w
  rw [e]; /-> ⊢ a q * (cT * ∑ s ∈ range nP, a s * (TT (gg q)) (gg s) + cK * ∑ s ∈ range nP, a s * (ip (gg q)) (gg s) - ∑ s ∈ range nP, a s * (ip (VG * gg q)) (gg s) - a q * VL q) - 2 * (a q * (ip (FN q)) w) ≤ … -/ linarith
def RW (r : ℕ) : L := if r < nX then ∑ s ∈ range nS, B2 r s • FN s else row (r - nX)
def nv (s : ℕ) : HS := NM s • FV s
def RV (r : ℕ) : HS := ∑ t ∈ range (QL r), QT r t • nv (QS r + t)
def GR (s t : ℕ) : ℝ := GI s t / Big - 1
lemma GR_comm (s t) : GR s t = GR t s := by rw [GR, GR, GI, GI, max_comm, min_comm]
lemma nv_nv (s t) : inner ℝ (nv s) (nv t) = GH s t := by rw [nv, nv, real_inner_smul_left, real_inner_smul_right, GG_eq]; /-> ⊢ NM s * (NM t * (GG s t / (2 * π))) = GH s t -/ rfl
lemma Y0_eq (r s) : Y0 r s = ∑ t ∈ range (QL r), QT r t * GR s (QS r + t) := by
  have p : ∀ a n, (GP s (a + n) : ℝ) - GP s a = ∑ t ∈ range n, (GI s (a + t) : ℝ) := fun a n => by
    --> a n : ℕ  ⊢ ↑(GP s (a + n)) - ↑(GP s a) = ∑ t ∈ range n, ↑(GI s (a + t))
    induction n with
    --> ⊢ ↑(GP s (a + 0)) - ↑(GP s a) = ∑ t ∈ range 0, ↑(GI s (a + t))
    | zero => simp
    --> ih : ↑(GP s (a + n)) - ↑(GP s a) = ∑ t ∈ range n, ↑(GI s (a + t))
    --> ⊢ ↑(GP s (a + (n + 1))) - ↑(GP s a) = ∑ t ∈ range (n + 1), ↑(GI s (a + t))
    | succ n ih => rw [← add_assoc, GP, if_neg (by omega), sum_range_succ, ← ih]; simp; /-> ⊢ ↑(GP s (a + n)) + ↑(GI s (a + n)) - ↑(GP s a) = ↑(GP s (a + n)) - ↑(GP s a) + ↑(GI s (a + n)) -/ ring
  have d : ∀ f : ℕ → ℕ, ((∑ t ∈ range (QL r), f t * GI s (QS r + t) : ℕ) : ℝ) / Big - (∑ t ∈ range (QL r), f t : ℕ) - QO r * ((∑ t ∈ range (QL r), (GI s (QS r + t) : ℝ)) / Big - QL r) =
      ∑ t ∈ range (QL r), (f t - QO r) * GR s (QS r + t) := fun f => by
    --> f : ℕ → ℕ
    --> ⊢ ↑(∑ t ∈ range (QL r), f t * GI s (QS r + t)) / Big - ↑(∑ t ∈ range (QL r), f t) - QO r * ((∑ t ∈ range (QL r), ↑(GI s (QS r + t))) / Big - ↑(QL r)) = ∑ t ∈ range (QL r), (↑(f t) - QO r) * GR s (QS r + t)
    generalize QL r = n
    --> n : ℕ
    --> ⊢ ↑(∑ t ∈ range n, f t * GI s (QS r + t)) / Big - ↑(∑ t ∈ range n, f t) - QO r * ((∑ t ∈ range n, ↑(GI s (QS r + t))) / Big - ↑n) = ∑ t ∈ range n, (↑(f t) - QO r) * GR s (QS r + t)
    induction n with
    --> ⊢ ↑(∑ t ∈ range 0, f t * GI s (QS r + t)) / Big - ↑(∑ t ∈ range 0, f t) - QO r * ((∑ t ∈ range 0, ↑(GI s (QS r + t))) / Big - ↑0) = ∑ t ∈ range 0, (↑(f t) - QO r) * GR s (QS r + t)
    | zero => simp
    --> ih : ↑(∑ t ∈ range n, f t * GI s (QS r + t)) / Big - ↑(∑ t ∈ range n, f t) - QO r * ((∑ t ∈ range n, ↑(GI s (QS r + t))) / Big - ↑n) = ∑ t ∈ range n, (↑(f t) - QO r) * GR s (QS r + t)
    --> ⊢ ↑(∑ t ∈ range (n + 1), f t * GI s (QS r + t)) / Big - ↑(∑ t ∈ range (n + 1), f t) - QO r * ((∑ t ∈ range (n + 1), ↑(GI s (QS r + t))) / Big - ↑(n + 1)) = ∑ t ∈ range (n + 1), (↑(f t) - QO r) * GR s (QS r + t)
    | succ n ih => simp only [sum_range_succ]; rw [← ih, GR]; push_cast; /-> ⊢ (∑ x ∈ range n, ↑(f x) * ↑(GI s (QS r + x)) + ↑(f n) * ↑(GI s (QS r + n))) / Big - (∑ x ∈ range n, ↑(f x) + ↑(f n)) - QO r * ((∑ t ∈ range n, ↑(GI s (QS r + t)) + ↑(GI s (QS r + n))) / Big - (↑n + 1)) = (∑ x ∈ range n, ↑(f x) * ↑(GI s (QS r + x))) / Big - ∑ x ∈ range n, ↑(f x) - QO r * ((∑ t ∈ range n, ↑(GI s (QS r + t))) / Big - ↑n) + (↑(f n) - QO r) * (↑(GI s (QS r + n)) / Big - 1) -/ ring
  simp only [Y0, p, QH1, QM1]; rw [d (QH r), d (QM r)]; split_ifs with c
  --> c : r < nX
  --> ⊢ QC r * (∑ t ∈ range (QL r), (↑(QH r t) - QO r) * GR s (QS r + t) + (∑ t ∈ range (QL r), (↑(QM r t) - QO r) * GR s (QS r + t)) / 262144) = …
  · rw [sum_div, ← sum_add_distrib, mul_sum]; /-> ⊢ ∑ i ∈ range (QL r), QC r * ((↑(QH r i) - QO r) * GR s (QS r + i) + (↑(QM r i) - QO r) * GR s (QS r + i) / 262144) = … -/ exact rcg fun t m => by rw [QT, if_pos m, if_pos c]; /-> t : ℕ;  m : t < QL r  ⊢ QC r * ((↑(QH r t) - QO r) * GR s (QS r + t) + (↑(QM r t) - QO r) * GR s (QS r + t) / 262144) = QC r * (↑(QH r t) - QO r + (↑(QM r t) - QO r) / 262144) * GR s (QS r + t) -/ ring
  --> c : ¬r < nX  ⊢ QC r * (∑ t ∈ range (QL r), (↑(QH r t) - QO r) * GR s (QS r + t) + 0) = …
  · rw [add_zero, mul_sum]; /-> ⊢ ∑ i ∈ range (QL r), QC r * ((↑(QH r i) - QO r) * GR s (QS r + i)) = … -/ exact rcg fun t m => by rw [QT, if_pos m, if_neg c]; /-> t : ℕ;  m : t < QL r  ⊢ QC r * ((↑(QH r t) - QO r) * GR s (QS r + t)) = QC r * (↑(QH r t) - QO r + 0) * GR s (QS r + t) -/ ring
lemma Y3_eq (r q) : Y3 r q = ∑ s ∈ range (QL r), QT r s * ∑ t ∈ range (QL q), QT q t * GR (QS r + s) (QS q + t) := by
  simp only [← Y0_eq, Y3]; split_ifs; swap; /-> h✝ : ¬QS q ≤ QS r  ⊢ ∑ t ∈ range (QL r), QT r t * Y0 q (QS r + t) = ∑ t ∈ range (QL r), QT r t * Y0 q (QS r + t) -/ rfl
  --> h✝ : QS q ≤ QS r
  --> ⊢ ∑ t ∈ range (QL r), QT r t * Y1 q (QS r + t) = ∑ t ∈ range (QL r), QT r t * Y0 q (QS r + t)
  exact rcg fun t _ => by rw [Y1, if_pos (by omega)]
lemma Y3_comm (r q) : Y3 r q = Y3 q r := by simp only [Y3_eq, mul_sum]; rw [sum_comm]; sc; rw [GR_comm]; /-> x✝² : x✝³ ∈ range (QL q);  x✝ : x✝¹ ∈ range (QL r)  ⊢ QT r x✝¹ * (QT q x✝³ * GR (QS q + x✝³) (QS r + x✝¹)) = QT q x✝³ * (QT r x✝¹ * GR (QS q + x✝³) (QS r + x✝¹)) -/ ring
lemma GR_le (h : Facts) (z : ℕ → ℝ) : ∑ s ∈ range nF, z s * ∑ t ∈ range nF, z t * GH s t ≤ ∑ s ∈ range nF, z s * ∑ t ∈ range nF, z t * GR s t := by
  have B : 0 < Big := by norm_num [Big]
  have e : ∀ s < nF, ∀ t < nF, |GH s t + (if s = t then cE else 0) - GR s t| ≤ 0.5001 / Big := fun s a t b => by
    --> s : ℕ;  a : s < nF;  t : ℕ;  b : t < nF
    --> ⊢ |(GH s t + if s = t then cE else 0) - GR s t| ≤ 0.5001 / Big
    wlog l : t ≤ s
    --> this : Facts → ∀ (z : ℕ → ℝ), 0 < Big → ∀ s < nF, ∀ t < nF, t ≤ s → |(GH s t + if s = t then cE else 0) - GR s t| ≤ 0.5001 / Big
    --> l : ¬t ≤ s
    · have := this h z B t b s a (by omega); /-> this : |(GH t s + if t = s then cE else 0) - GR t s| ≤ 0.5001 / Big -/ rwa [← nv_nv, real_inner_comm, nv_nv, GR_comm, if_congr eq_comm rfl rfl] at this
    --> l : t ≤ s
    have p := ((F19 h).2.2.2.1 s a).2.2 t b
    --> p : 0 < GI s t
    have q : ∀ x, 0 < GQ x → |x - GQ x| ≤ 0.5001 := fun x => by simp only [GQ]; split_ifs with c; /-> x : ℝ;  c : |x - ↑(Fl 34 (x + 0.50001) 0 8589934592)| ≤ 0.5001  ⊢ 0 < Fl 34 (x + 0.50001) 0 8589934592 → |x - ↑(Fl 34 (x + 0.50001) 0 8589934592)| ≤ 0.5001 -/ exacts [fun _ => c, by simp]
    rw [GR]; rw [GI, max_eq_left l, min_eq_right l, GJ, if_pos l] at p ⊢
    --> p : 0 < GQ (((GH s t + if s = t then cE else 0) + 1) * Big)
    --> ⊢ |(GH s t + if s = t then cE else 0) - (↑(GQ (((GH s t + if s = t then cE else 0) + 1) * Big)) / Big - 1)| ≤ 0.5001 / Big
    rw [le_div_iff₀ B]; refine le_trans (le_of_eq ?_) (q _ p); generalize GQ _ = n
    --> n : ℕ  ⊢ |(GH s t + if s = t then cE else 0) - (↑n / Big - 1)| * Big = |… * Big - ↑n|
    conv_lhs => rhs; rw [← abs_of_pos B]
    --> ⊢ … * |Big| = …
    rw [← abs_mul]; congr 1; field_simp; /-> ⊢ (GH s t + if s = t then cE else 0) * Big - (↑n - Big) = Big * ((GH s t + if s = t then cE else 0) + 1) - ↑n -/ ring
  have A : ∑ s ∈ range nF, ∑ t ∈ range nF, z s * (z t * (GH s t + (if s = t then cE else 0) - GR s t)) ≤ ∑ s ∈ range nF, ∑ t ∈ range nF, (0.5001 / Big / 2 * (z s * z s) + 0.5001 / Big / 2 * (z t * z t)) :=
    rle fun s a => rle fun t b => by
      --> s : ℕ;  a : s < nF;  t : ℕ;  b : t < nF
      --> ⊢ z s * (z t * ((GH s t + if s = t then cE else 0) - GR s t)) ≤ 0.5001 / Big / 2 * (z s * z s) + 0.5001 / Big / 2 * (z t * z t)
      obtain ⟨x, y⟩ := abs_le.1 (e s a t b)
      --> x : -(0.5001 / Big) ≤ (GH s t + if s = t then cE else 0) - GR s t
      --> y : (GH s t + if s = t then cE else 0) - GR s t ≤ 0.5001 / Big
      nlinarith [mul_le_mul_of_nonneg_left x (sq_nonneg (z s - z t)), mul_le_mul_of_nonneg_left y (sq_nonneg (z s + z t))]
  simp +contextual only [mul_sub, mul_add, sum_sub_distrib, sum_add_distrib, ← mul_sum, mul_ite, mul_zero, sum_ite_eq, if_true, sum_const, card_range, nsmul_eq_mul] at A
  --> A : ∑ x ∈ range nF, z x * ∑ i ∈ range nF, z i * GH x i + ∑ x ∈ range nF, z x * (z x * cE) - ∑ x ∈ range nF, z x * ∑ i ∈ range nF, z i * GR x i ≤ 0.5001 / Big / 2 * ∑ i ∈ range nF, z i * (↑nF * z i) + 0.5001 / Big / 2 * (↑nF * ∑ i ∈ range nF, z i * z i)
  have : ∑ s ∈ range nF, z s * (z s * cE) = (∑ s ∈ range nF, z s * z s) * (nF * (0.5001 / Big)) := by simp only [sum_mul, mul_assoc, cE]
  simp only [mul_left_comm (z _) (nF : ℝ), ← mul_sum] at A; /-> A : … ≤ … + 0.5001 / Big / 2 * (↑nF * ∑ i ∈ range nF, z i * z i) -/ linarith
lemma PJ_comm (i j) : PJ i j = PJ j i := by
  rcases eq_or_ne i j with rfl | n; /-> ⊢ PJ i i = PJ i i -/ rfl
  --> n : i ≠ j
  simp only [PJ, and_comm (a := nX ≤ i), mul_comm (YI i _), mul_comm (YR i _), n, n.symm, if_false, sub_right_comm _ (YJ i) (YJ j)]
lemma PJ_le (h : Facts) (e : ℕ → ℝ) : QF nR PJ e ≤ ∑ p ∈ range nX, (∑ r ∈ range nR, e r * YR r p) * ∑ r ∈ range nR, e r * YR r p := by
  have b : ∀ r < nR, nX ≤ r → ∀ p < nX, |YR r p - (YI r p / 67108864 - 4)| ≤ 0.00000001 := fun r a b p c => by
    --> r : ℕ;  a : r < nR;  b : nX ≤ r;  p : ℕ;  c : p < nX  ⊢ |YR r p - (↑(YI r p) / 67108864 - 4)| ≤ 1e-8
    obtain ⟨k, rfl⟩ := Nat.exists_eq_add_of_le b; /-> k : ℕ;  a : nX + k < nR;  b : nX ≤ nX + k  ⊢ |YR (nX + k) p - (↑(YI (nX + k) p) / 67108864 - 4)| ≤ 1e-8 -/ exact (F19 h).2.1.2 k (by omega) p c
  obtain ⟨z, hz⟩ : ∃ z : ℕ → ℝ, ∀ i, z i = if nX ≤ i then e i * e i else 0 := ⟨_, fun _ => rfl⟩
  have zn : ∀ i, 0 ≤ z i := fun i => by rw [hz]; split_ifs; /-> i : ℕ;  h✝ : nX ≤ i  ⊢ 0 ≤ e i * e i -/ exacts [mul_self_nonneg _, le_rfl]
  have yn : ∀ i, 0 ≤ YL i := fun i => by unfold YL; /-> i : ℕ  ⊢ 0 ≤ if nX ≤ i then ∑ p ∈ range nX, 1e-8 * (|YR i p| + 1e-8) else 0 -/ positivity
  have A : QF nR PJ e ≤ ∑ i ∈ range nR, ∑ j ∈ range nR, (∑ p ∈ range nX, e i * YR i p * (e j * YR j p) + 1 / 2 * (z i * (YL i + YL j)) + 1 / 2 * (z j * (YL j + YL i)) - if i = j then z i * (nR * YL i + YT) else 0) :=
    rle fun i mi => rle fun j mj => by
      --> i : ℕ;  mi : i < nR;  j : ℕ;  mj : j < nR
      --> ⊢ e i * PJ i j * e j ≤ ∑ p ∈ range nX, e i * YR i p * (e j * YR j p) + 1 / 2 * (z i * (YL i + YL j)) + 1 / 2 * (z j * (YL j + YL i)) - if i = j then z i * (↑nR * YL i + YT) else 0
      simp only [mul_mul_mul_comm (e i) _ (e j), ← mul_sum]
      --> ⊢ e i * PJ i j * e j ≤ e i * e j * ∑ i_1 ∈ range nX, YR i i_1 * YR j i_1 + 1 / 2 * (z i * (YL i + YL j)) + 1 / 2 * (z j * (YL j + YL i)) - …
      by_cases c : nX ≤ i ∧ nX ≤ j
      --> c : nX ≤ i ∧ nX ≤ j
      · have k : |((∑ p ∈ range nX, YI i p * YI j p : ℕ) : ℝ) / 4503599627370496 - YJ i - YJ j - ∑ p ∈ range nX, YR i p * YR j p| ≤ YL i + YL j := by
          simp only [YL, if_pos c.1, if_pos c.2, YJ, Nat.cast_sum, Nat.cast_mul, sum_div, ← sum_sub_distrib, ← sum_add_distrib]
          --> ⊢ |∑ x ∈ range nX, (↑(YI i x) * ↑(YI j x) / 4503599627370496 - (↑(YI i x) / 16777216 - 8) - (↑(YI j x) / 16777216 - 8) - YR i x * YR j x)| ≤ ∑ x ∈ range nX, (1e-8 * (|YR i x| + 1e-8) + 1e-8 * (|YR j x| + 1e-8))
          refine (abs_sum_le_sum_abs _ _).trans (rle fun p m => ?_)
          --> p : ℕ;  m : p < nX
          --> ⊢ |↑(YI i p) * ↑(YI j p) / 4503599627370496 - (↑(YI i p) / 16777216 - 8) - (↑(YI j p) / 16777216 - 8) - YR i p * YR j p| ≤ 1e-8 * (|YR i p| + 1e-8) + 1e-8 * (|YR j p| + 1e-8)
          have x := b i mi c.1 p m; have y := b j mj c.2 p m
          --> x : |YR i p - (↑(YI i p) / 67108864 - 4)| ≤ 1e-8;  y : |YR j p - (↑(YI j p) / 67108864 - 4)| ≤ 1e-8
          rw [show (YI i p : ℝ) * YI j p / 4503599627370496 - (YI i p / 16777216 - 8) - (YI j p / 16777216 - 8) - YR i p * YR j p =
            -(YR i p * (YR j p - (YI j p / 67108864 - 4))) + -(YR j p * (YR i p - (YI i p / 67108864 - 4))) + (YR i p - (YI i p / 67108864 - 4)) * (YR j p - (YI j p / 67108864 - 4)) by ring]
          --> ⊢ |-(YR i p * (YR j p - (↑(YI j p) / 67108864 - 4))) + -(YR j p * (YR i p - (↑(YI i p) / 67108864 - 4))) + (YR i p - (↑(YI i p) / 67108864 - 4)) * (YR j p - (↑(YI j p) / 67108864 - 4))| ≤ …
          refine (abs_add_three _ _ _).trans ?_; simp only [abs_neg, abs_mul]; grw [x, y]; /-> ⊢ |YR i p| * 1e-8 + |YR j p| * 1e-8 + 1e-8 * 1e-8 ≤ 1e-8 * (|YR i p| + 1e-8) + 1e-8 * (|YR j p| + 1e-8) -/ linarith
        rw [PJ, if_pos c, hz, hz, if_pos c.1, if_pos c.2]
        --> ⊢ e i * (↑(∑ p ∈ range nX, YI i p * YI j p) / 4503599627370496 - YJ i - YJ j - if i = j then ↑nR * YL i + YT else 0) * e j ≤ … + 1 / 2 * (e i * e i * (YL i + YL j)) + 1 / 2 * (e j * e j * (YL j + YL i)) - if i = j then e i * e i * (↑nR * YL i + YT) else 0
        have x := mul_le_mul_of_nonneg_left (abs_le.1 k).1 (sq_nonneg (e i - e j)); have y := mul_le_mul_of_nonneg_left (abs_le.1 k).2 (sq_nonneg (e i + e j))
        --> x : (e i - e j) ^ 2 * -(YL i + YL j) ≤ (e i - e j) ^ 2 * (↑(∑ p ∈ range nX, YI i p * YI j p) / 4503599627370496 - YJ i - YJ j - ∑ p ∈ range nX, YR i p * YR j p)
        --> y : (e i + e j) ^ 2 * (↑(∑ p ∈ range nX, YI i p * YI j p) / 4503599627370496 - YJ i - YJ j - ∑ p ∈ range nX, YR i p * YR j p) ≤ (e i + e j) ^ 2 * (YL i + YL j)
        split_ifs with q; subst q; linarith; /-> q : ¬i = j  ⊢ e i * (… - 0) * e j ≤ … - 0 -/ linarith
      --> c : ¬(nX ≤ i ∧ nX ≤ j)
      · rw [PJ, if_neg c, show (if i = j then z i * (nR * YL i + YT) else 0) = 0 from ite_eq_right_iff.2 fun q => by rw [hz, if_neg (by omega), zero_mul]]
        --> ⊢ (e i * ∑ p ∈ range nX, YR i p * YR j p) * e j ≤ … - 0
        linarith [mul_nonneg (zn i) (add_nonneg (yn i) (yn j)), mul_nonneg (zn j) (add_nonneg (yn j) (yn i))]
  simp only [sum_sub_distrib, sum_add_distrib] at A; rw [sum_comm (f := fun i j => 1 / 2 * (z j * (YL j + YL i)))] at A
  --> A : QF nR PJ e ≤ ∑ x ∈ range nR, ∑ x_1 ∈ range nR, ∑ p ∈ range nX, e x * YR x p * (e x_1 * YR x_1 p) + ∑ x ∈ range nR, ∑ x_1 ∈ range nR, 1 / 2 * (z x * (YL x + YL x_1)) + ∑ y ∈ range nR, ∑ x ∈ range nR, 1 / 2 * (z y * (YL y + YL x)) - ∑ x ∈ range nR, ∑ x_1 ∈ range nR, if x = x_1 then z x * (↑nR * YL x + YT) else 0
  have s : ∀ i, ∑ j ∈ range nR, 1 / 2 * (z i * (YL i + YL j)) = 1 / 2 * (z i * (nR * YL i + YT)) := fun i => by rw [← mul_sum, ← mul_sum, sum_add_distrib]; /-> i : ℕ  ⊢ 1 / 2 * (z i * (∑ x ∈ range nR, YL i + ∑ x ∈ range nR, YL x)) = 1 / 2 * (z i * (↑nR * YL i + YT)) -/ simp [YT]
  simp +contextual only [s, sum_ite_eq, if_true] at A; rw [← mul_sum] at A
  --> A : QF nR PJ e ≤ … + 1 / 2 * ∑ i ∈ range nR, z i * (↑nR * YL i + YT) + 1 / 2 * ∑ i ∈ range nR, z i * (↑nR * YL i + YT) - ∑ x ∈ range nR, z x * (↑nR * YL x + YT)
  simp only [sum_mul_sum]; simp only [sum_comm (s := range nX)]; /-> ⊢ QF nR PJ e ≤ ∑ x ∈ range nR, ∑ y ∈ range nR, ∑ x_1 ∈ range nX, e x * YR x x_1 * (e y * YR y x_1) -/ linarith
lemma fin_le (h : Facts) (w : L) (o : ∀ p < nX, TT (xx p) w + cP * ip (xx p) w = 0) (e : ℕ → ℝ) : 0 ≤ cH * TT w w + 2 * ∑ r ∈ range nR, e r * ip (RW r) w +
    QF nR (fun i j => if i < nX ∧ j < nX then (H3 i j + H3 j i) / 2 else if i = j then 1 else 0) e := by
  obtain ⟨p, ⟨pl, -⟩, rg, nm, P⟩ := F19 h
  --> p : 0 < cI;  pl : 0 < cL;  rg : ∀ r < nR, QS r + QL r ≤ nF
  --> nm : ∀ s < nF, 0 < NM s ∧ GH s s ≤ 1 ∧ ∀ t < nF, 0 < GI s t
  --> P : psd nR fun i j => if j < i then 2 * FM i j else if i = j then FM i j else 0
  have yr : ∀ r p, YR r p = inner ℝ (RV r) (nx p) := fun r p => by rw [RV, il]; simp only [nv, real_inner_smul_left, RQ_eq]; /-> r p : ℕ  ⊢ YR r p = ∑ x ∈ range (QL r), QT r x * (NM (QS r + x) * RQ p (QS r + x)) -/ rfl
  have A : 0 ≤ QF nR FM e := (P e).trans_eq (by
    --> ⊢ ∑ i ∈ range nR, ∑ j ∈ range nR, e i * (fun i j => if j < i then 2 * FM i j else if i = j then FM i j else 0) i j * e j = QF nR FM e
    rw [QF, tri (f := fun i j => e i * FM i j * e j) _ fun i j => by
      --> i j : ℕ  ⊢ e i * FM i j * e j = e j * FM j i * e i
      simp only [FM, Y3_comm i j, and_comm (a := i < nX), eq_comm (a := i), add_comm (H3 i j), PJ_comm i j]; /-> ⊢ e i * (((if j < nX ∧ i < nX then (H3 j i + H3 i j) / 2 else if j = i then 1.0 else 0) - if j = i then cL else 0) - (Y3 j i - PJ j i) / cI) * e j = e j * (((if j < nX ∧ i < nX then (H3 j i + H3 i j) / 2 else if j = i then 1.0 else 0) - if j = i then cL else 0) - (Y3 j i - PJ j i) / cI) * e i -/ ring]
    --> ⊢ … = ∑ i ∈ range nR, (e i * FM i i * e i + 2 * ∑ j ∈ range i, e i * FM i j * e j)
    refine rcg fun i m => ?_
    --> i : ℕ;  m : i < nR  ⊢ … = e i * FM i i * e i + …
    obtain ⟨k, hk⟩ := Nat.exists_eq_add_of_le m
    --> k : ℕ;  hk : nR = i.succ + k
    rw [hk, sum_range_add, sum_range_succ, sum_eq_zero (s := range k) fun j _ => by simp only; rw [if_neg (by omega), if_neg (by omega)]; simp, add_zero, add_comm, mul_sum]
    --> ⊢ e i * … i i * e i + ∑ x ∈ range i, e i * (fun i j => if j < i then 2 * FM i j else if i = j then FM i j else 0) i x * e x = e i * FM i i * e i + ∑ i_1 ∈ range i, 2 * (e i * FM i i_1 * e i_1)
    exact congrArg₂ _ (by simp) (rcg fun j l => by simp only [if_pos l]; /-> j : ℕ;  l : j < i  ⊢ e i * (2 * FM i j) * e j = 2 * (e i * FM i j * e j) -/ ring))
  have B : QF nR FM e = QF nR (fun i j => if i < nX ∧ j < nX then (H3 i j + H3 j i) / 2 else if i = j then 1 else 0) e - QF nR (fun i j => if i = j then cL else 0) e -
      (QF nR Y3 e - QF nR PJ e) / cI := by
    simp only [← sum_sub_distrib, sum_div (range nR), QF]
    --> ⊢ ∑ i ∈ range nR, ∑ j ∈ range nR, e i * FM i j * e j = ∑ x ∈ range nR, ∑ x_1 ∈ range nR, ((e x * if x < nX ∧ x_1 < nX then (H3 x x_1 + H3 x_1 x) / 2 else if x = x_1 then 1 else 0) * e x_1 - (e x * if x = x_1 then cL else 0) * e x_1 - (e x * Y3 x x_1 * e x_1 - e x * PJ x x_1 * e x_1) / cI)
    refine rcg fun i _ => rcg fun j _ => ?_
    --> i : ℕ;  x✝¹ : i < nR;  j : ℕ;  x✝ : j < nR
    --> ⊢ e i * FM i j * e j = (e i * if i < nX ∧ j < nX then (H3 i j + H3 j i) / 2 else if i = j then 1 else 0) * e j - (e i * if i = j then cL else 0) * e j - (e i * Y3 i j * e j - e i * PJ i j * e j) / cI
    simp only [FM, one0]; /-> ⊢ e i * (((if i < nX ∧ j < nX then (H3 i j + H3 j i) / 2 else if i = j then 1 else 0) - if i = j then cL else 0) - (Y3 i j - PJ i j) / cI) * e j = … -/ ring
  have J := PJ_le h e; simp only [yr, ← il] at J
  --> J : QF nR PJ e ≤ ∑ x ∈ range nX, inner ℝ (∑ i ∈ range nR, e i • RV i) (nx x) * inner ℝ (∑ i ∈ range nR, e i • RV i) (nx x)
  have C : inner ℝ (∑ r ∈ range nR, e r • RV r) (∑ r ∈ range nR, e r • RV r) ≤ QF nR Y3 e := by
    obtain ⟨z, hz⟩ : ∃ z : ℕ → ℝ, ∀ f : ℕ → ℝ, ∑ s ∈ range nF, z s * f s = ∑ r ∈ range nR, e r * ∑ t ∈ range (QL r), QT r t * f (QS r + t) :=
      ⟨fun s => ∑ r ∈ range nR, e r * if QS r ≤ s ∧ s < QS r + QL r then QT r (s - QS r) else 0, fun f => by
        --> f : ℕ → ℝ
        --> ⊢ ∑ s ∈ range nF, (fun s => ∑ r ∈ range nR, e r * if QS r ≤ s ∧ s < QS r + QL r then QT r (s - QS r) else 0) s * f s = ∑ r ∈ range nR, e r * ∑ t ∈ range (QL r), QT r t * f (QS r + t)
        simp only [sum_mul]; rw [sum_comm]; /-> ⊢ ∑ y ∈ range nR, ∑ x ∈ range nF, (e y * if QS y ≤ x ∧ x < QS y + QL y then QT y (x - QS y) else 0) * f x = … -/ exact rcg fun r m => by simp only [mul_assoc, ← mul_sum, ite_mul, zero_mul, win (rg r m), Nat.add_sub_cancel_left]⟩
    have := GR_le h z; simp only [hz] at this
    --> this : ∑ r ∈ range nR, e r * ∑ t ∈ range (QL r), QT r t * ∑ r_1 ∈ range nR, e r_1 * ∑ t_1 ∈ range (QL r_1), QT r_1 t_1 * GH (QS r + t) (QS r_1 + t_1) ≤ ∑ r ∈ range nR, e r * ∑ t ∈ range (QL r), QT r t * ∑ r_1 ∈ range nR, e r_1 * ∑ t_1 ∈ range (QL r_1), QT r_1 t_1 * GR (QS r + t) (QS r_1 + t_1)
    refine le_trans (le_of_eq ?_) (this.trans_eq (rcg fun r _ => ?_))
    --> ⊢ … = ∑ r ∈ range nR, e r * ∑ t ∈ range (QL r), QT r t * ∑ r_1 ∈ range nR, e r_1 * ∑ t_1 ∈ range (QL r_1), QT r_1 t_1 * GH (QS r + t) (QS r_1 + t_1)
    · simp only [RV, il]; /-> ⊢ ∑ x ∈ range nR, e x * ∑ i ∈ range (QL x), QT x i * inner ℝ (nv (QS x + i)) (∑ r ∈ range nR, e r • ∑ t ∈ range (QL r), QT r t • nv (QS r + t)) = … -/ simp only [ir, nv_nv]
    --> r : ℕ;  x✝ : r < nR
    --> ⊢ e r * ∑ t ∈ range (QL r), QT r t * ∑ r_1 ∈ range nR, e r_1 * ∑ t_1 ∈ range (QL r_1), QT r_1 t_1 * GR (QS r + t) (QS r_1 + t_1) = ∑ j ∈ range nR, e r * Y3 r j * e j
    · simp only [Y3_eq, mul_sum, sum_mul]; rw [sum_comm]; sc; /-> x✝⁴ : x✝⁵ ∈ range nR;  x✝² : x✝³ ∈ range (QL r);  x✝ : x✝¹ ∈ range (QL x✝⁵)  ⊢ e r * (QT r x✝³ * (e x✝⁵ * (QT x✝⁵ x✝¹ * GR (QS r + x✝³) (QS x✝⁵ + x✝¹)))) = e r * (QT r x✝³ * (QT x✝⁵ x✝¹ * GR (QS r + x✝³) (QS x✝⁵ + x✝¹))) * e x✝⁵ -/ ring
  have D : 2 * inner ℝ (∑ r ∈ range nR, e r • RV r) (emb w) ≤ 2 * ∑ r ∈ range nR, e r * ip (RW r) w + QF nR (fun i j => if i = j then cL else 0) e + (cH - cI) * TT w w := by
    rw [cI, sub_sub_cancel, il, QF, mul_sum, mul_sum, sum_mul, ← sum_add_distrib, ← sum_add_distrib]; refine rle fun r m => ?_
    --> r : ℕ;  m : r < nR
    --> ⊢ 2 * (e r * inner ℝ (RV r) (emb w)) ≤ 2 * (e r * (ip (RW r)) w) + ∑ j ∈ range nR, (e r * if r = j then cL else 0) * e j + QE r ^ 2 / cL * (TT w) w
    have a : ip (RW r) w = ∑ t ∈ range (QL r), QY r t * ip (FN (QS r + t)) w := by unfold RW QL QY QS row; /-> ⊢ (ip (if r < nX then ∑ s ∈ range nS, B2 r s • FN s else ∑ t ∈ range (RL (r - nX)), FD (RP (r - nX) + t) • FN (RS (r - nX) + t))) w = ∑ t ∈ range (if r < nX then nS else RL (r - nX)), (if r < nX then B2 r t else FD (RP (r - nX) + t)) * (ip (FN ((if r < nX then 0 else RS (r - nX)) + t))) w -/ split_ifs <;> simp
    have b : |ip (RW r) w - inner ℝ (RV r) (emb w)| ≤ QE r * ‖emb w‖ := by
      rw [a, RV, il, ← sum_sub_distrib, QE, sum_mul]; refine (abs_sum_le_sum_abs _ _).trans (rle fun t l => ?_)
      --> t : ℕ;  l : t < QL r
      --> ⊢ |QY r t * (ip (FN (QS r + t))) w - QT r t * inner ℝ (nv (QS r + t)) (emb w)| ≤ |QY r t / NM (QS r + t) - QT r t| * ‖emb w‖
      obtain ⟨x, y, -⟩ := nm (QS r + t) (by have := rg r m; /-> this : QS r + QL r ≤ nF  ⊢ QS r + t < nF -/ omega)
      --> x : 0 < NM (QS r + t);  y : GH (QS r + t) (QS r + t) ≤ 1
      rw [← nv_nv, real_inner_self_eq_norm_sq, sq_le_one_iff_abs_le_one, abs_norm] at y
      --> y : ‖nv (QS r + t)‖ ≤ 1
      rw [show QY r t * ip (FN (QS r + t)) w = QY r t / NM (QS r + t) * inner ℝ (nv (QS r + t)) (emb w) by rw [nv, real_inner_smul_left, FN_du _ w]; field_simp, ← sub_mul, abs_mul]
      --> ⊢ |QY r t / NM (QS r + t) - QT r t| * |inner ℝ (nv (QS r + t)) (emb w)| ≤ …
      exact mul_le_mul_of_nonneg_left ((abs_real_inner_le_norm _ _).trans (mul_le_of_le_one_left (norm_nonneg _) y)) (abs_nonneg _)
    have c := pow_le_pow_left₀ (abs_nonneg _) b 2
    --> c : |(ip (RW r)) w - inner ℝ (RV r) (emb w)| ^ 2 ≤ (QE r * ‖emb w‖) ^ 2
    rw [sq_abs, mul_pow, ← real_inner_self_eq_norm_sq, emb_in] at c
    --> c : ((ip (RW r)) w - inner ℝ (RV r) (emb w)) ^ 2 ≤ QE r ^ 2 * (TT w) w
    rw [show ∑ j ∈ range nR, e r * (if r = j then cL else 0) * e j = e r * cL * e r by simp [m], ← sub_le_iff_le_add', div_mul_eq_mul_div, le_div_iff₀ pl]
    --> ⊢ (2 * (e r * inner ℝ (RV r) (emb w)) - (2 * (e r * (ip (RW r)) w) + e r * cL * e r)) * cL ≤ QE r ^ 2 * (TT w) w
    nlinarith [sq_nonneg (ip (RW r) w - inner ℝ (RV r) (emb w) + e r * cL)]
  generalize ∑ r ∈ range nR, e r • RV r = V at *
  --> V : HS;  J : QF nR PJ e ≤ ∑ x ∈ range nX, inner ℝ V (nx x) * inner ℝ V (nx x)
  --> C : inner ℝ V V ≤ QF nR Y3 e;  D : 2 * inner ℝ V (emb w) ≤ …
  obtain ⟨c, hc⟩ : ∃ c : ℕ → ℝ, ∀ p, inner ℝ V (nx p) = c p := ⟨_, fun _ => rfl⟩
  obtain ⟨n, hn⟩ : ∃ n, n = ∑ p ∈ range nX, c p • nx p := ⟨_, rfl⟩
  have T : inner ℝ n n ≤ ∑ p ∈ range nX, c p * c p := by
    rw [← sub_nonneg]; refine ((F18 h).2.2 c).trans_eq ?_
    --> ⊢ ∑ i ∈ range nX, ∑ j ∈ range nX, c i * (fun p r => (if p = r then 1.0 else 0) - ∑ q ∈ range nP, XC p q * K2 r q) i j * c j = ∑ p ∈ range nX, c p * c p - inner ℝ n n
    rw [hn, il, ← sum_sub_distrib]; refine rcg fun p m => ?_
    --> p : ℕ;  m : p < nX
    --> ⊢ ∑ j ∈ range nX, c p * … p j * c j = c p * c p - c p * inner ℝ (nx p) (∑ p ∈ range nX, c p • nx p)
    simp only [ir, ← nx_nx, mul_sub, sub_mul, sum_sub_distrib, mul_sum]; /-> ⊢ ∑ x ∈ range nX, (c p * if p = x then 1.0 else 0) * c x - ∑ x ∈ range nX, c p * inner ℝ (nx p) (nx x) * c x = c p * c p - ∑ i ∈ range nX, c p * (c i * inner ℝ (nx p) (nx i)) -/ refine congrArg₂ _ (by simp [one0, m]) (by sc; /-> x✝ : x✝¹ ∈ range nX  ⊢ c p * inner ℝ (nx p) (nx x✝¹) * c x✝¹ = c p * (c x✝¹ * inner ℝ (nx p) (nx x✝¹)) -/ ring)
  have E := real_inner_self_nonneg (x := V - n + cI • emb w)
  --> E : 0 ≤ inner ℝ (V - n + cI • emb w) (V - n + cI • emb w)
  have r : inner ℝ V n = ∑ p ∈ range nX, c p * c p := by simp only [hn, ir, hc]
  have z : inner ℝ n (emb w) = 0 := by rw [hn, il]; /-> ⊢ ∑ i ∈ range nX, c i * inner ℝ (nx i) (emb w) = 0 -/ exact sum_eq_zero fun p m => by rw [nx_emb, o p (mem_range.1 m), mul_zero]
  rw [real_inner_add_add_self, real_inner_sub_sub_self, real_inner_smul_right, real_inner_smul_right, real_inner_smul_left, inner_sub_left, z, r, emb_in] at E
  --> E : 0 ≤ inner ℝ V V - 2 * ∑ p ∈ range nX, c p * c p + inner ℝ n n + 2 * (cI * (inner ℝ V (emb w) - 0)) + cI * (cI * (TT w) w)
  simp only [hc] at J; rw [B, sub_nonneg, div_le_iff₀ p] at A
  --> A : QF nR Y3 e - QF nR PJ e ≤ (QF nR (fun i j => if i < nX ∧ j < nX then (H3 i j + H3 j i) / 2 else if i = j then 1 else 0) e - QF nR (fun i j => if i = j then cL else 0) e) * cI
  --> J : QF nR PJ e ≤ ∑ x ∈ range nX, c x * c x
  refine nonneg_of_mul_nonneg_right ?_ p; /-> ⊢ 0 ≤ cI * (… + …) -/ linarith [mul_le_mul_of_nonneg_left D p.le]
lemma body (h : Facts) (v : L) : 0 ≤ cT * TT v v + cK * ip v v - ip (VG * v) v + ∑ b ∈ range nB, QB b v + QV v + QB (nB + 1) v := by
  obtain ⟨c, o⟩ := proj_ex (F18 h).2.1 v
  --> c : ℕ → ℝ;  o : ∀ p < nX, (TT (xx p)) (v - XX c) + cP * (ip (xx p)) (v - XX c) = 0
  obtain ⟨w, rfl⟩ : ∃ w, v = XX c + w := ⟨v - XX c, by abel⟩
  --> ⊢ 0 ≤ cT * (TT (XX c + w)) (XX c + w) + cK * (ip (XX c + w)) (XX c + w) - (ip (VG * (XX c + w))) (XX c + w) + ∑ b ∈ range nB, QB b (XX c + w) + QV (XX c + w) + QB (nB + 1) (XX c + w)
  rw [add_sub_cancel_left] at o
  --> o : ∀ p < nX, (TT (xx p)) w + cP * (ip (xx p)) w = 0
  have O : TT (XX c) w = -cP * ip (XX c) w := by rw [XX, bl, bl, mul_sum]; /-> ⊢ ∑ i ∈ range nX, c i * (TT (xx i)) w = ∑ i ∈ range nX, -cP * (c i * (ip (xx i)) w) -/ exact rcg fun p m => by linear_combination c p * o p m
  have A := fin_le h w o fun r => if r < nX then c r else -ip (row (r - nX)) w
  --> A : 0 ≤ cH * (TT w) w + 2 * ∑ r ∈ range nR, (if r < nX then c r else -(ip (row (r - nX))) w) * (ip (RW r)) w + QF nR (fun i j => if i < nX ∧ j < nX then (H3 i j + H3 j i) / 2 else if i = j then 1 else 0) fun r => if r < nX then c r else -(ip (row (r - nX))) w
  have a1 : ∑ r ∈ range nR, (if r < nX then c r else -ip (row (r - nX)) w) * ip (RW r) w = ∑ p ∈ range nX, c p * ∑ s ∈ range nS, B2 p s * ip (FN s) w + ∑ r ∈ range (iC + nC), -ip (row r) w ^ 2 := by
    rw [nR, sum_range_add]; /-> ⊢ ∑ x ∈ range nX, (if x < nX then c x else -(ip (row (x - nX))) w) * (ip (RW x)) w + ∑ x ∈ range (iC + nC), (if nX + x < nX then c (nX + x) else -(ip (row (nX + x - nX))) w) * (ip (RW (nX + x))) w = … -/ exact congrArg₂ _ (rcg fun p m => by simp [RW, m]) (rcg fun r _ => by simp [RW, pow_two])
  have a2 : QF nR (fun i j => if i < nX ∧ j < nX then (H3 i j + H3 j i) / 2 else if i = j then 1 else 0) (fun r => if r < nX then c r else -ip (row (r - nX)) w) =
      ∑ p ∈ range nX, ∑ r ∈ range nX, (c p * (c r * H3 p r) / 2 + c r * (c p * H3 r p) / 2) + ∑ r ∈ range (iC + nC), ip (row r) w ^ 2 := by
    rw [QF, nR]; generalize iC + nC = n; simp only [sum_range_add]; refine congrArg₂ _ (rcg fun p m => ?_) (rcg fun r m => ?_)
    --> n p : ℕ;  m : p < nX  ⊢ (long)
    · rw [sum_eq_zero (s := range n) fun j _ => by simp [show p ≠ nX + j by omega], add_zero]; /-> ⊢ (∑ j ∈ range nX, ((if p < nX then c p else -(ip (row (p - nX))) w) * if p < nX ∧ j < nX then (H3 p j + H3 j p) / 2 else if p = j then 1 else 0) * if j < nX then c j else -(ip (row (j - nX))) w) = … -/ exact rcg fun r l => by simp [m, l]; /-> r : ℕ;  l : r < nX  ⊢ c p * ((H3 p r + H3 r p) / 2) * c r = c p * (c r * H3 p r) / 2 + c r * (c p * H3 r p) / 2 -/ ring
    --> n r : ℕ;  m : r < n  ⊢ (long)
    · rw [sum_eq_zero fun j l => by rw [mem_range] at l; simp [show nX + r ≠ j by omega]]; /-> ⊢ (0 + ∑ x ∈ range n, ((if nX + r < nX then c (nX + r) else -(ip (row (nX + r - nX))) w) * if nX + r < nX ∧ nX + x < nX then (H3 (nX + r) (nX + x) + H3 (nX + x) (nX + r)) / 2 else if nX + r = nX + x then 1 else 0) * if nX + x < nX then c (nX + x) else -(ip (row (nX + x - nX))) w) = (ip (row r)) w ^ 2 -/ simp [m, pow_two]
  have a3 : ∑ p ∈ range nX, ∑ r ∈ range nX, (c p * (c r * H3 p r) / 2 + c r * (c p * H3 r p) / 2) = ∑ p ∈ range nX, c p * ∑ r ∈ range nX, c r * H3 p r := by
    simp only [sum_add_distrib, ← sum_div, mul_sum]; rw [sum_comm (f := fun p r => c r * (c p * H3 r p))]; /-> ⊢ (∑ i ∈ range nX, ∑ i_1 ∈ range nX, c i * (c i_1 * H3 i i_1)) / 2 + (∑ y ∈ range nX, ∑ x ∈ range nX, c y * (c x * H3 y x)) / 2 = ∑ x ∈ range nX, ∑ i ∈ range nX, c x * (c i * H3 x i) -/ ring
  have a4 : ∀ p, ∑ r ∈ range nX, c r * H3 p r = ∑ r ∈ range nX, c r * ∑ q ∈ range nP, XC p q * H2 r q + ∑ s ∈ range nS, (B1 p s + XG p s) * ip (FN s) (XX c) := fun p => by
    --> p : ℕ
    --> ⊢ ∑ r ∈ range nX, c r * H3 p r = ∑ r ∈ range nX, c r * ∑ q ∈ range nP, XC p q * H2 r q + ∑ s ∈ range nS, (B1 p s + XG p s) * (ip (FN s)) (XX c)
    simp only [H3, mul_add, sum_add_distrib, XX, br, RR_eq]; refine congrArg _ ?_; simp only [mul_sum]; rw [sum_comm]; sc; /-> x✝² : x✝³ ∈ range nS;  x✝ : x✝¹ ∈ range nX  ⊢ c x✝¹ * ((B1 p x✝³ + XG p x✝³) * RR x✝¹ x✝³) = (B1 p x✝³ + XG p x✝³) * (c x✝¹ * RR x✝¹ x✝³) -/ ring
  have B := blk_le h c w; have C := val_le h c w _ rfl; have D := loc_le h c w; have E := crude h w
  --> B : ∑ p ∈ range nX, c p * ∑ s ∈ range nS, B1 p s * ((ip (FN s)) (XX c) + 2 * (ip (FN s)) w) ≤ ∑ b ∈ range (nB + 2), QB b (XX c + w) + ∑ r ∈ range iC, (ip (row r)) w ^ 2
  --> C : QB nB (XX c + w) + ∑ p ∈ range nX, c p * ∑ s ∈ range nS, XG p s * (ip (FN s)) (XX c + w) ≤ QV (XX c + w) + ∑ i ∈ range (vNH 0), WE i * (ip (vl i * w)) (vl i * w) + eW * (TT w) w
  --> D : ∑ p ∈ range nX, c p * ∑ r ∈ range nX, c r * ∑ q ∈ range nP, XC p q * H2 r q - 2 * ∑ p ∈ range nX, c p * ∑ q ∈ range nP, XC p q * (ip (FN q)) w ≤ cT * (TT (XX c)) (XX c) + cK * (ip (XX c)) (XX c) - (ip (VG * XX c)) (XX c) + 2 * ((cK - cT * cP) * (ip (XX c)) w - (ip (VG * XX c)) w) + eV * (TT w) w
  --> E : (ip (VG * w)) w + ∑ i ∈ range (vNH 0), WE i * (ip (vl i * w)) (vl i * w) ≤ cK * (ip w) w + cD * (TT w) w + ∑ r ∈ range nC, (ip (row (iC + r))) w ^ 2
  rw [a1, a2, a3, sum_neg_distrib, sum_range_add, cH] at A
  --> A : 0 ≤ (cT - cD - eV - eW) * (TT w) w + 2 * (∑ p ∈ range nX, c p * ∑ s ∈ range nS, B2 p s * (ip (FN s)) w + -(∑ x ∈ range iC, (ip (row x)) w ^ 2 + ∑ x ∈ range nC, (ip (row (iC + x))) w ^ 2)) + (∑ p ∈ range nX, c p * ∑ r ∈ range nX, c r * H3 p r + (∑ x ∈ range iC, (ip (row x)) w ^ 2 + ∑ x ∈ range nC, (ip (row (iC + x))) w ^ 2))
  rw [sum_range_succ, sum_range_succ] at B
  --> B : … ≤ ∑ x ∈ range nB, QB x (XX c + w) + QB nB (XX c + w) + QB (nB + 1) (XX c + w) + ∑ r ∈ range iC, (ip (row r)) w ^ 2
  simp only [a4, B2, sub_mul, add_mul, sum_sub_distrib, sum_add_distrib, pre (F12 h).2.1, mul_add, mul_sub, div_mul_eq_mul_div, ← sum_div, ← mul_div_assoc, map_add,
    mul_left_comm _ (2:ℝ), ← mul_sum _ _ (2:ℝ), LinearMap.add_apply] at A B C ⊢
  --> B : ∑ x ∈ range nX, c x * ∑ x_1 ∈ range nS, B1 x x_1 * (ip (FN x_1)) (XX c) + 2 * ∑ i ∈ range nX, c i * ∑ i_1 ∈ range nS, B1 i i_1 * (ip (FN i_1)) w ≤ …
  --> C : QB nB (XX c + w) + (∑ x ∈ range nX, c x * ∑ x_1 ∈ range nS, XG x x_1 * (ip (FN x_1)) (XX c) + ∑ x ∈ range nX, c x * ∑ x_1 ∈ range nS, XG x x_1 * (ip (FN x_1)) w) ≤ …
  --> ⊢ 0 ≤ cT * (TT (XX c)) (XX c) + cT * (TT w) (XX c) + (cT * (TT (XX c)) w + cT * (TT w) w) + (cK * (ip (XX c)) (XX c) + cK * (ip w) (XX c) + (cK * (ip (XX c)) w + cK * (ip w) w)) - ((ip (VG * XX c)) (XX c) + (ip (VG * w)) (XX c) + ((ip (VG * XX c)) w + (ip (VG * w)) w)) + ∑ b ∈ range nB, QB b (XX c + w) + QV (XX c + w) + QB (nB + 1) (XX c + w)
  rw [TT_comm w (XX c), O, ip_comm w (XX c), show ip (VG * w) (XX c) = ip (VG * XX c) w by rw [ip_mul, ip_mul, mul_comm]]
  --> ⊢ 0 ≤ cT * (TT (XX c)) (XX c) + cT * (-cP * (ip (XX c)) w) + (cT * (-cP * (ip (XX c)) w) + cT * (TT w) w) + (cK * (ip (XX c)) (XX c) + cK * (ip (XX c)) w + …) - ((ip (VG * XX c)) (XX c) + (ip (VG * XX c)) w + …) + ∑ b ∈ range nB, QB b (XX c + w) + QV (XX c + w) + QB (nB + 1) (XX c + w)
  linarith

def MFn : L := ∑ m ∈ range nM, VC (VO 15 + m) • gg (iV + (VO 15 + m))
lemma pp_mv (h : Facts) (y) : inner ℝ (pp y) mv = ∑ a ∈ range 15, NZ a * cl cS (‖y - NP a‖ ^ 2) - MFn y := by
  rw [mv, inner_sub_right, ir, ir, MFn, L.sum_f]; simp only [pp_pp h]
  --> ⊢ ∑ x ∈ range 15, NZ x * cl cS (‖y - NP x‖ ^ 2) - ∑ i ∈ range nM, VC (VO 15 + i) * inner ℝ (pp y) (ev (iV + (VO 15 + i))) = ∑ x ∈ range 15, NZ x * cl cS (‖y - NP x‖ ^ 2) - ∑ i ∈ range nM, ↑(VC (VO 15 + i) • gg (iV + (VO 15 + i))) y
  exact congrArg _ (rcg fun m l => by rw [pp_ev h ((F8 h).2 m l)]; /-> m : ℕ;  l : m < nM  ⊢ VC (VO 15 + m) * ↑(gg (iV + (VO 15 + m))) y = ↑(VC (VO 15 + m) • gg (iV + (VO 15 + m))) y -/ rfl)
lemma mv_mv (h : Facts) : inner ℝ mv mv = Mean := by
  rw [mv, real_inner_sub_sub_self, il, il, il, Mean]; simp only [ir, pp_pp h, CL_eq (cS_pos h), nSQ]
  exact congrArg₂ _ (congrArg₂ _ rfl (congrArg _ (rcg fun a _ => congrArg _ (rcg fun m l => by rw [pp_ev h ((F8 h).2 m l), gg_f]; /-> a : ℕ;  x✝ : a < 15;  m : ℕ;  l : m < nM  ⊢ VC (VO 15 + m) * rexp (-GA (iV + (VO 15 + m)) * SQ ((NP a).ofLp 0 - GX (iV + (VO 15 + m))) ((NP a).ofLp 1 - GY (iV + (VO 15 + m))) ((NP a).ofLp 2 - GZ (iV + (VO 15 + m)))) = VC (VO 15 + m) * rexp (-GA (iV + (VO 15 + m)) * SQ (N1 a - GX (iV + (VO 15 + m))) (N2 a - GY (iV + (VO 15 + m))) (N3 a - GZ (iV + (VO 15 + m)))) -/ rfl))))
    (rcg fun m l => congrArg _ (rcg fun n k => by rw [ev_ev ((F8 h).2 m l) ((F8 h).2 n k)]))
lemma pot_le (h : Facts) (v : L) : (cT - 1) * TT v v + cK * ip v v - ip (VG * v) v ≤ ∫ y, (cK + inner ℝ (pp y) mv - VN y) * (v y * v y) := by
  obtain ⟨z, F⟩ := F2 h
  --> z : VO 0 = 0
  --> F : ∀ a < 15, NT a < 2 ∧ 0 ≤ NZ a ∧ VO (a + 1) = VO a + YK (NT a) ∧ ∀ k < YK (NT a), VC (VO a + k) = NZ a * YC (NT a) k ∧ GA (iV + (VO a + k)) = YA (NT a) k ∧ AT (iV + (VO a + k)) = a ∧ rX (iV + (VO a + k)) = 0 ∧ rY (iV + (VO a + k)) = 0 ∧ rZ (iV + (VO a + k)) = 0
  have I := fun f g : L => show HI _ (ip f g) from (f.d.mul g.d).hi
  --> I : ∀ (f g : L), HI (fun x => ↑f x * ↑g x) ((ip f) g)
  have J := fun s (p : 0 ≤ s) R => show HI _ _ from ⟨(cl_fub (v.d.mul v.d) p R).1, rfl⟩
  --> J : ∀ (s : ℝ), 0 ≤ s → ∀ (R : Space), HI (fun x => cl s (‖x - R‖ ^ 2) * (↑v x * ↑v x)) (∫ (x : Space), cl s (‖x - R‖ ^ 2) * (↑v x * ↑v x))
  have A := ((((I v v).cm cK).sub (I (MFn * v) v)).add (HI.sum (range 15) fun a _ => ((J _ (cS_pos h).le (NP a)).sub (J _ le_rfl (NP a))).cm (NZ a))).cg
    (G := fun y => (cK + inner ℝ (pp y) mv - VN y) * (v y * v y)) fun y => by
      --> y : Space
      --> ⊢ cK * (↑v y * ↑v y) - ↑(MFn * v) y * ↑v y + ∑ i ∈ range 15, NZ i * (cl cS (‖y - NP i‖ ^ 2) * (↑v y * ↑v y) - cl 0 (‖y - NP i‖ ^ 2) * (↑v y * ↑v y)) = …
      simp only [pp_mv h, VN_eq, mul_sub, sum_sub_distrib, ← mul_assoc, ← sum_mul, L.mul_f]; /-> ⊢ cK * ↑v y * ↑v y - ↑MFn y * ↑v y * ↑v y + ((∑ i ∈ range 15, NZ i * cl cS (‖y - NP i‖ ^ 2)) * ↑v y * ↑v y - (∑ i ∈ range 15, NZ i * cl 0 (‖y - NP i‖ ^ 2)) * ↑v y * ↑v y) = (cK + (∑ a ∈ range 15, NZ a * cl cS (‖y - NP a‖ ^ 2) - ↑MFn y) - ∑ a ∈ range 15, NZ a * cl 0 (‖y - NP a‖ ^ 2)) * ↑v y * ↑v y -/ ring
  --> A : HI (fun y => (cK + inner ℝ (pp y) mv - VN y) * (↑v y * ↑v y)) (cK * (ip v) v - (ip (MFn * v)) v + ∑ i ∈ range 15, NZ i * ((∫ (x : Space), cl cS (‖x - NP i‖ ^ 2) * (↑v x * ↑v x)) - ∫ (x : Space), cl 0 (‖x - NP i‖ ^ 2) * (↑v x * ↑v x)))
  have B : ∑ a ∈ range 15, (-(NZ a * (12 / 5 * √(YS (NT a))) * TT v v) - ∑ k ∈ range (YK (NT a)), VC (VO a + k) * ip (gg (iV + (VO a + k)) * v) v) ≤
      ∑ a ∈ range 15, NZ a * ((∫ x, cl cS (‖x - NP a‖ ^ 2) * (v x * v x)) - ∫ x, cl 0 (‖x - NP a‖ ^ 2) * (v x * v x)) := rle fun a m => by
    --> a : ℕ;  m : a < 15
    --> ⊢ -(NZ a * (12 / 5 * √(YS (NT a))) * (TT v) v) - ∑ k ∈ range (YK (NT a)), VC (VO a + k) * (ip (gg (iV + (VO a + k)) * v)) v ≤ NZ a * ((∫ (x : Space), cl cS (‖x - NP a‖ ^ 2) * (↑v x * ↑v x)) - ∫ (x : Space), cl 0 (‖x - NP a‖ ^ 2) * (↑v x * ↑v x))
    obtain ⟨t, p, -, k⟩ := F a m
    --> t : NT a < 2;  p : 0 ≤ NZ a
    --> k : ∀ k < YK (NT a), VC (VO a + k) = NZ a * YC (NT a) k ∧ GA (iV + (VO a + k)) = YA (NT a) k ∧ AT (iV + (VO a + k)) = a ∧ rX (iV + (VO a + k)) = 0 ∧ rY (iV + (VO a + k)) = 0 ∧ rZ (iV + (VO a + k)) = 0
    have s := (F0 h (NT a) (by omega)).1
    --> s : 0 < YS (NT a)
    have x := mul_le_mul_of_nonneg_left (nuc_tail s (NP a) v) p
    --> x : NZ a * ∫ (x : Space), cl 0 (‖x - NP a‖ ^ 2) * (↑v x * ↑v x) ≤ NZ a * ((∫ (x : Space), cl (YS (NT a)) (‖x - NP a‖ ^ 2) * (↑v x * ↑v x)) + 12 / 5 * √(YS (NT a)) * (TT v) v)
    have y := (((J _ s.le (NP a)).sub (J _ (cS_pos h).le (NP a))).cm (NZ a)).le (HI.sum (range (YK (NT a))) fun k _ => (I (gg (iV + (VO a + k)) * v) v).cm (VC (VO a + k))) fun y => by
      --> y : Space
      --> ⊢ NZ a * (cl (YS (NT a)) (‖y - NP a‖ ^ 2) * (↑v y * ↑v y) - cl cS (‖y - NP a‖ ^ 2) * (↑v y * ↑v y)) ≤ ∑ i ∈ range (YK (NT a)), VC (VO a + i) * (↑(gg (iV + (VO a + i)) * v) y * ↑v y)
      rw [← sub_mul]; refine (mul_le_mul_of_nonneg_left (mul_le_mul_of_nonneg_right (nuc_le h t (sq_nonneg _)) (mul_self_nonneg _)) p).trans_eq ?_
      --> ⊢ NZ a * (YQ (NT a) (‖y - NP a‖ ^ 2) * (↑v y * ↑v y)) = …
      rw [YQ, sum_mul, mul_sum]; refine rcg fun j l => ?_
      --> j : ℕ;  l : j < YK (NT a)
      --> ⊢ NZ a * (YC (NT a) j * rexp (-YA (NT a) j * ‖y - NP a‖ ^ 2) * (↑v y * ↑v y)) = VC (VO a + j) * (↑(gg (iV + (VO a + j)) * v) y * ↑v y)
      obtain ⟨a1, a2, a3, a4, a5, a6⟩ := k j l
      --> a1 : VC (VO a + j) = NZ a * YC (NT a) j;  a2 : GA (iV + (VO a + j)) = YA (NT a) j
      --> a3 : AT (iV + (VO a + j)) = a;  a4 : rX (iV + (VO a + j)) = 0;  a5 : rY (iV + (VO a + j)) = 0
      --> a6 : rZ (iV + (VO a + j)) = 0
      simp only [L.mul_f, gg_f, GX, GY, GZ, a1, a2, a3, a4, a5, a6, zero_div, add_zero]
      --> ⊢ … = NZ a * YC (NT a) j * (rexp (-YA (NT a) j * SQ (y.ofLp 0 - N1 a) (y.ofLp 1 - N2 a) (y.ofLp 2 - N3 a)) * ↑v y * ↑v y)
      rw [show ‖y - NP a‖ ^ 2 = SQ (y 0 - N1 a) (y 1 - N2 a) (y 2 - N3 a) from nSQ _ _]; /-> ⊢ NZ a * (YC (NT a) j * … * (↑v y * ↑v y)) = NZ a * YC (NT a) j * (rexp (-YA (NT a) j * SQ (y.ofLp 0 - N1 a) (y.ofLp 1 - N2 a) (y.ofLp 2 - N3 a)) * ↑v y * ↑v y) -/ ring
    --> y : NZ a * ((∫ (x : Space), cl (YS (NT a)) (‖x - NP a‖ ^ 2) * (↑v x * ↑v x)) - ∫ (x : Space), cl cS (‖x - NP a‖ ^ 2) * (↑v x * ↑v x)) ≤ ∑ i ∈ range (YK (NT a)), VC (VO a + i) * (ip (gg (iV + (VO a + i)) * v)) v
    linarith
  have C : ip (VG * v) v = ∑ j ∈ range (VO 15), VC j * ip (gg (iV + j) * v) v + ip (MFn * v) v := by
    simp only [VG, MFn, sum_mul, smul_mul_assoc, bl]; /-> ⊢ ∑ i ∈ range nV, VC i * (ip (gg (iV + i) * v)) v = ∑ i ∈ range (VO 15), VC i * (ip (gg (iV + i) * v)) v + ∑ i ∈ range nM, VC (VO 15 + i) * (ip (gg (iV + (VO 15 + i)) * v)) v -/ rw [nV, sum_range_add]
  rw [tel z 15 fun a m => (F a m).2.2.1] at C
  --> C : (ip (VG * v)) v = ∑ a ∈ range 15, ∑ k ∈ range (YK (NT a)), VC (VO a + k) * (ip (gg (iV + (VO a + k)) * v)) v + (ip (MFn * v)) v
  rw [sum_sub_distrib, sum_neg_distrib, ← sum_mul] at B
  --> B : -((∑ i ∈ range 15, NZ i * (12 / 5 * √(YS (NT i)))) * (TT v) v) - ∑ x ∈ range 15, ∑ k ∈ range (YK (NT x)), VC (VO x + k) * (ip (gg (iV + (VO x + k)) * v)) v ≤ …
  rw [A.2, cT]; /-> ⊢ (1 - ∑ a ∈ range 15, NZ a * (12 / 5 * √(YS (NT a))) - 1) * (TT v) v + cK * (ip v) v - (ip (VG * v)) v ≤ cK * (ip v) v - (ip (MFn * v)) v + ∑ i ∈ range 15, NZ i * ((∫ (x : Space), cl cS (‖x - NP i‖ ^ 2) * (↑v x * ↑v x)) - ∫ (x : Space), cl 0 (‖x - NP i‖ ^ 2) * (↑v x * ↑v x)) -/ linarith
lemma lower (h : Facts) (φ) (s : (molecule 42 21 nuclei).IsState φ) : Lower ≤ (molecule 42 21 nuclei).energy φ := by
  let _ : St := ⟨φ, s.1, s.2.1, s.2.2.1, s.2.2.2⟩
  have bd : Bd fun y => inner ℝ (pp y) mv := by
    refine ⟨?_, √(cl cS 0) * ‖mv‖, fun y => (abs_real_inner_le_norm _ _).trans (by rw [norm_eq_sqrt_real_inner (pp y), pp_pp h]; /-> y : Space  ⊢ √(cl cS (‖y - y‖ ^ 2)) * ‖mv‖ ≤ √(cl cS 0) * ‖mv‖ -/ simp)⟩
    --> ⊢ Measurable fun y => inner ℝ (pp y) mv
    have : Measurable (cl cS) := (Measurable.stronglyMeasurable (f := fun p : ℝ × ℝ => hk p.2 p.1) (by unfold hk p32; fun_prop)).integral_prod_right'.measurable.const_mul π
    have := MFn.d.1; simp only [pp_mv h]; /-> this : Measurable ↑MFn  ⊢ Measurable fun y => ∑ a ∈ range 15, NZ a * cl cS (‖y - NP a‖ ^ 2) - ↑MFn y -/ fun_prop
  have A := PW.one (fun y => cK + inner ℝ (pp y) mv - VN y) fun i => by
    --> i : Fin 42  ⊢ Integrable (fun x => (cK + inner ℝ (pp (x i)) mv - VN (x i)) * St.ψ x ^ 2) volume
    simp only [sub_mul]; /-> ⊢ Integrable (fun x => (cK + inner ℝ (pp (x i)) mv) * St.ψ x ^ 2 - VN (x i) * St.ψ x ^ 2) volume -/ exact ((((Bd.const cK).add bd).comp (measurable_pi_apply i)).dec psi_d.sq).int.sub (VN_int psi_d.sq i)
  --> A : PW (fun x => ∑ i, (cK + inner ℝ (pp (x i)) mv - VN (x i))) fun w => ∫ (y : Space), (cK + inner ℝ (pp y) mv - VN y) * (↑w y * ↑w y)
  refine (((A.add (PW.sum nB fun b m => site_pw h m)).add (val_pw h)).add (PW.sum (BN (nB + 1)) fun j _ => PW.pauli (FN (BS (nB + 1) + j)))).fin (Vt_hi psi_d.sq).1 _ (fun x n => ?_) fun v => ?_
  --> x : Cfg;  n : ∀ (i j : Fin 42), i ≠ j → x i ≠ x j
  --> ⊢ ∑ i, (cK + inner ℝ (pp (x i)) mv - VN (x i)) + ∑ i ∈ range nB, ∑ t ∈ range (ZN i), (PS (SK i t) x + ZC i t ^ 2) / 2 + inner ℝ (∑ i, pp (x i) - mv) (∑ i, pp (x i) - mv) / 2 + ∑ i ∈ range (BN (nB + 1)), 2 * (ip (FN (BS (nB + 1) + i))) (FN (BS (nB + 1) + i)) + Lower ≤ Vt x
  · have a : ∑ b ∈ range nB, ∑ t ∈ range (ZN b), PS (SK b t) x + inner ℝ (∑ i, pp (x i)) (∑ i, pp (x i)) ≤ ∑ i, (cl cS 0 + ∑ j ∈ univ.erase i, 1 / ‖x i - x j‖) := by
      simp only [PS, sum_comm (t := (_ : Finset (Fin 42))) (s := range _)]; rw [sum_inner, ← sum_add_distrib]; refine sum_le_sum fun i _ => ?_
      --> i : Fin 42;  x✝ : i ∈ univ
      --> ⊢ ∑ y ∈ univ.erase i, ∑ x_1 ∈ range nB, ∑ x_2 ∈ range (ZN x_1), SK x_1 x_2 (x i, x y) + inner ℝ (pp (x i)) (∑ i, pp (x i)) ≤ cl cS 0 + ∑ j ∈ univ.erase i, 1 / ‖x i - x j‖
      rw [inner_sum, ← add_sum_erase _ _ (mem_univ i), add_left_comm, ← sum_add_distrib]; simp only [pp_pp h]
      --> ⊢ cl cS (‖x i - x i‖ ^ 2) + ∑ x_1 ∈ univ.erase i, (∑ x_2 ∈ range nB, ∑ x_3 ∈ range (ZN x_2), SK x_2 x_3 (x i, x x_1) + cl cS (‖x i - x x_1‖ ^ 2)) ≤ …
      refine add_le_add (by simp) (sum_le_sum fun j m => ?_)
      --> j : Fin 42;  m : j ∈ univ.erase i
      --> ⊢ ∑ x_1 ∈ range nB, ∑ x_2 ∈ range (ZN x_1), SK x_1 x_2 (x i, x j) + cl cS (‖x i - x j‖ ^ 2) ≤ 1 / ‖x i - x j‖
      have := (SK_sum h (x i, x j)).trans (LP_le h (pow_pos (norm_pos_iff.2 (sub_ne_zero.2 (n i j (ne_of_mem_erase m).symm))) 2))
      --> this : ∑ b ∈ range nB, ∑ t ∈ range (ZN b), SK b t (x i, x j) ≤ cl 0 (‖(x i, x j).1 - (x i, x j).2‖ ^ 2) - cl cS (‖(x i, x j).1 - (x i, x j).2‖ ^ 2)
      rw [cl_inv] at this; /-> this : … ≤ 1 / ‖(x i, x j).1 - (x i, x j).2‖ - … -/ linarith
    rw [sum_add_distrib, iio_sum fun i j => by rw [norm_sub_rev]] at a
    --> a : … ≤ ∑ x, cl cS 0 + 2 * ∑ i, ∑ j < i, 1 / ‖x i - x j‖
    rw [real_inner_sub_sub_self, mv_mv h, sum_inner _ _ mv, Lower, Vt, Rep_eq, ← CL_eq (cS_pos h), coulomb]
    --> ⊢ … + (inner ℝ (∑ i, pp (x i)) (∑ i, pp (x i)) - 2 * ∑ i, inner ℝ (pp (x i)) mv + Mean) / 2 + … + (Numerics.Rep - 21 * cl cS 0 - Mean / 2 - (∑ b ∈ range nB, ∑ t ∈ range (ZN b), ZC b t ^ 2) / 2 - ∑ j ∈ range (BN (nB + 1)), 2 * FS (BS (nB + 1) + j) (BS (nB + 1) + j) - 42 * cK) ≤ ∑ i, (∑ j < i, 1 / ‖x i - x j‖ - (List.map (fun n => n.1 / ‖x i - n.2‖) nuclei).sum) + Numerics.Rep
    simp only [sum_add_distrib, sum_sub_distrib, ← sum_div, FS_eq, VN, sum_const, card_univ, Fintype.card_fin, nsmul_eq_mul, Nat.cast_ofNat] at a ⊢
    --> a : … ≤ 42 * cl cS 0 + 2 * ∑ i, ∑ j < i, 1 / ‖x i - x j‖
    --> ⊢ 42 * cK + ∑ x_1, inner ℝ (pp (x x_1)) mv - ∑ x_1, (List.map (fun n => n.1 / ‖x x_1 - n.2‖) nuclei).sum + (∑ x_1 ∈ range nB, ∑ x_2 ∈ range (ZN x_1), PS (SK x_1 x_2) x + ∑ x ∈ range nB, ∑ x_1 ∈ range (ZN x), ZC x x_1 ^ 2) / 2 + … + ∑ x ∈ range (BN (nB + 1)), 2 * FS (BS (nB + 1) + x) (BS (nB + 1) + x) + … ≤ ∑ x_1, ∑ j < x_1, 1 / ‖x x_1 - x j‖ - ∑ x_1, (List.map (fun n => n.1 / ‖x x_1 - n.2‖) nuclei).sum + Numerics.Rep
    linarith
  --> v : L
  --> ⊢ 0 ≤ (TT v) v + ((∫ (y : Space), (cK + inner ℝ (pp y) mv - VN y) * (↑v y * ↑v y)) + ∑ i ∈ range nB, QB i v + QV v + ∑ i ∈ range (BN (nB + 1)), (ip (FN (BS (nB + 1) + i))) v * (ip (FN (BS (nB + 1) + i))) v)
  · have : QB (nB + 1) v = ∑ j ∈ range (BN (nB + 1)), ip (FN (BS (nB + 1) + j)) v * ip (FN (BS (nB + 1) + j)) v := rcg fun j m => by simp [MM, one0, m]
    linarith [pot_le h v, body h v]
end LB
end
end

section
open MeasureTheory Real Finset Filter Topology Function Numerics
noncomputable section
namespace LB
def uc (i : ℕ) : L := ∑ a ∈ range nU, UC i a • gg (iU + a)
def ut (i : ℕ) : L := ∑ k ∈ range 21, UT i k • uc k
def uf (i : ℕ) : L := ∑ a ∈ range nU, UF i a • gg (iU + a)
lemma uf_on (h : Facts) : ∀ i < 21, ∀ j < 21, ip (uf i) (uf j) = if i = j then 1 else 0 := by
  have o : ∀ i j, ip (uc i) (uc j) = UO i j := fun i j => by rw [uc, bl]; simp only [uc, br, OV_eq]; /-> i j : ℕ  ⊢ ∑ x ∈ range nU, UC i x * ∑ x_1 ∈ range nU, UC j x_1 * OV (iU + x) (iU + x_1) = UO i j -/ rfl
  have n : ∀ j, ip (ut j) (ut j) = UN j := fun j => by rw [ut, bl]; simp only [br, o]; /-> j : ℕ  ⊢ ∑ x ∈ range 21, UT j x * ∑ x_1 ∈ range 21, UT j x_1 * UO x x_1 = UN j -/ rfl
  have r : ∀ i < 21, ut i = uc i - ∑ j ∈ range i, (ip (ut j) (uc i) / UN j) • ut j := fun i m => by
    --> i : ℕ;  m : i < 21  ⊢ ut i = uc i - ∑ j ∈ range i, ((ip (ut j)) (uc i) / UN j) • ut j
    have : ∀ k, UT i k = (if i = k then 1 else 0) - ∑ j ∈ range i, ip (ut j) (uc i) / UN j * UT j k := fun k => by
      --> k : ℕ  ⊢ UT i k = (if i = k then 1 else 0) - ∑ j ∈ range i, (ip (ut j)) (uc i) / UN j * UT j k
      rw [UT]; /-> ⊢ (if i = k then 1.0 else 0) - ∑ j ∈ range i, ((∑ k ∈ range 21, UT j k * UO k i) / ∑ k ∈ range 21, UT j k * ∑ l ∈ range 21, UT j l * UO k l) * UT j k = … -/ simp only [ut, bl, o, one0, UN]
    rw [ut]; simp only [this, sub_smul, sum_sub_distrib, sum_smul, mul_smul]; rw [sum_comm]; simp only [← smul_sum]
    --> ⊢ ∑ x ∈ range 21, (if i = x then 1 else 0) • uc x - ∑ x ∈ range i, ((ip (ut x)) (uc i) / UN x) • ∑ x_1 ∈ range 21, UT x x_1 • uc x_1 = …
    exact congrArg₂ _ (by simp [m]) rfl
  have z : ∀ i < 21, ∀ j < i, ip (ut j) (ut i) = 0 := fun i => by
    --> i : ℕ  ⊢ i < 21 → ∀ j < i, (ip (ut j)) (ut i) = 0
    induction i using Nat.strong_induction_on with
    | _ i ih =>
      --> ih : ∀ m < i, m < 21 → ∀ j < m, (ip (ut j)) (ut m) = 0
      intro m j l
      --> m : i < 21;  j : ℕ;  l : j < i
      rw [r i m, map_sub, br, sum_eq_single_of_mem j (mem_range.2 l), n, div_mul_cancel₀ _ ((F20 h).1 j (by omega)).ne', sub_self]
      --> ⊢ ∀ b ∈ range i, b ≠ j → (ip (ut b)) (uc i) / UN b * (ip (ut j)) (ut b) = 0
      intro k a b; rw [mem_range] at a; refine mul_eq_zero_of_right _ ?_
      --> k : ℕ;  a : k < i;  b : k ≠ j  ⊢ (ip (ut j)) (ut k) = 0
      rcases b.lt_or_gt with c | c
      --> c : k < j
      · rw [ip_comm]; /-> ⊢ (ip (ut k)) (ut j) = 0 -/ exact ih j l (by omega) k c
      --> c : j < k
      · exact ih k a (by omega) j c
  have f : ∀ i, uf i = (√(UN i))⁻¹ • ut i := fun i => by
    --> i : ℕ  ⊢ uf i = (√(UN i))⁻¹ • ut i
    simp only [uf, ut, uc, UF, div_eq_inv_mul, mul_smul, sum_smul, smul_sum]; /-> ⊢ ∑ x ∈ range nU, ∑ x_1 ∈ range 21, (√(UN i))⁻¹ • UT i x_1 • UC x_1 x • gg (iU + x) = ∑ x ∈ range 21, ∑ x_1 ∈ range nU, (√(UN i))⁻¹ • UT i x • UC x x_1 • gg (iU + x_1) -/ exact sum_comm
  intro i a j b; simp only [f, map_smul, LinearMap.smul_apply, smul_eq_mul]
  --> i : ℕ;  a : i < 21;  j : ℕ;  b : j < 21
  --> ⊢ (√(UN j))⁻¹ * ((√(UN i))⁻¹ * (ip (ut i)) (ut j)) = if i = j then 1 else 0
  rcases lt_trichotomy i j with c | rfl | c
  --> c : i < j
  · simp [z j b i c, c.ne]
  --> b : i < 21  ⊢ (√(UN i))⁻¹ * ((√(UN i))⁻¹ * (ip (ut i)) (ut i)) = if i = i then 1 else 0
  · have p := (F20 h).1 i a; rw [n, ← mul_assoc, ← mul_inv, mul_self_sqrt p.le]; /-> p : 0 < UN i  ⊢ (UN i)⁻¹ * UN i = if i = i then 1 else 0 -/ simp [p.ne']
  --> c : j < i
  · rw [ip_comm]; /-> ⊢ (√(UN j))⁻¹ * ((√(UN i))⁻¹ * (ip (ut j)) (ut i)) = if i = j then 1 else 0 -/ simp [z i a j c, c.ne']
lemma uf_mul (i j) : uf i * uf j = ∑ a ∈ range nU, UF i a • ∑ b ∈ range nU, UF j b • (gg (iU + a) * gg (iU + b)) := by
  rw [uf, sum_mul]; simp only [smul_mul_assoc]; /-> ⊢ ∑ x ∈ range nU, UF i x • (gg (iU + x) * uf j) = … -/ simp only [uf, mul_sum, mul_smul_comm]
lemma VN_hi (f : L) : HI (fun y => VN y * f y) (∑ a ∈ range 15, NZ a * ∫ y, cl 0 (‖y - NP a‖ ^ 2) * f y) :=
  (HI.sum (range 15) fun a _ => HI.cm ⟨(cl_fub f.d le_rfl (NP a)).1, rfl⟩ (NZ a)).cg fun y => by simp only [VN_eq, sum_mul, mul_assoc]
lemma UA_pos (a b) : 0 < UA a b := one_div_pos.2 (add_pos (GA_pos _) (GA_pos _))
lemma US_eq (a b) : US a b = KK (iU + a) (iU + b) * ((G (iU + a)).mul (G (iU + b))).W := rfl
lemma hh_eq : ∑ i ∈ range 21, hh (uf i) (uf i) = ∑ a ∈ range nU, ∑ b ∈ range nU, UP a b * U1 a b := by
  have v : ∀ a b, HI (fun y => VN y * (gg (iU + a) * gg (iU + b)) y) (KI (iU + a) (iU + b) - U1 a b) := fun a b => (VN_hi _).cg (fun _ => rfl) (by
    --> a b : ℕ
    --> ⊢ ∑ a_1 ∈ range 15, NZ a_1 * ∫ (y : Space), cl 0 (‖y - NP a_1‖ ^ 2) * ↑(gg (iU + a) * gg (iU + b)) y = KI (iU + a) (iU + b) - U1 a b
    rw [U1, sub_sub_cancel, mul_sum]; sc
    --> x✝ : x✝¹ ∈ range 15
    --> ⊢ NZ x✝¹ * ∫ (y : Space), cl 0 (‖y - NP x✝¹‖ ^ 2) * ↑(gg (iU + a) * gg (iU + b)) y = US a b * (NZ x✝¹ * CL (UA a b) (SQ (N1 x✝¹ - UX a b) (N2 x✝¹ - UY a b) (N3 x✝¹ - UZ a b)))
    simp only [gg_mul, L.smul_f, mul_left_comm _ (KK _ _), integral_const_mul, cl_ga _ le_rfl, add_zero]
    --> ⊢ KK (iU + a) (iU + b) * (NZ x✝¹ * (((G (iU + a)).mul (G (iU + b))).W * cl (1 / ((G (iU + a)).mul (G (iU + b))).a) (‖NP x✝¹ - ((G (iU + a)).mul (G (iU + b))).R‖ ^ 2))) = …
    rw [nSQ, ← CL_eq (UA_pos a b), US_eq, mul_assoc, mul_left_comm (NZ _)]; /-> ⊢ KK (iU + a) (iU + b) * (((G (iU + a)).mul (G (iU + b))).W * (NZ x✝¹ * cl … (SQ ((NP x✝¹).ofLp 0 - ((G (iU + a)).mul (G (iU + b))).R.ofLp 0) ((NP x✝¹).ofLp 1 - ((G (iU + a)).mul (G (iU + b))).R.ofLp 1) ((NP x✝¹).ofLp 2 - ((G (iU + a)).mul (G (iU + b))).R.ofLp 2)))) = KK (iU + a) (iU + b) * (((G (iU + a)).mul (G (iU + b))).W * (NZ x✝¹ * cl (UA a b) …)) -/ rfl)
  simp only [UP, sum_mul, sum_comm (t := range 21)]; refine rcg fun i _ => ?_
  --> i : ℕ;  x✝ : i < 21
  --> ⊢ hh (uf i) (uf i) = ∑ x ∈ range nU, ∑ x_1 ∈ range nU, UF i x * UF i x_1 * U1 x x_1
  have := (HI.sum (range nU) fun a _ => (HI.sum (range nU) fun b _ => (v a b).cm (UF i b)).cm (UF i a)).cg (G := fun y => VN y * (uf i * uf i) y) fun y => by
    --> y : Space
    --> ⊢ ∑ i_1 ∈ range nU, UF i i_1 * ∑ i_2 ∈ range nU, UF i i_2 * (VN y * ↑(gg (iU + i_1) * gg (iU + i_2)) y) = VN y * ↑(uf i * uf i) y
    simp only [uf_mul, L.sum_f, L.smul_f, mul_sum]; sc; /-> x✝² : x✝³ ∈ range nU;  x✝ : x✝¹ ∈ range nU  ⊢ UF i x✝³ * (UF i x✝¹ * (VN y * ↑(gg (iU + x✝³) * gg (iU + x✝¹)) y)) = VN y * (UF i x✝³ * (UF i x✝¹ * ↑(gg (iU + x✝³) * gg (iU + x✝¹)) y)) -/ ring
  --> this : HI (fun y => VN y * ↑(uf i * uf i) y) (∑ i_1 ∈ range nU, UF i i_1 * ∑ i_2 ∈ range nU, UF i i_2 * (KI (iU + i_1) (iU + i_2) - U1 i_1 i_2))
  rw [hh, this.2, uf, bl]; simp only [br, KI_eq, mul_sum, ← sum_sub_distrib]; sc; /-> x✝² : x✝³ ∈ range nU;  x✝ : x✝¹ ∈ range nU  ⊢ UF i x✝³ * (UF i x✝¹ * KI (iU + x✝³) (iU + x✝¹)) - UF i x✝³ * (UF i x✝¹ * (KI (iU + x✝³) (iU + x✝¹) - U1 x✝³ x✝¹)) = UF i x✝³ * UF i x✝¹ * U1 x✝³ x✝¹ -/ ring
def ER (a b c d : ℕ) : ℝ := JB (gg (iU + a) * gg (iU + b)) (gg (iU + c) * gg (iU + d))
def EW (a b c d : ℕ) : ℝ := (2 * UP a b * UP c d - (UP a c * UP b d + UP a d * UP b c) / 2) * ER a b c d
lemma EW_le (h : Facts) {a b c d} (ha : a < nU) (hb : b < nU) (hc : c < nU) (hd : d < nU) : EW a b c d ≤ UE a b c d := by
  have s := UA_pos a b; have t := UA_pos c d
  --> s : 0 < UA a b;  t : 0 < UA c d
  have e : ER a b c d = US a b * US c d * CL (UA a b + UA c d) (SQ (UX a b - UX c d) (UY a b - UY c d) (UZ a b - UZ c d)) := by
    simp only [ER, gg_mul, map_smul, LinearMap.smul_apply, JB_ga, smul_eq_mul, ← mul_assoc, US_eq]
    --> ⊢ KK (iU + c) (iU + d) * KK (iU + a) (iU + b) * ((G (iU + a)).mul (G (iU + b))).W * ((G (iU + c)).mul (G (iU + d))).W * cl (1 / ((G (iU + a)).mul (G (iU + b))).a + 1 / ((G (iU + c)).mul (G (iU + d))).a) (‖((G (iU + a)).mul (G (iU + b))).R - ((G (iU + c)).mul (G (iU + d))).R‖ ^ 2) = KK (iU + a) (iU + b) * ((G (iU + a)).mul (G (iU + b))).W * KK (iU + c) (iU + d) * ((G (iU + c)).mul (G (iU + d))).W * …
    rw [nSQ, ← CL_eq (add_pos s t)]; /-> ⊢ … * cl … (SQ (((G (iU + a)).mul (G (iU + b))).R.ofLp 0 - ((G (iU + c)).mul (G (iU + d))).R.ofLp 0) (((G (iU + a)).mul (G (iU + b))).R.ofLp 1 - ((G (iU + c)).mul (G (iU + d))).R.ofLp 1) (((G (iU + a)).mul (G (iU + b))).R.ofLp 2 - ((G (iU + c)).mul (G (iU + d))).R.ofLp 2)) = … * cl (UA a b + UA c d) … -/ exact congrArg₂ _ (by ring) rfl
  simp only [EW, UE, e]; split_ifs
  swap; /-> h✝ : ¬UB a b * UB c d < 1e-10  ⊢ (2 * UP a b * UP c d - (UP a c * UP b d + UP a d * UP b c) / 2) * (US a b * US c d * CL (UA a b + UA c d) (SQ (UX a b - UX c d) (UY a b - UY c d) (UZ a b - UZ c d))) ≤ (2.0 * UP a b * UP c d - 0.5 * (UP a c * UP b d + UP a d * UP b c)) * (US a b * US c d * CL (UA a b + UA c d) (SQ (UX a b - UX c d) (UY a b - UY c d) (UZ a b - UZ c d))) -/ exact le_of_eq (by norm_num; left; /-> ⊢ (UP a c * UP b d + UP a d * UP b c) / 2 = 1 / 2 * (UP a c * UP b d + UP a d * UP b c) -/ ring)
  --> h✝ : UB a b * UB c d < 1e-10
  --> ⊢ (2 * UP a b * UP c d - (UP a c * UP b d + UP a d * UP b c) / 2) * (US a b * US c d * CL (UA a b + UA c d) (SQ (UX a b - UX c d) (UY a b - UY c d) (UZ a b - UZ c d))) ≤ UB a b * UB c d
  have n : 0 ≤ SQ (UX a b - UX c d) (UY a b - UY c d) (UZ a b - UZ c d) := by simp only [SQ, ← pow_two]; /-> ⊢ 0 ≤ (UX a b - UX c d) ^ 2 + (UY a b - UY c d) ^ 2 + (UZ a b - UZ c d) ^ 2 -/ positivity
  generalize SQ _ _ _ = r at n
  --> r : ℝ;  n : 0 ≤ r  ⊢ … * (US a b * US c d * CL (UA a b + UA c d) r) ≤ UB a b * UB c d
  have k : |CL (UA a b + UA c d) r| ≤ 1 / (√√(UA a b) * √√(UA c d)) := by
    rw [← CL_eq (add_pos s t), cl_boys (add_pos s t), abs_mul, abs_of_pos (by positivity)]
    refine (mul_le_of_le_one_right (by positivity) ?_).trans ?_
    · simpa using intervalIntegral.norm_integral_le_of_norm_le_const (a := 0) (b := 1) (C := 1) (f := fun t => exp (-(r / (UA a b + UA c d) * t ^ 2))) fun x _ => by
        --> x : ℝ;  x✝ : x ∈ Set.uIoc 0 1  ⊢ ‖rexp (-(r / (UA a b + UA c d) * x ^ 2))‖ ≤ 1
        rw [norm_of_nonneg (exp_pos _).le, exp_le_one_iff, neg_nonpos]; /-> ⊢ 0 ≤ r / (UA a b + UA c d) * x ^ 2 -/ positivity
    --> ⊢ 2 / √(π * (UA a b + UA c d)) ≤ 1 / (√√(UA a b) * √√(UA c d))
    · rw [div_le_div_iff₀ (by positivity) (by positivity), one_mul]; refine le_sqrt_of_sq_le ?_
      --> ⊢ (2 * (√√(UA a b) * √√(UA c d))) ^ 2 ≤ π * (UA a b + UA c d)
      simp only [mul_pow, sq_sqrt (sqrt_nonneg _)]; /-> ⊢ 2 ^ 2 * (√(UA a b) * √(UA c d)) ≤ π * (UA a b + UA c d) -/ nlinarith [sq_sqrt s.le, sq_sqrt t.le, sq_nonneg (√(UA a b) - √(UA c d)), pi_gt_three]
  have P := (F20 h).2
  --> P : ∀ a < nU, ∀ b < nU, |UP a b| ≤ UD a * UD b
  have m : ∀ {a b c d}, a < nU → b < nU → c < nU → d < nU → |UP a b * UP c d| ≤ UD a * UD b * (UD c * UD d) := fun a b c d => by
    --> ha : a✝¹ < nU;  hb : b✝¹ < nU;  hc : c✝¹ < nU;  hd : d✝¹ < nU;  s : 0 < UA a✝¹ b✝¹
    --> t : 0 < UA c✝¹ d✝¹
    --> e : ER a✝¹ b✝¹ c✝¹ d✝¹ = US a✝¹ b✝¹ * US c✝¹ d✝¹ * CL (UA a✝¹ b✝¹ + UA c✝¹ d✝¹) (SQ (UX a✝¹ b✝¹ - UX c✝¹ d✝¹) (UY a✝¹ b✝¹ - UY c✝¹ d✝¹) (UZ a✝¹ b✝¹ - UZ c✝¹ d✝¹))
    --> h✝ : UB a✝¹ b✝¹ * UB c✝¹ d✝¹ < 1e-10
    --> k : |CL (UA a✝¹ b✝¹ + UA c✝¹ d✝¹) r| ≤ 1 / (√√(UA a✝¹ b✝¹) * √√(UA c✝¹ d✝¹));  a : a✝ < nU
    --> b : b✝ < nU;  c : c✝ < nU;  d : d✝ < nU  ⊢ |UP a✝ b✝ * UP c✝ d✝| ≤ UD a✝ * UD b✝ * (UD c✝ * UD d✝)
    rw [abs_mul]; /-> ⊢ |UP a✝ b✝| * |UP c✝ d✝| ≤ UD a✝ * UD b✝ * (UD c✝ * UD d✝) -/ exact mul_le_mul (P _ a _ b) (P _ c _ d) (abs_nonneg _) ((abs_nonneg _).trans (P _ a _ b))
  have w : |2 * UP a b * UP c d - (UP a c * UP b d + UP a d * UP b c) / 2| ≤ 4 * (UD a * UD b * (UD c * UD d)) := by
    have x := abs_le.1 (m ha hb hc hd); have y := abs_le.1 (m ha hc hb hd); have z := abs_le.1 (m ha hd hb hc)
    --> x : -(UD a * UD b * (UD c * UD d)) ≤ UP a b * UP c d ∧ UP a b * UP c d ≤ UD a * UD b * (UD c * UD d)
    --> y : -(UD a * UD c * (UD b * UD d)) ≤ UP a c * UP b d ∧ UP a c * UP b d ≤ UD a * UD c * (UD b * UD d)
    --> z : -(UD a * UD d * (UD b * UD c)) ≤ UP a d * UP b c ∧ UP a d * UP b c ≤ UD a * UD d * (UD b * UD c)
    rw [abs_le]; /-> ⊢ -(4 * (UD a * UD b * (UD c * UD d))) ≤ … ∧ 2 * UP a b * UP c d - (UP a c * UP b d + UP a d * UP b c) / 2 ≤ 4 * (UD a * UD b * (UD c * UD d)) -/ constructor <;> linarith [x.1, x.2, y.1, y.2, z.1, z.2]
  have u : ∀ a b, 0 < US a b := fun a b => US_eq a b ▸ mul_pos (exp_pos _) (Gs.W_pos _)
  have u := mul_pos (u a b) (u c d)
  --> u : 0 < US a b * US c d
  refine (le_abs_self _).trans ?_; rw [abs_mul, abs_mul, abs_of_pos u]
  --> ⊢ |2 * UP a b * UP c d - …| * (US a b * US c d * |CL (UA a b + UA c d) r|) ≤ UB a b * UB c d
  refine (mul_le_mul w (mul_le_mul_of_nonneg_left k u.le) (by positivity) ((abs_nonneg _).trans w)).trans_eq ?_
  --> ⊢ 4 * (UD a * UD b * (UD c * UD d)) * (US a b * US c d * (1 / (√√(UA a b) * √√(UA c d)))) = UB a b * UB c d
  simp only [UB]; /-> ⊢ … = 2 * UD a * UD b * US a b / √√(UA a b) * (2 * UD c * UD d * US c d / √√(UA c d)) -/ ring
lemma UP_comm (a b) : UP a b = UP b a := by simp only [UP, mul_comm]
lemma t1 (a : ℕ) (f : ℕ → ℝ) : ∑ b ∈ range (a + 1), (if b < a then 2 else 1) * f b = f a + 2 * ∑ b ∈ range a, f b := by
  rw [sum_range_succ, mul_sum, add_comm]; /-> ⊢ (if a < a then 2 else 1) * f a + ∑ x ∈ range a, (if x < a then 2 else 1) * f x = f a + ∑ i ∈ range a, 2 * f i -/ exact congrArg₂ _ (by simp) (rcg fun b l => by rw [if_pos l])
lemma jj_le (h : Facts) : ∑ i ∈ range 21, ∑ j ∈ range 21, (2 * JJ (uf i * uf i : L) (uf j * uf j : L) - JJ (uf i * uf j : L) (uf i * uf j : L)) ≤
    ∑ a ∈ range nU, (U2 a a + 2 * ∑ c ∈ range a, U2 a c) := by
  have e : ∀ i j k l, JJ (uf i * uf j : L) (uf k * uf l : L) = ∑ a ∈ range nU, UF i a * ∑ b ∈ range nU, UF j b * ∑ c ∈ range nU, UF k c * ∑ d ∈ range nU, UF l d * ER a b c d := fun i j k l => by
    --> i j k l : ℕ
    --> ⊢ JJ ↑(uf i * uf j) ↑(uf k * uf l) = ∑ a ∈ range nU, UF i a * ∑ b ∈ range nU, UF j b * ∑ c ∈ range nU, UF k c * ∑ d ∈ range nU, UF l d * ER a b c d
    rw [JB_def, uf_mul i j]; simp only [bl]; /-> ⊢ ∑ x ∈ range nU, UF i x * ∑ i ∈ range nU, UF j i * (JB (gg (iU + x) * gg (iU + i))) (uf k * uf l) = … -/ simp only [uf_mul, br, ER]
  have s1 : ∀ a b c d, EW a b c d = EW a b d c := fun a b c d => by simp only [EW, ER, UP_comm d c, mul_comm (gg (iU + d))]; /-> a b c d : ℕ  ⊢ (2 * UP a b * UP c d - (UP a c * UP b d + UP a d * UP b c) / 2) * (JB (gg (iU + a) * gg (iU + b))) (gg (iU + c) * gg (iU + d)) = (2 * UP a b * UP c d - (UP a d * UP b c + UP a c * UP b d) / 2) * (JB (gg (iU + a) * gg (iU + b))) (gg (iU + c) * gg (iU + d)) -/ ring
  have s2 : ∀ a b c d, EW a b c d = EW c d a b := fun a b c d => by
    --> a b c d : ℕ  ⊢ EW a b c d = EW c d a b
    rw [EW, EW, show ER a b c d = ER c d a b from JJ_comm _ _, UP_comm c a, UP_comm d b, UP_comm c b, UP_comm d a]; /-> ⊢ (2 * UP a b * UP c d - (UP a c * UP b d + UP a d * UP b c) / 2) * ER c d a b = (2 * UP c d * UP a b - (UP a c * UP b d + UP b c * UP a d) / 2) * ER c d a b -/ ring
  have s3 : ∀ a b c d, EW a b c d = EW b a c d := fun a b c d => by rw [s2, s1, s2]
  have t2 : ∀ f : ℕ → ℕ → ℝ, (∀ a b, f a b = f b a) → ∑ a ∈ range nU, ∑ b ∈ range nU, f a b = ∑ a ∈ range nU, ∑ b ∈ range (a + 1), (if b < a then 2 else 1) * f a b := fun f s => by rw [tri _ s]; /-> f : ℕ → ℕ → ℝ;  s : ∀ (a b : ℕ), f a b = f b a  ⊢ ∑ i ∈ range nU, (f i i + 2 * ∑ j ∈ range i, f i j) = ∑ a ∈ range nU, ∑ b ∈ range (a + 1), (if b < a then 2 else 1) * f a b -/ simp only [t1]
  trans ∑ a ∈ range nU, ∑ b ∈ range nU, ∑ c ∈ range nU, ∑ d ∈ range nU, EW a b c d
  --> ⊢ … ≤ ∑ a ∈ range nU, ∑ b ∈ range nU, ∑ c ∈ range nU, ∑ d ∈ range nU, EW a b c d
  · have : ∀ i j, JJ (uf i * uf j : L) (uf i * uf j : L) = 1 / 2 * (JJ (uf i * uf j : L) (uf i * uf j : L) + JJ (uf i * uf j : L) (uf j * uf i : L)) := fun i j => by rw [mul_comm (uf j)]; /-> i j : ℕ  ⊢ JJ ↑(uf i * uf j) ↑(uf i * uf j) = 1 / 2 * (JJ ↑(uf i * uf j) ↑(uf i * uf j) + JJ ↑(uf i * uf j) ↑(uf i * uf j)) -/ ring
    rw [rcg fun i _ => rcg fun j _ => by rw [this i j]]
    --> ⊢ ∑ i ∈ range 21, ∑ i_1 ∈ range 21, (2 * JJ ↑(uf i * uf i) ↑(uf i_1 * uf i_1) - 1 / 2 * (JJ ↑(uf i * uf i_1) ↑(uf i * uf i_1) + JJ ↑(uf i * uf i_1) ↑(uf i_1 * uf i))) ≤ …
    simp only [e, mul_sum, ← sum_add_distrib, ← sum_sub_distrib]; simp only [sum_comm (s := range 21) (t := range nU)]
    --> ⊢ ∑ x ∈ range nU, ∑ x_1 ∈ range nU, ∑ x_2 ∈ range nU, ∑ y ∈ range nU, ∑ x_3 ∈ range 21, ∑ x_4 ∈ range 21, (2 * (UF x_3 x * (UF x_3 x_1 * (UF x_4 x_2 * (UF x_4 y * ER x x_1 x_2 y)))) - 1 / 2 * (UF x_3 x * (UF x_4 x_1 * (UF x_3 x_2 * (UF x_4 y * ER x x_1 x_2 y))) + UF x_3 x * (UF x_4 x_1 * (UF x_4 x_2 * (UF x_3 y * ER x x_1 x_2 y))))) ≤ …
    refine le_of_eq (rcg fun a _ => rcg fun b _ => rcg fun c _ => rcg fun d _ => ?_)
    --> a : ℕ;  x✝³ : a < nU;  b : ℕ;  x✝² : b < nU;  c : ℕ;  x✝¹ : c < nU;  d : ℕ;  x✝ : d < nU
    --> ⊢ ∑ x ∈ range 21, ∑ x_1 ∈ range 21, (2 * (UF x a * (UF x b * (UF x_1 c * (UF x_1 d * ER a b c d)))) - 1 / 2 * (UF x a * (UF x_1 b * (UF x c * (UF x_1 d * ER a b c d))) + UF x a * (UF x_1 b * (UF x_1 c * (UF x d * ER a b c d))))) = EW a b c d
    simp only [EW, UP, mul_assoc (2:ℝ), sum_mul_sum]; simp only [mul_sum, ← sum_add_distrib, sum_div, ← sum_sub_distrib, sum_mul]; sc; /-> x✝² : x✝³ ∈ range 21;  x✝ : x✝¹ ∈ range 21  ⊢ 2 * (UF x✝³ a * (UF x✝³ b * (UF x✝¹ c * (UF x✝¹ d * ER a b c d)))) - 1 / 2 * (UF x✝³ a * (UF x✝¹ b * (UF x✝³ c * (UF x✝¹ d * ER a b c d))) + UF x✝³ a * (UF x✝¹ b * (UF x✝¹ c * (UF x✝³ d * ER a b c d)))) = (2 * (UF x✝³ a * UF x✝³ b * (UF x✝¹ c * UF x✝¹ d)) - (UF x✝³ a * UF x✝³ c * (UF x✝¹ b * UF x✝¹ d) + UF x✝³ a * UF x✝³ d * (UF x✝¹ b * UF x✝¹ c)) / 2) * ER a b c d -/ ring
  --> ⊢ ∑ a ∈ range nU, ∑ b ∈ range nU, ∑ c ∈ range nU, ∑ d ∈ range nU, EW a b c d ≤ …
  rw [t2 _ fun a b => by simp only [s3 a b]]; simp only [fun a b => t2 _ (s1 a b), mul_sum (range nU)]; rw [rcg fun a _ => sum_comm]
  --> ⊢ ∑ i ∈ range nU, ∑ y ∈ range nU, ∑ x ∈ range (i + 1), (if x < i then 2 else 1) * ∑ b ∈ range (y + 1), (if b < y then 2 else 1) * EW i x y b ≤ …
  have A : ∀ a < nU, ∀ c ≤ a, ∑ b ∈ range (a + 1), (if b < a then 2 else 1) * ∑ d ∈ range (c + 1), (if d < c then 2 else 1) * EW a b c d ≤ U2 a c := fun a m c l => by
    --> a : ℕ;  m : a < nU;  c : ℕ;  l : c ≤ a
    --> ⊢ ∑ b ∈ range (a + 1), (if b < a then 2 else 1) * ∑ d ∈ range (c + 1), (if d < c then 2 else 1) * EW a b c d ≤ U2 a c
    rw [U2, if_pos l, ← t1 a fun b => U3 a b c]; refine rle fun b _ => mul_le_mul_of_nonneg_left ?_ (by positivity)
    --> b : ℕ;  x✝ : b < a + 1  ⊢ ∑ d ∈ range (c + 1), (if d < c then 2 else 1) * EW a b c d ≤ U3 a b c
    rw [U3, ← t1]; /-> ⊢ … ≤ ∑ b_1 ∈ range (c + 1), (if b_1 < c then 2 else 1) * UE a b c b_1 -/ exact rle fun d _ => mul_le_mul_of_nonneg_left (EW_le h m (by omega) (by omega) (by omega)) (by positivity)
  rw [tri _ fun a c => by simp only [mul_sum]; rw [sum_comm]; sc; rw [s2]; /-> a c x✝³ : ℕ;  x✝² : x✝³ ∈ range (c + 1);  x✝¹ : ℕ;  x✝ : x✝¹ ∈ range (a + 1)  ⊢ (if x✝¹ < a then 2 else 1) * ((if x✝³ < c then 2 else 1) * EW c x✝³ a x✝¹) = (if x✝³ < c then 2 else 1) * ((if x✝¹ < a then 2 else 1) * EW c x✝³ a x✝¹) -/ ring]
  --> ⊢ ∑ i ∈ range nU, (∑ x ∈ range (i + 1), (if x < i then 2 else 1) * ∑ b ∈ range (i + 1), (if b < i then 2 else 1) * EW i x i b + 2 * ∑ j ∈ range i, ∑ x ∈ range (i + 1), (if x < i then 2 else 1) * ∑ b ∈ range (j + 1), (if b < j then 2 else 1) * EW i x j b) ≤ …
  exact rle fun a m => add_le_add (A a m a le_rfl) (mul_le_mul_of_nonneg_left (rle fun c l => A a m c l.le) two_pos.le)
lemma upper (h : Facts) {E : ℝ} (lb : ∀ φ, (molecule 42 21 nuclei).IsState φ → E ≤ (molecule 42 21 nuclei).energy φ) : E ≤ Upper := by
  have := slater uf (uf_on h) JJ_comm lb
  --> this : E ≤ 2 * ∑ i ∈ range 21, hh (uf i) (uf i) + ∑ i ∈ range 21, ∑ j ∈ range 21, (2 * JJ ↑(uf i * uf i) ↑(uf j * uf j) - JJ ↑(uf i * uf j) ↑(uf i * uf j)) + nuclearRepulsion nuclei
  rw [hh_eq, Rep_eq] at this; rw [Upper]; /-> this : E ≤ 2 * ∑ a ∈ range nU, ∑ b ∈ range nU, UP a b * U1 a b + … + Numerics.Rep  ⊢ E ≤ 2 * ∑ a ∈ range nU, ∑ b ∈ range nU, UP a b * U1 a b + ∑ a ∈ range nU, (U2 a a + 2 * ∑ c ∈ range a, U2 a c) + Numerics.Rep -/ linarith [jj_le h]
end LB
end
end

theorem main : Facts → Claim (-245.135) ∧ ¬Claim (-232.188) := by
  intro h
  --> h : Facts
  obtain ⟨a, b⟩ := LB.F23 h
  --> a : -245.135 ≤ Numerics.Lower;  b : Numerics.Upper < -232.188
  have lb : ∀ e ∈ (molecule 42 21 nuclei).energy '' {ψ | (molecule 42 21 nuclei).IsState ψ}, Numerics.Lower ≤ e := by
    rintro _ ⟨ψ, s, rfl⟩; /-> ψ : (Fin 42 → Space) → ℝ;  s : ψ ∈ {ψ | (molecule 42 21 nuclei).IsState ψ}  ⊢ Numerics.Lower ≤ (molecule 42 21 nuclei).energy ψ -/ exact LB.lower h ψ s
  have ub : quantity ≤ Numerics.Upper := LB.upper h fun ψ s => csInf_le ⟨_, lb⟩ ⟨ψ, s, rfl⟩
  exact ⟨Real.le_sInf (fun e m => a.trans (lb e m)) (by norm_num), not_le.2 (ub.trans_lt b)⟩
```
